# Mean inverse participation ratio of a disordered chain: bounds proved in Lean

## Problem

H is the n by n matrix with 1 just above and just below the diagonal, and with independent Gaussian diagonal entries of mean 0 and variance 2 (the Anderson model on a chain). The inverse participation ratio of a unit eigenvector ψ is Σ ψ(i)⁴. The number is its expected average over the n eigenvalues, as n goes to infinity. It is also the long-run probability of finding a quantum particle at the site where it started.

## Result

The exact value is between 0.28683807397142086085 and 0.2868380739714208616. The gap is 2.6e-18 of its size. This result is probabilistic: some of the numerical facts use random numbers, and the proof shows that the chance of a false bound passing is at most 10⁻⁹.

## The claim in Lean 4

```lean
import Mathlib

namespace Problem

noncomputable section

def hamiltonian {n : ℕ} (v : Fin n → ℝ) : Matrix (Fin n) (Fin n) ℝ :=
  Matrix.of fun i j => if i = j then v i else if Nat.dist i j = 1 then 1 else 0

/-- The eigenvalues are always distinct, so this set has `2 * n` elements: `ψ` and `-ψ` for each. -/
def unitEigenvectors {n : ℕ} (v : Fin n → ℝ) : Set (Fin n → ℝ) :=
  {ψ | ∑ i, ψ i ^ 2 = 1 ∧ ∃ E : ℝ, (hamiltonian v).mulVec ψ = E • ψ}

def averageRatio {n : ℕ} (v : Fin n → ℝ) : ℝ :=
  (∑ᶠ ψ ∈ unitEigenvectors v, ∑ i, ψ i ^ 4) / (2 * (n : ℝ))

def meanRatio (n : ℕ) : ℝ :=
  ∫ v, averageRatio v ∂(MeasureTheory.Measure.pi fun _ : Fin n => ProbabilityTheory.gaussianReal 0 2)

end

end Problem

noncomputable def value : ℝ :=
  Filter.limsup Problem.meanRatio Filter.atTop

def Lower (b : ℝ) : Prop := b ≤ value

def Upper (b : ℝ) : Prop := value ≤ b
```

## Numerical facts for the lower bound

These assertions were checked in ball arithmetic. The proof assumes them, as the proposition `Facts` about exact real numbers, with their definitions in the namespace `Numerics`. A body of `...` stands for an array in the certificate.

```python
from chance import *

bits = 128

# ---------------------------------------------------------------- Gaussians
c0 = 1 / sqrt(4 * pi)

def gv(v: Real, x: Real) -> Real:
    return 1 / sqrt(2 * pi * v) * exp(-(x**2) / (2 * v))

def gs(x: Real) -> Real:
    return c0 * exp(-(x**2) / 4)

def env(x: Real) -> Real:
    return c0 * exp(-(x**2) / 8)

# The m-th Taylor coefficient of gs at x is at most cm(m) * env(x).
@table(64)
def cm(m: Nat) -> Real:
    return exp(sqrt(2 * real(m) + 0.1) ** 2 / 4) / sqrt(2 * real(m) + 0.1) ** m

@table(2)
def sg(s: Nat) -> Real:
    return (-1) ** s

# ---------------------------------------------------------------- Schur test: the mixing rate is 0.9056
def NV() -> Nat: ...
def NM() -> Nat: ...
def vc(i: Nat) -> Real: ...
def vs(i: Nat) -> Real: ...

def vx(c: Nat) -> Real:
    return (c / NM()) ** 2

# gv at x if s is 0, and otherwise at 1 / x.
def vg(s: Nat, v: Real, x: Real) -> Real:
    return gv(v, x) if s == 0 else 0 if x == 0 else gv(v, 1 / x)

def vup(s: Nat, a: Real, b: Real) -> Real:
    return 1 + sum(max(vc(i) * vg(s, vs(i) + 2, a), vc(i) * vg(s, vs(i) + 2, b)) for i in range(NV()))

def vlo(s: Nat, a: Real, b: Real) -> Real:
    return 1 + sum(min(vc(i) * vg(s, vs(i), a), vc(i) * vg(s, vs(i), b)) for i in range(NV()))

assert 0 < NM() and all(0 < vs(i) for i in range(NV())) and all(
    0 < vlo(0, vx(c), vx(c + 1)) and 0 < vlo(1, vx(c), vx(c + 1))
    and vup(0, vx(c), vx(c + 1)) * vup(1, vx(c), vx(c + 1))
    <= 0.9056**2 * (vlo(0, vx(c), vx(c + 1)) * vlo(1, vx(c), vx(c + 1)))
    for c in range(NM()))

# ---------------------------------------------------------------- rational interpolation in y
def NY() -> Nat: ...
def NC() -> Nat: ...
def yn(l: Nat) -> Real: ...
def ce(c: Nat) -> Real: ...
def er() -> Real: ...
def leb() -> Real: ...

@table(NY() + 1)
def zn(l: Nat) -> Real:
    return 1 + yn(l)

def bf(l: Nat, t: Real) -> Real:
    return (t - yn(l)) / (t + zn(l))

@table(NY())
def kap(l: Nat) -> Real:
    return (yn(l) + zn(l)) / prod(real(1) if j == l else bf(j, yn(l)) for j in range(NY()))

@table(NC(), NY())
def mx(c: Nat, l: Nat) -> Real:
    return max(abs(bf(l, ce(c))), abs(bf(l, ce(c + 1))))

@table(NC())
def pm(c: Nat) -> Real:
    return prod(mx(c, l) for l in range(NY()))

assert (all(0 <= yn(l) for l in range(NY() + 1))
    and all(yn(l) < yn(j) for l in range(NY()) for j in range(l))
    and ce(0) == 0 and all(0 <= ce(c) for c in range(NC() + 1))
    and all(all(0 < mx(c, l) for l in range(NY())) and pm(c) ** 2 <= er() * (1 + 2 * ce(c))
        and sum(abs(kap(l)) / (ce(c) + zn(l)) * (pm(c) / mx(c, l)) for l in range(NY())) <= leb()
        for c in range(NC()))
    and 1 <= er() * (1 + 2 * ce(NC()))
    and sum(abs(kap(l)) / (ce(NC()) + zn(l)) for l in range(NY())) <= leb())

# ---------------------------------------------------------------- Gauss rules on [-1, 1]
def NG() -> Nat: ...
def ND() -> Nat: ...
def gxd(n: Nat, j: Nat, t: Nat) -> Real: ...
def gwd(n: Nat, j: Nat, t: Nat) -> Real: ...

@table(NG(), NG())
def gx(n: Nat, j: Nat) -> Real:
    return gxd(n, j, 2) + gxd(n, j, 1) + gxd(n, j, 0)

@table(NG(), NG())
def gw(n: Nat, j: Nat) -> Real:
    return gwd(n, j, 2) + gwd(n, j, 1) + gwd(n, j, 0)

# The error for a function that is analytic and at most 1 on the disc of radius 2.
@table(NG())
def ge(n: Nat) -> Real:
    return (sum(abs((1 - (-1) ** (k + 1)) / (real(k) + 1) - sum(gw(n, j) * gx(n, j) ** k for j in range(n)))
            / real(2) ** k for k in range(ND()))
        + (2 + sum(abs(gw(n, j)) for j in range(n))) * (2 / real(2) ** ND()))

assert all(abs(gx(n, j)) <= 1 for n in range(NG()) for j in range(n))

# ---------------------------------------------------------------- the outer rule, on [1, oo)
def NP() -> Nat: ...
def NO() -> Nat: ...
def pe(a: Nat) -> Real: ...  # edges of the panels
def pn(a: Nat) -> Nat: ...   # their orders
def ps(a: Nat) -> Nat: ...   # their first nodes
def pan(i: Nat) -> Nat: ...  # the panel of a node

def pc(a: Nat) -> Real:
    return (pe(a + 1) + pe(a)) / 2

def pl(a: Nat) -> Real:
    return (pe(a + 1) - pe(a)) / 2

@table(NO())
def op(i: Nat) -> Real:
    return pc(pan(i)) + pl(pan(i)) * gx(pn(pan(i)), i - ps(pan(i)))

@table(NO())
def om(i: Nat) -> Real:
    return pl(pan(i)) * gw(pn(pan(i)), i - ps(pan(i)))

def eo(mu: Real) -> Real:
    return (sum(ge(pn(a)) * pl(a) * (env(max(pc(a) - mu, 0)) * exp(pl(a) ** 2)) for a in range(NP()))
        + exp(-(max(pe(NP()) - mu, 0) ** 2) / 4))

assert (pe(0) == 1 and ps(0) == 0 and ps(NP()) == NO()
    and all(pe(a) < pe(a + 1) and pe(a + 1) <= 2 * pe(a) and pn(a) < NG() and ps(a + 1) == ps(a) + pn(a)
        and all(pan(ps(a) + j) == a for j in range(pn(a))) for a in range(NP()))
    and all(1 < op(i) for i in range(NO()))
    and sum(abs(om(i)) / op(i) ** 2 for i in range(NO())) <= 1)

# ---------------------------------------------------------------- the inner rules, along x + u = op(i) + sg(s)
def NI() -> Nat: ...
def iP(i: Nat, s: Nat) -> Nat: ...  # number of panels
def iN(i: Nat, s: Nat) -> Nat: ...  # their order

@table(NO(), 2)
def cnt(i: Nat, s: Nat) -> Nat:
    return iP(i, s) * iN(i, s)

@table(NO(), 2)
def sig(i: Nat, s: Nat) -> Real:
    return op(i) + sg(s)

@table(NO(), 2)
def il(i: Nat, s: Nat) -> Real:
    return log(op(i)) / iP(i, s)

def iexp(i: Nat, s: Nat, c: Nat) -> Real:
    return exp(il(i, s) * (2 * real(c // iN(i, s)) + 1 - iP(i, s) + gx(iN(i, s), c % iN(i, s))))

@table(NO(), 2, NI())
def iX(i: Nat, s: Nat, c: Nat) -> Real:
    return (1 + sg(s) * iexp(i, s, c)) / sig(i, s) if c < cnt(i, s) else 0

@table(NO(), 2, NI())
def iW(i: Nat, s: Nat, c: Nat) -> Real:
    return il(i, s) * gw(iN(i, s), c % iN(i, s)) * (iexp(i, s, c) / sig(i, s)) if c < cnt(i, s) else 0

@table(NO(), 2, NI())
def iA(i: Nat, s: Nat, c: Nat) -> Real:
    return sig(i, s) * iX(i, s, c) - 1

@table(NO(), 2, NI())
def iU(i: Nat, s: Nat, c: Nat) -> Real:
    return iX(i, s, c) / iA(i, s, c)

@table(NO(), 2)
def ie(i: Nat, s: Nat) -> Real:
    return ge(iN(i, s)) * log(op(i)) * (op(i) * exp(il(i, s)) / sig(i, s) * 9)

@table(NO(), 2)
def itv(i: Nat, s: Nat) -> Real:
    return sum(abs(iW(i, s, c)) * ((iX(i, s, c) ** 2 + 1) / iA(i, s, c) ** 2) for c in range(cnt(i, s)))

assert all(0 < iP(i, s) and iN(i, s) < NG() and op(i) * exp(il(i, s)) + sg(s) <= 3 * sig(i, s)
    and 2 * il(i, s) <= pi and 1 / 9 <= cos(2 * il(i, s))
    and 0 <= (cos(2 * il(i, s)) - 1 / 9) * sig(i, s) ** 2 + cos(2 * il(i, s)) + sg(s)
    and all(abs(iX(i, s, c)) <= 1 and abs(iX(i, s, c)) < abs(iA(i, s, c)) for c in range(cnt(i, s)))
    for i in range(NO()) for s in range(2))

# ---------------------------------------------------------------- the approximate stationary laws
def NE() -> Nat: ...   # number of energies
def hE() -> Real: ...  # their spacing
def NS() -> Nat: ...   # one less than the number of steps of the chain
def NX() -> Nat: ...
def NB() -> Nat: ...
def NH() -> Nat: ...   # half the number of moments
def xn(j: Nat) -> Real: ...

# The tables tA and tB are stored as products of two matrices, in balanced base 256. The proof doesn't look at this.
def NT() -> Nat: ...
def RA() -> Nat: ...
def RB() -> Nat: ...
def digEA(t: Nat, r: Nat, e: Nat) -> Nat: ...
def digEB(t: Nat, r: Nat, e: Nat) -> Nat: ...
def digA(t: Nat, r: Nat, j: Nat, k: Nat) -> Nat: ...
def digB(t: Nat, r: Nat, n: Nat, k: Nat) -> Nat: ...
def unitA(r: Nat) -> Real: ...
def unitB(r: Nat) -> Real: ...
def skipA(j: Nat, k: Nat) -> Nat: ...
def skipB(n: Nat, k: Nat) -> Nat: ...

@table(NT(), 256)
def digit(t: Nat, d: Nat) -> Real:
    return (real(d) - 128) * real(256) ** t

@table(NE(), RA())
def phiA(e: Nat, r: Nat) -> Real:
    return sum(digit(t, digEA(t, r, e)) for t in range(NT())) * unitA(r)

@table(NE(), RB())
def phiB(e: Nat, r: Nat) -> Real:
    return sum(digit(t, digEB(t, r, e)) for t in range(NT())) * unitB(r)

@table(NX(), NY() + 1, RA())
def baseA(j: Nat, k: Nat, r: Nat) -> Real:
    return sum(digit(t, digA(t, r, j, k)) for t in range(NT()))

@table(NB(), NY() + 1, RB())
def baseB(n: Nat, k: Nat, r: Nat) -> Real:
    return sum(digit(t, digB(t, r, n, k)) for t in range(NT()))

@table(NE(), NX(), NY() + 1)
def tA(e: Nat, j: Nat, k: Nat) -> Real:
    o = skipA(j, k)
    return sum(phiA(e, o + r) * baseA(j, k, o + r) for r in range(RA() - o))

@table(NE(), NB(), NY() + 1)
def tB(e: Nat, n: Nat, k: Nat) -> Real:
    o = skipB(n, k)
    return sum(phiB(e, o + r) * baseB(n, k, o + r) for r in range(RB() - o))

# ---------------------------------------------------------------- Gaussian weights
@table(NE())
def en(e: Nat) -> Real:
    return e * hE()

# Taylor coefficients of gs.
@table(NE(), NX(), NB())
def gX(e: Nat, j: Nat, m: Nat) -> Real:
    return gs(xn(j) - en(e)) if m == 0 else -(
        (xn(j) - en(e)) * gX(e, j, m - 1) + (real(0) if m == 1 else gX(e, j, m - 2))) / (2 * real(m))

@table(NE(), NO(), 2, NB())
def gP(e: Nat, i: Nat, t: Nat, m: Nat) -> Real:
    return gs(sg(t) * op(i) - en(e)) if m == 0 else -(
        (sg(t) * op(i) - en(e)) * gP(e, i, t, m - 1) + (real(0) if m == 1 else gP(e, i, t, m - 2))) / (2 * real(m))

@table(NE(), NO(), 2, NX())
def gA(e: Nat, i: Nat, t: Nat, j: Nat) -> Real:
    return gs(sg(t) * op(i) + xn(j) - en(e))

@table(NE(), NO(), 2, 2)
def gS(e: Nat, i: Nat, s: Nat, t: Nat) -> Real:
    return gs(sg(t) * sig(i, s) - en(e))

@table(NO(), 2, NB() + 2)
def ipow(i: Nat, t: Nat, n: Nat) -> Real:
    return (1 / (sg(t) * op(i))) ** n

@table(2, NB() + 2)
def spow(t: Nat, n: Nat) -> Real:
    return sg(t) ** n

# ---------------------------------------------------------------- the value and its error at each energy
def wA(m: Nat) -> Real: ...
def tauA(e: Nat) -> Real: ...
def tauB(e: Nat, m: Nat) -> Real: ...
def slack(e: Nat) -> Real: ...

@table(NY() + 1, NY() + 1)
def cauchy(l: Nat, k: Nat) -> Real:
    return 1 / (zn(k) + yn(l))

@table(NB(), NX())
def xw(n: Nat, j: Nat) -> Real:
    return xn(j) ** n + xn(j) ** (n + 4)

@table(NE())
def val(e: Nat) -> Real:
    return sum(sum(tB(e, n, k) * cauchy(l, k) for k in range(NY() + 1))
        * sum(tA(e, j, l) * xw(n, j) for j in range(NX()))
        for n in range(NB()) for l in range(NY() + 1))

@table(NE())
def mass(e: Nat) -> Real:
    return (sum(tA(e, j, k) for j in range(NX()) for k in range(NY() + 1))
        + sum(tB(e, n, k) * ((1 - spow(1, n + 1)) / (real(n) + 1)) for n in range(NB()) for k in range(NY() + 1)))

@table(NE())
def nA0(e: Nat) -> Real:
    return sum(abs(tA(e, j, k)) for j in range(NX()) for k in range(NY() + 1))

@table(NE())
def nAz(e: Nat) -> Real:
    return sum(abs(tA(e, j, k)) * zn(k) for j in range(NX()) for k in range(NY() + 1))

@table(NE(), NB())
def nBn(e: Nat, n: Nat) -> Real:
    return sum(abs(tB(e, n, k)) for k in range(NY() + 1))

@table(NE())
def nB3(e: Nat) -> Real:
    return sum(nBn(e, n) * real(3) ** n for n in range(NB()))

@table(NE())
def nBz(e: Nat) -> Real:
    return sum(abs(tB(e, n, k)) * zn(k) for n in range(NB()) for k in range(NY() + 1))

@table(NE())
def eO(e: Nat) -> Real:
    return eo(abs(en(e)) + 1)

@table(NE())
def eI(e: Nat) -> Real:
    return sum(abs(om(i)) * gS(e, i, s, t) * ie(i, s) for s in range(2) for t in range(2) for i in range(NO()))

@table(NE())
def tvI(e: Nat) -> Real:
    return sum(abs(om(i)) * gS(e, i, s, t) * itv(i, s) for s in range(2) for t in range(2) for i in range(NO()))

@table(NE())
def tvO(e: Nat) -> Real:
    return sum(abs(om(i)) * env(sg(t) * op(i) - en(e)) for t in range(2) for i in range(NO()))

def epsA(e: Nat, m: Nat) -> Real:
    return real(10) ** 9 * tauA(e) / wA(m // 2) + abs(slack(e))

def epsB(e: Nat, m: Nat) -> Real:
    return real(10) ** 9 * tauB(e, m)

def eA(e: Nat, m: Nat) -> Real:
    return ((1 + leb()) * epsA(e, m) + er() * (1.6 * nAz(e) + tvI(e) * nBz(e))
        + real(3) ** m * (18 * eO(e) * nA0(e) + (108 * eO(e) + eI(e)) * nB3(e)))

def eB(e: Nat) -> Real:
    return (sum((1 + leb()) * epsB(e, m) + er() * (cm(m) * (0.3 * nAz(e) + tvO(e) * nBz(e))) for m in range(NB()))
        + er() * nBz(e) + 2 * cm(NB()) * (0.3 * nA0(e) + tvO(e) * nB3(e)) + 72 * eO(e) * nB3(e))

def eR(e: Nat) -> Real:
    return 2 * eB(e) + 1.5 * (sum(cm(m) * eA(e, m) for m in range(2 * NH()))
        + 2 * cm(2 * NH()) * (2 * nA0(e) + 5 * nB3(e)))

def eM(e: Nat) -> Real:
    return 6 * (real(NS()) + 2) * 0.9056 ** NS() * (abs(mass(e)) + nAz(e) + 10 * nBz(e))

def eC(e: Nat) -> Real:
    return (real(NS()) + 1) * eR(e) + abs(1 - mass(e))

@table(NE())
def err(e: Nat) -> Real:
    c = eC(e)
    x = eM(e)
    return (2 * (0.3 * c + x + eB(e))
        + sum(nBn(e, n) * (2 * (c + x) + eA(e, n) + eA(e, n + 4)) for n in range(NB())))

# ---------------------------------------------------------------- the trapezoid rule in the energy
total = hE() * (2 * sum(val(e) for e in range(NE())) - val(0))
totalErr = hE() * (2 * sum(err(e) for e in range(NE())) - err(0))
steps = NS() + 1
aliasing = exp(-(4 * pi**2 / ((2 * real(steps) + 1) * hE() ** 2)))
tail = 2 * exp(-((NE() * hE() - 2) ** 2) / 4)
mixErr = 400 * (real(steps) + 11) * 0.9056**steps
bound = show(totalErr) + show(aliasing) + show(5 * (real(steps) + 1) * tail) + show(2 * (NE() * hE()) * mixErr)

assert (0 < hE() and 2 <= NE() * hE() and 2 <= NB() and NB() + 4 <= 2 * NH()
    and all(abs(xn(j)) <= 1 for j in range(NX())) and all(0 < wA(m) for m in range(NH()))
    and aliasing <= 0.1
    and 0.28683807397142086085 <= show(total) - show(bound)
    and total + bound <= 0.2868380739714208616)

# ---------------------------------------------------------------- the residuals, against a random test function
@table(NO(), 2, NI(), NH())
def upow(i: Nat, s: Nat, c: Nat, m: Nat) -> Real:
    return wA(m) * iU(i, s, c) ** (2 * m)

@table(NO(), 2, 2, NB(), NI())
def wpow(i: Nat, s: Nat, q: Nat, n: Nat, c: Nat) -> Real:
    return iW(i, s, c) * (iU(i, s, c) ** q * iX(i, s, c) ** n)

# The number of residuals that are too large.
def bad(d: Draw) -> Nat:
    @table(NY() + 1, NH())
    def g(l: Nat, m: Nat) -> Real:
        return 2 * uniform(d, l * NH() + m) - 1

    # The test function is the sum of g(l, m) wA(m) x^(2m) psi_l(y), with psi_l(y) = y / (y + zn(l)) and psi_NY = 1.
    @table(NX(), NY() + 1)
    def GX(j: Nat, l: Nat) -> Real:
        return sum(wA(m) * xn(j) ** (2 * m) * g(l, m) for m in range(NH()))

    @table(NO(), NY() + 1)
    def GA(i: Nat, l: Nat) -> Real:
        return sum(wA(m) * (1 / op(i)) ** (2 * m) * g(l, m) for m in range(NH()))

    @table(NO(), 2, NI(), NY() + 1)
    def GI(i: Nat, s: Nat, c: Nat, l: Nat) -> Real:
        return sum(upow(i, s, c, m) * g(l, m) for m in range(NH())) if c < cnt(i, s) else 0

    @table(NX(), NY() + 1)
    def FX(j: Nat, k: Nat) -> Real:
        y = yn(k)
        return y * sum(GX(j, l) / (y + zn(l)) for l in range(NY())) + GX(j, NY())

    @table(NO(), NY() + 1)
    def FA(i: Nat, k: Nat) -> Real:
        y = zn(k) / op(i) ** 2
        return y * sum(GA(i, l) / (y + zn(l)) for l in range(NY())) + GA(i, NY())

    @table(NO(), 2, NY() + 1, NI())
    def FI(i: Nat, s: Nat, k: Nat, c: Nat) -> Real:
        y = (iX(i, s, c) ** 2 + zn(k)) / iA(i, s, c) ** 2
        return y * sum(GI(i, s, c, l) / (y + zn(l)) for l in range(NY())) + GI(i, s, c, NY()) if c < cnt(i, s) else 0

    @table(NO(), 2, 2, NB(), NY() + 1)
    def TI(i: Nat, s: Nat, q: Nat, n: Nat, k: Nat) -> Real:
        return sum(wpow(i, s, q, n, c) * FI(i, s, k, c) for c in range(cnt(i, s)))

    @table(NE(), NO(), NX())
    def DA(e: Nat, i: Nat, j: Nat) -> Real:
        return sum(tA(e, j, k) * FA(i, k) for k in range(NY() + 1))

    @table(NO(), 2, 2, NE(), NB())
    def DI(i: Nat, s: Nat, q: Nat, e: Nat, n: Nat) -> Real:
        return 0 if cnt(i, s) == 0 else sum(tB(e, n, k) * TI(i, s, q, n, k) for k in range(NY() + 1))

    def chkA(e: Nat, q: Nat) -> Real:
        return (sum(om(i) * ipow(i, t, q) * sum(gA(e, i, t, j) * DA(e, i, j) for j in range(NX()))
                for t in range(2) for i in range(NO()))
            + sum(om(i) * gS(e, i, s, t) * sum(spow(t, q + n) * DI(i, s, q, e, n) for n in range(NB()))
                for s in range(2) for t in range(2) for i in range(NO()))
            - sum(xn(j) ** q * sum(tA(e, j, k) * FX(j, k) for k in range(NY() + 1)) for j in range(NX()))
            - slack(e) * sum(wA(m) * g(NY(), m) for m in range(NH())))

    # The test function is the sum of g(l, 0) psi_l(y).
    def FY(y: Real) -> Real:
        return y * sum(g(l, 0) / (y + zn(l)) for l in range(NY())) + g(NY(), 0)

    @table(NY() + 1)
    def F0(k: Nat) -> Real:
        return FY(yn(k))

    @table(NO(), NY() + 1)
    def FB(i: Nat, k: Nat) -> Real:
        return FY(zn(k) * op(i) ** 2)

    @table(NE(), NX())
    def DX(e: Nat, j: Nat) -> Real:
        return sum(tA(e, j, k) * F0(k) for k in range(NY() + 1))

    @table(NE(), NO(), NB())
    def DB(e: Nat, i: Nat, n: Nat) -> Real:
        return sum(tB(e, n, k) * FB(i, k) for k in range(NY() + 1))

    @table(NE(), 2, NO())
    def YB(e: Nat, t: Nat, i: Nat) -> Real:
        return sum(ipow(i, t, n + 2) * DB(e, i, n) for n in range(NB()))

    def chkB(e: Nat, m: Nat) -> Real:
        return (sum(gX(e, j, m) * DX(e, j) for j in range(NX()))
            + sum(om(i) * gP(e, i, t, m) * YB(e, t, i) for t in range(2) for i in range(NO()))
            - sum(tB(e, m, k) * F0(k) for k in range(NY() + 1)))

    return sum(sum(0 if abs(chkA(e, q)) <= tauA(e) else 1 for q in range(2))
        + sum(0 if abs(chkB(e, m)) <= tauB(e, m) else 1 for m in range(NB())) for e in range(NE()))

assert bad(draw) == 0
```

The certificate's arrays, by value or by size: NY = 186; NG = 34; ND = 135; NE = 648; hE = 0.026000000536441803; NS = 636; NX = 36; NB = 36; NH = 20; NM = 10000; NC = 20000; NV = 14; vc: 14; vs: 14; yn: 187; ce: 20001; er = 4.0413452279213566e-26; leb = 3.302059847613237; gxd: 34 × 34 × 3; gwd: 34 × 34 × 3; wA: 20; NP = 6; NO = 167; pe = [1.0, 2.0, 4.0, 8.0, 16.0, 24.0, 34.0]; pn = [25, 26, 27, 31, 30, 28]; ps = [0, 25, 51, 78, 109, 139, 167]; pan: 167; NI = 96; iP: 167 × 2; iN: 167 × 2; xn: 36; NT = 18; RA = 147; digA: 18 × 147 × 36 × 187; digEA: 18 × 147 × 648; unitA: 147; skipA: 36 × 187; RB = 123; digB: 18 × 123 × 36 × 187; digEB: 18 × 123 × 648; unitB: 123; skipB: 36 × 187; slack: 648; tauA: 648; tauB: 648 × 36.

The calls to `show` printed:

```text
[3.233768858446899514968223e-21 +/- 3.34e-46]
[7.384858449678848333237207e-21 +/- 1.82e-46]
[1.281154668782693374910988e-20 +/- 3.16e-45]
[3.355647850953338251708000e-19 +/- 1.34e-22]
[3.589949590912865067681153e-19 +/- 1.34e-22]
[0.2868380739714208612231993 +/- 4.80e-26]
```

Some assertions are random. `Passes d` says that those hold for a draw `d` of independent uniform numbers, whose law is `Chance.law`. Of them, `Facts` says only that they hold with probability above 10⁻⁹.

## Proof for the lower bound

Comments that start with `-->` or `/->` are Lean's own output: what is new in the first goal and its hypotheses before the next tactic, apart from very long entries. In them, … is a subterm that hasn't changed since that goal or hypothesis was last shown.

```lean
section -- IPR.Basic


/-! Gaussian densities, the substitution `x ↦ x⁻¹`, and small estimates. -/

noncomputable section
namespace IPR
open MeasureTheory Real Set
open scoped ENNReal

/-- The centred Gaussian density of variance `v`. -/
def gv (v x : ℝ) : ℝ := 1 / √(2 * π * v) * exp (-(x ^ 2) / (2 * v))

def c0 : ℝ := 1 / √(4 * π)

/-- The density of the potential. -/
def gs (x : ℝ) : ℝ := c0 * exp (-(x ^ 2) / 4)

/-- An envelope for `gs` and its Taylor coefficients. -/
def env (x : ℝ) : ℝ := c0 * exp (-(x ^ 2) / 8)

def sg (s : ℕ) : ℝ := (-1) ^ s

lemma sg_cases (s : ℕ) : sg s = 1 ∨ sg s = -1 := neg_one_pow_eq_or ℝ s

@[simp] lemma abs_sg (s : ℕ) : |sg s| = 1 := by simp [sg]

@[simp] lemma sg_sq (s : ℕ) : sg s ^ 2 = 1 := by rcases sg_cases s with h | h <;> simp [h]

lemma c0_pos : 0 < c0 := by unfold c0; /-> ⊢ 0 < 1 / √(4 * π) -/ positivity

lemma c0_le : c0 ≤ 0.283 := by
  have : (3.54 : ℝ) ≤ √(4 * π) := le_sqrt_of_sq_le (by linarith [pi_gt_d2])
  rw [c0, div_le_iff₀ (by linarith)]
  --> ⊢ 1 ≤ 0.283 * √(4 * π)
  linarith

lemma gs_eq_gv : gs = gv 2 := by
  ext x
  --> x : ℝ  ⊢ gs x = gv 2 x
  rw [gs, gv, c0, show 2 * π * 2 = 4 * π by ring]
  --> ⊢ 1 / √(4 * π) * rexp (-x ^ 2 / 4) = 1 / √(4 * π) * rexp (-x ^ 2 / (2 * 2))
  norm_num

lemma gv_nonneg (v x : ℝ) : 0 ≤ gv v x := by unfold gv; /-> ⊢ 0 ≤ 1 / √(2 * π * v) * rexp (-x ^ 2 / (2 * v)) -/ positivity

lemma gs_pos (x : ℝ) : 0 < gs x := mul_pos c0_pos (exp_pos _)

lemma gs_nonneg (x : ℝ) : 0 ≤ gs x := (gs_pos x).le

@[simp] lemma abs_gs (x : ℝ) : |gs x| = gs x := abs_of_pos (gs_pos x)

lemma env_nonneg (x : ℝ) : 0 ≤ env x := (mul_pos c0_pos (exp_pos _)).le

lemma gs_le_env (x : ℝ) : gs x ≤ env x :=
  mul_le_mul_of_nonneg_left (exp_le_exp.2 (by linarith [sq_nonneg x])) c0_pos.le

lemma env_le_c0 (x : ℝ) : env x ≤ c0 :=
  mul_le_of_le_one_right c0_pos.le (exp_le_one_iff.2 (by linarith [sq_nonneg x]))

lemma env_le (x : ℝ) : env x ≤ 0.3 := by linarith [env_le_c0 x, c0_le]

lemma gs_le (x : ℝ) : gs x ≤ 0.3 := (gs_le_env x).trans (env_le x)

lemma gs_congr {x y : ℝ} (h : x ^ 2 = y ^ 2) : gs x = gs y := by rw [gs, gs, h]

lemma gv_congr (v : ℝ) {x y : ℝ} (h : x ^ 2 = y ^ 2) : gv v x = gv v y := by rw [gv, gv, h]

@[fun_prop] lemma continuous_gv (v : ℝ) : Continuous (gv v) := by unfold gv; /-> ⊢ Continuous fun x => 1 / √(2 * π * v) * rexp (-x ^ 2 / (2 * v)) -/ fun_prop
@[fun_prop] lemma continuous_gs : Continuous gs := by unfold gs; /-> ⊢ Continuous fun x => c0 * rexp (-x ^ 2 / 4) -/ fun_prop
@[fun_prop] lemma continuous_env : Continuous env := by unfold env; /-> ⊢ Continuous fun x => c0 * rexp (-x ^ 2 / 8) -/ fun_prop
@[fun_prop] lemma measurable_gv (v : ℝ) : Measurable (gv v) := (continuous_gv v).measurable
@[fun_prop] lemma measurable_gs : Measurable gs := continuous_gs.measurable
@[fun_prop] lemma measurable_env : Measurable env := continuous_env.measurable

lemma integral_exp_sq (a : ℝ) : ∫ x, exp (-(x ^ 2) / a) = √(π * a) := by
  rw [← div_inv_eq_mul, ← integral_gaussian]
  --> ⊢ ∫ (x : ℝ), rexp (-x ^ 2 / a) = ∫ (x : ℝ), rexp (-a⁻¹ * x ^ 2)
  congr! 3
  --> ⊢ -x✝ ^ 2 / a = -a⁻¹ * x✝ ^ 2
  ring

lemma integral_gv {v : ℝ} (hv : 0 < v) : ∫ x, gv v x = 1 := by
  simp only [gv, integral_const_mul, integral_exp_sq]
  --> ⊢ 1 / √(2 * π * v) * √(π * (2 * v)) = 1
  rw [show π * (2 * v) = 2 * π * v by ring]
  --> ⊢ 1 / √(2 * π * v) * √(2 * π * v) = 1
  exact one_div_mul_cancel (by positivity)

lemma integrable_gv {v : ℝ} (hv : 0 < v) : Integrable (gv v) :=
  integrable_of_integral_eq_one (integral_gv hv)

lemma lintegral_gv {v : ℝ} (hv : 0 < v) (a : ℝ) : ∫⁻ x, ENNReal.ofReal (gv v (x + a)) = 1 := by
  rw [lintegral_add_right_eq_self (fun x => ENNReal.ofReal (gv v x)),
    ← ofReal_integral_eq_lintegral_ofReal (integrable_gv hv) (.of_forall (gv_nonneg v)), integral_gv hv,
    ENNReal.ofReal_one]

lemma integral_gs (a E : ℝ) : ∫ x, gs (x + a - E) = 1 := by
  simp only [add_sub_assoc, gs_eq_gv, integral_add_right_eq_self, integral_gv two_pos]

lemma integrable_gs (a E : ℝ) : Integrable fun x => gs (x + a - E) :=
  integrable_of_integral_eq_one (integral_gs a E)

lemma integral_c0_exp (a : ℝ) : ∫ x, c0 * exp (-(x ^ 2) / a) = √(a / 4) := by
  rw [integral_const_mul, integral_exp_sq, c0, one_div_mul_eq_div, ← sqrt_div' _ (by positivity)]
  --> ⊢ √(π * a / (4 * π)) = √(a / 4)
  congr 1
  --> ⊢ π * a / (4 * π) = a / 4
  field_simp

lemma integral_env (E : ℝ) : ∫ x, env (x - E) = √2 := by
  rw [integral_sub_right_eq_self]
  --> ⊢ ∫ (x : ℝ), env x = √2
  unfold env
  --> ⊢ ∫ (x : ℝ), c0 * rexp (-x ^ 2 / 8) = √2
  rw [integral_c0_exp, show (8 : ℝ) / 4 = 2 by norm_num]

lemma integrable_env (E : ℝ) : Integrable fun x => env (x - E) :=
  .of_integral_ne_zero (by rw [integral_env]; /-> ⊢ √2 ≠ 0 -/ positivity)

lemma gv_mul_gv {a b : ℝ} (ha : 0 < a) (hb : 0 < b) (w x : ℝ) :
    gv a (w + x) * gv b x = gv (b + a) w * gv (a * b / (b + a)) (x + b * w / (b + a)) := by
  unfold gv
  --> ⊢ 1 / √(2 * π * a) * rexp (-(w + x) ^ 2 / (2 * a)) * (1 / √(2 * π * b) * rexp (-x ^ 2 / (2 * b))) = 1 / √(2 * π * (b + a)) * rexp (-w ^ 2 / (2 * (b + a))) * (1 / √(2 * π * (a * b / (b + a))) * rexp (-(x + b * w / (b + a)) ^ 2 / (2 * (a * b / (b + a)))))
  rw [mul_mul_mul_comm, mul_mul_mul_comm _ (exp _), ← exp_add, ← exp_add, one_div_mul_one_div,
    one_div_mul_one_div, ← sqrt_mul (by positivity), ← sqrt_mul (by positivity)]
  --> ⊢ 1 / √(2 * π * a * (2 * π * b)) * rexp (-(w + x) ^ 2 / (2 * a) + -x ^ 2 / (2 * b)) = 1 / √(2 * π * (b + a) * (2 * π * (a * b / (b + a)))) * rexp (-w ^ 2 / (2 * (b + a)) + -(x + b * w / (b + a)) ^ 2 / (2 * (a * b / (b + a))))
  congr 2
  --> ⊢ √(2 * π * a * (2 * π * b)) = √(2 * π * (b + a) * (2 * π * (a * b / (b + a))))
  · congr 1
    --> ⊢ 2 * π * a * (2 * π * b) = 2 * π * (b + a) * (2 * π * (a * b / (b + a)))
    field_simp
  --> ⊢ -(w + x) ^ 2 / (2 * a) + -x ^ 2 / (2 * b) = -w ^ 2 / (2 * (b + a)) + …
  · field_simp
    --> ⊢ (-((w + x) ^ 2 * b) + -(x ^ 2 * a)) * (b + a) = -(w ^ 2 * a * b) + -(x * (b + a) + w * b) ^ 2
    ring

lemma integral_gv_mul_gv {a b : ℝ} (ha : 0 < a) (hb : 0 < b) (w : ℝ) :
    ∫ x, gv a (w + x) * gv b x = gv (b + a) w := by
  simp only [gv_mul_gv ha hb, integral_const_mul, integral_add_right_eq_self]
  --> ⊢ gv (b + a) w * ∫ (x : ℝ), gv (a * b / (b + a)) x = gv (b + a) w
  rw [integral_gv (by positivity), mul_one]

lemma integrable_gv_mul_gv {a b : ℝ} (ha : 0 < a) (hb : 0 < b) (w : ℝ) :
    Integrable fun x => gv a (w + x) * gv b x :=
  .of_integral_ne_zero (by rw [integral_gv_mul_gv ha hb, gv]; /-> ⊢ 1 / √(2 * π * (b + a)) * rexp (-w ^ 2 / (2 * (b + a))) ≠ 0 -/ positivity)

/-! ### The substitution `x ↦ x⁻¹` -/

lemma inv_image_compl : (fun x : ℝ => x⁻¹) '' {0}ᶜ = {0}ᶜ := by
  ext x
  --> x : ℝ  ⊢ x ∈ (fun x => x⁻¹) '' {0}ᶜ ↔ x ∈ {0}ᶜ
  simp

lemma integral_inv_subst (f : ℝ → ℝ) : ∫ u, f u = ∫ x, x⁻¹ ^ 2 * f x⁻¹ := by
  have h := integral_image_eq_integral_abs_deriv_smul (measurableSet_singleton (0 : ℝ)).compl
    (fun x hx => (hasDerivAt_inv hx).hasDerivWithinAt) inv_injective.injOn f
  --> h : ∫ (x : ℝ) in (fun y => y⁻¹) '' {0}ᶜ, f x = ∫ (x : ℝ) in {0}ᶜ, |(-(x ^ 2)⁻¹)| • f x⁻¹
  rw [inv_image_compl] at h
  --> h : ∫ (x : ℝ) in {0}ᶜ, f x = ∫ (x : ℝ) in {0}ᶜ, |(-(x ^ 2)⁻¹)| • f x⁻¹
  simpa using h

lemma lintegral_inv_subst (f : ℝ → ℝ≥0∞) : ∫⁻ u, f u = ∫⁻ x, ENNReal.ofReal (x⁻¹ ^ 2) * f x⁻¹ := by
  have h := lintegral_image_eq_lintegral_abs_deriv_mul (measurableSet_singleton (0 : ℝ)).compl
    (fun x hx => (hasDerivAt_inv hx).hasDerivWithinAt) inv_injective.injOn f
  --> h : ∫⁻ (x : ℝ) in (fun y => y⁻¹) '' {0}ᶜ, f x = ∫⁻ (x : ℝ) in {0}ᶜ, ENNReal.ofReal |(-(x ^ 2)⁻¹)| * f x⁻¹
  rw [inv_image_compl] at h
  --> h : ∫⁻ (x : ℝ) in {0}ᶜ, f x = ∫⁻ (x : ℝ) in {0}ᶜ, ENNReal.ofReal |(-(x ^ 2)⁻¹)| * f x⁻¹
  simpa using h

lemma ae_ne_real (a : ℝ) : ∀ᵐ x : ℝ, x ≠ a := by simp [ae_iff]

@[fun_prop] lemma measurable_integral_right {α β : Type*} [MeasurableSpace α] [MeasurableSpace β]
    {ν : Measure β} [SFinite ν] {f : α → β → ℝ} (h : Measurable fun p : α × β => f p.1 p.2) :
    Measurable fun x => ∫ y, f x y ∂ν :=
  h.stronglyMeasurable.integral_prod_right'.measurable

/-- The indicator function of `[-1, 1]`. -/
def ind (x : ℝ) : ℝ := if |x| ≤ 1 then 1 else 0

/-- The indicator function of its complement. -/
def out (x : ℝ) : ℝ := if 1 < |x| then 1 else 0

lemma out_eq (x : ℝ) : out x = 1 - ind x := by unfold out ind; /-> ⊢ (if 1 < |x| then 1 else 0) = 1 - if |x| ≤ 1 then 1 else 0 -/ split_ifs <;> linarith

@[fun_prop] lemma measurable_ind : Measurable ind :=
  .ite (measurableSet_le (by fun_prop) measurable_const) measurable_const measurable_const

@[fun_prop] lemma measurable_out : Measurable out := by rw [funext out_eq]; /-> ⊢ Measurable fun x => 1 - ind x -/ fun_prop

lemma ind_nonneg (x : ℝ) : 0 ≤ ind x := by unfold ind; /-> ⊢ 0 ≤ if |x| ≤ 1 then 1 else 0 -/ positivity
lemma out_nonneg (x : ℝ) : 0 ≤ out x := by unfold out; /-> ⊢ 0 ≤ if 1 < |x| then 1 else 0 -/ positivity
lemma ind_le (x : ℝ) : ind x ≤ 1 := by linarith [out_eq x, out_nonneg x]
lemma out_le (x : ℝ) : out x ≤ 1 := by linarith [out_eq x, ind_nonneg x]

lemma abs_ind_mul {x a c : ℝ} (h : |x| ≤ 1 → |a| ≤ c) : |ind x * a| ≤ ind x * c := by
  unfold ind
  --> ⊢ |(if |x| ≤ 1 then 1 else 0) * a| ≤ (if |x| ≤ 1 then 1 else 0) * c
  split_ifs with hx <;> simp [h, hx]

lemma abs_out_mul {x a c : ℝ} (hc : 0 ≤ c) (h : 1 < |x| → |a| ≤ c) : |out x * a| ≤ c := by
  unfold out
  --> ⊢ |(if 1 < |x| then 1 else 0) * a| ≤ c
  split_ifs with hx <;> simp [h, hx, hc]

lemma abs_ind_mul' {x a c : ℝ} (hc : 0 ≤ c) (h : |x| ≤ 1 → |a| ≤ c) : |ind x * a| ≤ c :=
  (abs_ind_mul h).trans (mul_le_of_le_one_left hc (ind_le x))

lemma ae_ind_inv : ∀ᵐ x : ℝ, x ≠ 0 ∧ ind x⁻¹ = out x ∧ out x⁻¹ = ind x := by
  filter_upwards [ae_ne_real 0, ae_ne_real 1, ae_ne_real (-1)] with x h0 h1 h2
  --> x : ℝ;  h0 : x ≠ 0;  h1 : x ≠ 1;  h2 : x ≠ -1
  have : 1 ≠ |x| := by rcases abs_cases x with h | h <;> grind
  have : ind x⁻¹ = out x := by
    simp only [ind, out, abs_inv, inv_le_one₀ (abs_pos.2 h0), this.le_iff_lt]
  exact ⟨h0, this, by linarith [out_eq x, out_eq x⁻¹]⟩

lemma integral_ind_mul (f : ℝ → ℝ) : ∫ x, ind x * f x = ∫ x in -1..1, f x := by
  rw [intervalIntegral.integral_of_le (by norm_num), ← integral_Icc_eq_integral_Ioc,
    ← integral_indicator measurableSet_Icc]
  --> ⊢ ∫ (x : ℝ), ind x * f x = ∫ (x : ℝ), (Icc (-1) 1).indicator f x ∂volume
  simp [ind, indicator, abs_le]

lemma integral_ind : ∫ x, ind x = 2 := by
  simpa [one_add_one_eq_two] using integral_ind_mul fun _ => 1

lemma integrable_ind : Integrable ind := .of_integral_ne_zero (by simp [integral_ind])

/-! ### Estimates -/

lemma abs_mul_le_of {a b c d : ℝ} (h1 : |a| ≤ c) (h2 : |b| ≤ d) : |a * b| ≤ c * d :=
  norm_mul_le_of_le (a₁ := a) (a₂ := b) h1 h2

lemma abs_add_le_of {a b c d : ℝ} (h1 : |a| ≤ c) (h2 : |b| ≤ d) : |a + b| ≤ c + d :=
  norm_add_le_of_le (a₁ := a) (a₂ := b) h1 h2

lemma abs_sub_le_of {a b c d : ℝ} (h1 : |a| ≤ c) (h2 : |b| ≤ d) : |a - b| ≤ c + d :=
  norm_sub_le_of_le (a₁ := a) (a₂ := b) h1 h2

lemma abs_sub_trans {a b c d e : ℝ} (h1 : |a - b| ≤ d) (h2 : |b - c| ≤ e) : |a - c| ≤ d + e :=
  (abs_sub_le a b c).trans (add_le_add h1 h2)

lemma abs_le_of_eq {a b c d : ℝ} (h : |a| ≤ c) (h1 : b = a) (h2 : c ≤ d) : |b| ≤ d := h1 ▸ h.trans h2

lemma abs_sum_le_of {ι : Type*} {s : Finset ι} {f g : ι → ℝ} (h : ∀ i ∈ s, |f i| ≤ g i) :
    |∑ i ∈ s, f i| ≤ ∑ i ∈ s, g i :=
  (Finset.abs_sum_le_sum_abs _ _).trans (Finset.sum_le_sum h)

lemma abs_sum_sub_le {ι : Type*} {s : Finset ι} {f g e : ι → ℝ} (h : ∀ i ∈ s, |f i - g i| ≤ e i) :
    |∑ i ∈ s, f i - ∑ i ∈ s, g i| ≤ ∑ i ∈ s, e i := by
  rw [← Finset.sum_sub_distrib]
  --> ⊢ |∑ x ∈ s, (f x - g x)| ≤ ∑ i ∈ s, e i
  exact abs_sum_le_of h

lemma abs_mul_sub_le (c : ℝ) {a b e : ℝ} (h : |a - b| ≤ e) : |c * a - c * b| ≤ |c| * e := by
  rw [← mul_sub]
  --> ⊢ |c * (a - b)| ≤ |c| * e
  exact abs_mul_le_of le_rfl h

lemma abs_add_sub_le {a b c d e f : ℝ} (h1 : |a - b| ≤ e) (h2 : |c - d| ≤ f) :
    |a + c - (b + d)| ≤ e + f :=
  abs_le_of_eq (abs_add_le_of h1 h2) (by ring) le_rfl

lemma abs_pow_le_one' {x : ℝ} (h : |x| ≤ 1) (n : ℕ) : |x ^ n| ≤ 1 := by
  rw [abs_pow]
  --> ⊢ |x| ^ n ≤ 1
  exact pow_le_one₀ (abs_nonneg x) h

lemma abs_mul_le_right {a b d : ℝ} (h1 : |a| ≤ 1) (h2 : |b| ≤ d) : |a * b| ≤ d :=
  (abs_mul_le_of h1 h2).trans (one_mul d).le

lemma abs_mul_le_left {a b d : ℝ} (h1 : |a| ≤ d) (h2 : |b| ≤ 1) : |a * b| ≤ d :=
  (abs_mul_le_of h1 h2).trans (mul_one d).le

lemma abs_div_le_one {a b : ℝ} (h1 : 0 ≤ a) (h2 : a ≤ b) : |a / b| ≤ 1 := by
  rw [abs_of_nonneg (div_nonneg h1 (h1.trans h2))]
  --> ⊢ a / b ≤ 1
  exact div_le_one_of_le₀ h2 (h1.trans h2)

lemma abs_inv_le_one {x : ℝ} (h : 1 < |x|) : |x⁻¹| ≤ 1 := by
  rw [abs_inv]
  --> ⊢ |x|⁻¹ ≤ 1
  exact inv_le_one_of_one_le₀ h.le

section
variable {α : Type*} [MeasurableSpace α] {μ : Measure α} {f g : α → ℝ} {c : ℝ}

lemma abs_integral_le_of (hg : Integrable g μ) (h : ∀ x, |f x| ≤ g x) : |∫ x, f x ∂μ| ≤ ∫ x, g x ∂μ :=
  norm_integral_le_of_norm_le (f := f) hg (.of_forall h)

lemma integrable_of_abs_le (hg : Integrable g μ) (hf : Measurable f) (h : ∀ x, |f x| ≤ g x) :
    Integrable f μ :=
  hg.mono' hf.aestronglyMeasurable (.of_forall h)

lemma abs_integral_le_const [IsProbabilityMeasure μ] (h : ∀ x, |f x| ≤ c) : |∫ x, f x ∂μ| ≤ c := by
  simpa using abs_integral_le_of (integrable_const (μ := μ) c) h

lemma integrable_of_bdd [IsFiniteMeasure μ] (hf : Measurable f) (h : ∀ x, |f x| ≤ c) : Integrable f μ :=
  integrable_of_abs_le (integrable_const c) hf h

/-- Fubini's theorem applies under a sliding integrable bump. -/
lemma integrable_slide [SFinite μ] {k : ℝ → ℝ} (hk : Integrable k) (hg : Integrable g μ) (a : α → ℝ)
    {F : α → ℝ → ℝ} (hF : Measurable fun p : α × ℝ => F p.1 p.2)
    (h : ∀ x w, |F x w| ≤ k (w + a x) * g x) : Integrable (Function.uncurry F) (μ.prod volume) := by
  have hi (x : α) := (hk.comp_add_right (a x)).mul_const (g x)
  --> hi : ∀ (x : α), Integrable (fun x_1 => k (x_1 + a x) * g x) volume
  refine (integrable_prod_iff hF.aestronglyMeasurable).2
    ⟨.of_forall fun x => integrable_of_abs_le (hi x) (by fun_prop) (h x), ?_⟩
  --> ⊢ Integrable (fun x => ∫ (y : ℝ), ‖F (x, y).1 (x, y).2‖ ∂volume) μ
  refine integrable_of_abs_le (hg.const_mul (∫ w, k w)) (by fun_prop) fun x => ?_
  --> x : α  ⊢ |∫ (y : ℝ), ‖F (x, y).1 (x, y).2‖ ∂volume| ≤ (∫ (w : ℝ), k w) * g x
  refine (abs_integral_le_of (hi x) (by simpa using h x)).trans ?_
  --> ⊢ ∫ (x_1 : ℝ), k (x_1 + a x) * g x ≤ (∫ (w : ℝ), k w) * g x
  rw [integral_mul_const, integral_add_right_eq_self]

end

end IPR

end
end

section -- IPR.Op


/-! The transfer operator `Q`, and the norm in which it doesn't expand. -/

noncomputable section
namespace IPR
open MeasureTheory Real

/-- One step of the chain, acting on the density of `u = 1 / x`. -/
def T0 (E : ℝ) (g : ℝ → ℝ) (w : ℝ) : ℝ := ∫ u, gs (w + u⁻¹ - E) * g u

structure Itg (g : ℝ → ℝ) : Prop where
  meas : Measurable g
  int : Integrable g

section
variable {E : ℝ} {f g N : ℝ → ℝ}

lemma Itg.add (hf : Itg f) (hg : Itg g) : Itg (f + g) := ⟨hf.1.add hg.1, hf.2.add hg.2⟩

lemma Itg.smul (hg : Itg g) (a : ℝ) : Itg (a • g) := ⟨hg.1.const_smul a, hg.2.smul a⟩

lemma Itg.abs (hg : Itg g) : Itg fun x => |g x| := ⟨hg.1.abs, hg.2.abs⟩

lemma Itg.bdd (hg : Itg g) {c : ℝ} (hf : Measurable f) (h : ∀ x, |f x| ≤ c) :
    Integrable fun u => f u * g u :=
  hg.2.bdd_mul hf.aestronglyMeasurable (.of_forall h)

lemma abs_gs_le (x : ℝ) : |gs x| ≤ c0 := by simpa using (gs_le_env x).trans (env_le_c0 x)

lemma Itg.ker (hg : Itg g) (E w : ℝ) : Integrable fun u => gs (w + u⁻¹ - E) * g u :=
  hg.bdd (by fun_prop) fun _ => abs_gs_le _

lemma T0_add (hf : Itg f) (hg : Itg g) : T0 E (f + g) = T0 E f + T0 E g := by
  ext w
  --> w : ℝ  ⊢ T0 E (f + g) w = (T0 E f + T0 E g) w
  simp only [T0, Pi.add_apply, mul_add, integral_add (hf.ker E w) (hg.ker E w)]

lemma T0_smul (a : ℝ) : T0 E (a • g) = a • T0 E g := by
  ext w
  --> w : ℝ  ⊢ T0 E (a • g) w = (a • T0 E g) w
  simp only [T0, Pi.smul_apply, smul_eq_mul, mul_left_comm _ a, integral_const_mul]

lemma Itg.prod (hg : Itg g) (E : ℝ) :
    Integrable (Function.uncurry fun u w => gs (w + u⁻¹ - E) * g u) (volume.prod volume) :=
  have := hg.1
  integrable_slide (integrable_gs 0 E) hg.2.abs (·⁻¹) (by fun_prop) (by simp)

lemma Itg.T0 (hg : Itg g) (E : ℝ) : Itg (T0 E g) :=
  have := hg.1
  ⟨by unfold IPR.T0; fun_prop, (hg.prod E).integral_prod_right⟩

lemma integral_T0 (hg : Itg g) : ∫ w, T0 E g w = ∫ u, g u := by
  unfold T0
  --> ⊢ ∫ (w : ℝ) (u : ℝ), gs (w + u⁻¹ - E) * g u = ∫ (u : ℝ), g u
  rw [← integral_integral_swap (hg.prod E)]
  --> ⊢ ∫ (x : ℝ) (y : ℝ), gs (y + x⁻¹ - E) * g x = ∫ (u : ℝ), g u
  simp only [integral_mul_const, integral_gs, one_mul]

lemma abs_T0_le (hN : Itg N) (h : ∀ u, |g u| ≤ N u) (w : ℝ) : |T0 E g w| ≤ T0 E N w :=
  abs_integral_le_of (hN.ker E w) fun u => abs_mul_le_of (abs_gs _).le (h u)

lemma T0_le (hN : Itg N) (h : ∀ u, 0 ≤ N u) (w : ℝ) : T0 E N w ≤ c0 * ∫ u, N u := by
  rw [← integral_const_mul]
  --> ⊢ T0 E N w ≤ ∫ (a : ℝ), c0 * N a
  exact integral_mono (hN.ker E w) (hN.2.const_mul _) fun u =>
    mul_le_mul_of_nonneg_right (le_of_abs_le (abs_gs_le _)) (h u)

lemma T0_nonneg (h : ∀ u, 0 ≤ N u) (w : ℝ) : 0 ≤ T0 E N w :=
  integral_nonneg fun u => mul_nonneg (gs_nonneg _) (h u)

lemma integral_abs_T0_le (hg : Itg g) : ∫ w, |T0 E g w| ≤ ∫ u, |g u| :=
  (integral_mono (hg.T0 E).2.abs (hg.abs.T0 E).2 (abs_T0_le hg.abs fun _ => le_rfl)).trans
    (integral_T0 hg.abs).le

/-! ### Doeblin's condition, for two steps -/

lemma gs_minor (a : ℝ) {x : ℝ} (hx : |x| ≤ 1) : 0.6 * (c0 * exp (-(a ^ 2) / 2)) ≤ gs (a + x) := by
  have h1 : 0.6 ≤ exp (-1 / 2) := by
    rw [exp_half]
    --> ⊢ 0.6 ≤ √(rexp (-1))
    exact le_sqrt_of_sq_le (by linarith [exp_neg_one_gt_d9])
  have h2 := (sq_le_one_iff_abs_le_one x).2 hx
  --> h2 : x ^ 2 ≤ 1
  have := c0_pos
  --> this : 0 < c0
  grw [h1]
  --> ⊢ rexp (-1 / 2) * (c0 * rexp (-a ^ 2 / 2)) ≤ gs (a + x)
  rw [mul_left_comm, ← exp_add, gs]
  --> ⊢ c0 * rexp (-1 / 2 + -a ^ 2 / 2) ≤ c0 * rexp (-(a + x) ^ 2 / 4)
  gcongr
  --> ⊢ -1 / 2 + -a ^ 2 / 2 ≤ -(a + x) ^ 2 / 4
  linarith [sq_nonneg (a - x)]

lemma T0_T0_ge (hf : Itg f) (h : ∀ u, 0 ≤ f u) (w : ℝ) :
    0.6 * (c0 * exp (-((w - E) ^ 2) / 2)) * ((1 - 2 * c0) * ∫ u, f u) ≤ T0 E (T0 E f) w := by
  have := c0_pos
  --> this : 0 < c0
  have h0 : 0 ≤ 0.6 * (c0 * exp (-((w - E) ^ 2) / 2)) := by positivity
  have hi := integrable_ind.mul_const (c0 * ∫ u, f u)
  --> hi : Integrable (fun x => ind x * (c0 * ∫ (u : ℝ), f u)) volume
  have e : (1 - 2 * c0) * ∫ u, f u = ∫ x, (T0 E f x - ind x * (c0 * ∫ u, f u)) := by
    rw [integral_sub (hf.T0 E).2 hi, integral_T0 hf, integral_mul_const, integral_ind]
    --> ⊢ (1 - 2 * c0) * ∫ (u : ℝ), f u = (∫ (u : ℝ), f u) - 2 * (c0 * ∫ (u : ℝ), f u)
    ring
  rw [e, ← integral_const_mul]
  --> ⊢ ∫ (a : ℝ), 0.6 * (c0 * rexp (-(w - E) ^ 2 / 2)) * (T0 E f a - ind a * (c0 * ∫ (u : ℝ), f u)) ≤ T0 E (T0 E f) w
  refine integral_mono (((hf.T0 E).2.sub hi).const_mul _) ((hf.T0 E).ker E w) fun u => ?_
  --> u : ℝ  ⊢ … * (T0 E f u - ind u * (c0 * ∫ (u : ℝ), f u)) ≤ gs (w + u⁻¹ - E) * T0 E f u
  simp only [ind]
  --> ⊢ … * (T0 E f u - (if |u| ≤ 1 then 1 else 0) * (c0 * ∫ (u : ℝ), f u)) ≤ gs (w + u⁻¹ - E) * T0 E f u
  split_ifs with hu
  --> hu : |u| ≤ 1
  --> ⊢ 0.6 * (c0 * rexp (-(w - E) ^ 2 / 2)) * (T0 E f u - 1 * (c0 * ∫ (u : ℝ), f u)) ≤ gs (w + u⁻¹ - E) * T0 E f u
  · exact (mul_nonpos_of_nonneg_of_nonpos h0 (by linarith [T0_le (E := E) hf h u])).trans
      (mul_nonneg (gs_nonneg _) (T0_nonneg h u))
  --> hu : ¬|u| ≤ 1
  --> ⊢ 0.6 * (c0 * rexp (-(w - E) ^ 2 / 2)) * (T0 E f u - 0 * (c0 * ∫ (u : ℝ), f u)) ≤ gs (w + u⁻¹ - E) * T0 E f u
  · rw [zero_mul, sub_zero, add_sub_right_comm]
    --> ⊢ 0.6 * (c0 * rexp (-(w - E) ^ 2 / 2)) * T0 E f u ≤ gs (w - E + u⁻¹) * T0 E f u
    exact mul_le_mul_of_nonneg_right (gs_minor _ (abs_inv_le_one (not_le.1 hu))) (T0_nonneg h u)

lemma doeblin_two (hg : Itg g) (h : ∫ u, g u = 0) : ∫ w, |T0 E (T0 E g) w| ≤ 0.82 * ∫ u, |g u| := by
  set β := fun w => 0.6 * (c0 * exp (-((w - E) ^ 2) / 2))
  have hβ : 0.42 ≤ ∫ w, β w := by
    rw [integral_const_mul, integral_sub_right_eq_self fun w => c0 * exp (-(w ^ 2) / 2), integral_c0_exp]
    --> ⊢ 0.42 ≤ 0.6 * √(2 / 4)
    linarith [show 0.7 ≤ √(2 / 4) from le_sqrt_of_sq_le (by norm_num)]
  have hi := (Integrable.of_integral_ne_zero (hβ.trans_lt' (by norm_num)).ne').mul_const
    ((1 - 2 * c0) * ∫ u, |g u|)
  --> hi : Integrable (fun x => β x * ((1 - 2 * c0) * ∫ (u : ℝ), |g u|)) volume
  have key (a w : ℝ) (ha : ∀ u, 0 ≤ |g u| + a * g u) : β w * ((1 - 2 * c0) * ∫ u, |g u|) ≤
      T0 E (T0 E fun u => |g u|) w + a * T0 E (T0 E g) w := by
    have := T0_T0_ge (E := E) (hg.abs.add (hg.smul a)) ha w
    --> this : 0.6 * (c0 * rexp (-(w - E) ^ 2 / 2)) * ((1 - 2 * c0) * ∫ (u : ℝ), ((fun x => |g x|) + a • g) u) ≤ T0 E (T0 E ((fun x => |g x|) + a • g)) w
    rw [T0_add hg.abs (hg.smul a), T0_add (hg.abs.T0 E) ((hg.smul a).T0 E), T0_smul, T0_smul,
      integral_add' hg.abs.2 (hg.smul a).2] at this
    --> this : … * ((1 - 2 * c0) * ((∫ (a : ℝ), |g a|) + ∫ (a_1 : ℝ), (a • g) a_1)) ≤ (T0 E (T0 E fun x => |g x|) + a • T0 E (T0 E g)) w
    simpa [integral_const_mul, h] using this
  have h2 := integral_mono ((hg.T0 E).T0 E).2.abs (((hg.abs.T0 E).T0 E).2.sub hi) fun w => by
    --> w : ℝ
    --> ⊢ |T0 E (T0 E g) w| ≤ (T0 E (T0 E fun x => |g x|) - fun x => β x * ((1 - 2 * c0) * ∫ (u : ℝ), |g u|)) w
    have h1 := key 1 w fun u => by linarith [neg_abs_le (g u)]
    --> h1 : β w * ((1 - 2 * c0) * ∫ (u : ℝ), |g u|) ≤ T0 E (T0 E fun u => |g u|) w + 1 * T0 E (T0 E g) w
    have h2 := key (-1) w fun u => by linarith [le_abs_self (g u)]
    --> h2 : β w * ((1 - 2 * c0) * ∫ (u : ℝ), |g u|) ≤ T0 E (T0 E fun u => |g u|) w + -1 * T0 E (T0 E g) w
    simp only [Pi.sub_apply, abs_le]
    --> ⊢ -(T0 E (T0 E fun x => |g x|) w - β w * ((1 - 2 * c0) * ∫ (x : ℝ), |g x|)) ≤ T0 E (T0 E g) w ∧ T0 E (T0 E g) w ≤ T0 E (T0 E fun x => |g x|) w - β w * ((1 - 2 * c0) * ∫ (x : ℝ), |g x|)
    constructor <;> linarith
  --> h2 : ∫ (x : ℝ), |T0 E (T0 E g) x| ≤ ∫ (x : ℝ), (T0 E (T0 E fun x => |g x|) - fun x => β x * ((1 - 2 * c0) * ∫ (u : ℝ), |g u|)) x
  rw [integral_sub' ((hg.abs.T0 E).T0 E).2 hi, integral_T0 (hg.abs.T0 E), integral_T0 hg.abs,
    integral_mul_const] at h2
  --> h2 : ∫ (x : ℝ), |T0 E (T0 E g) x| ≤ (∫ (u : ℝ), |g u|) - (∫ (a : ℝ), β a) * ((1 - 2 * c0) * ∫ (u : ℝ), |g u|)
  have h3 : 0.42 * (0.43 * ∫ u, |g u|) ≤ (∫ w, β w) * ((1 - 2 * c0) * ∫ u, |g u|) := by
    gcongr ?_ * (?_ * _)
    --> ⊢ 0.43 ≤ 1 - 2 * c0
    linarith [c0_le]
  linarith [show 0 ≤ ∫ u, |g u| by positivity]

lemma Itg.iter (hg : Itg g) (E : ℝ) (n : ℕ) : Itg ((IPR.T0 E)^[n] g) := by
  induction n generalizing g with
  --> ⊢ Itg ((IPR.T0 E)^[0] g)
  | zero => exact hg
  --> ih : ∀ {g : ℝ → ℝ}, Itg g → Itg ((IPR.T0 E)^[n] g)  ⊢ Itg ((IPR.T0 E)^[n + 1] g)
  | succ n ih => exact ih (hg.T0 E)

lemma integral_T0_iter (hg : Itg g) (n : ℕ) : ∫ w, (T0 E)^[n] g w = ∫ u, g u := by
  induction n generalizing g with
  --> ⊢ ∫ (w : ℝ), (T0 E)^[0] g w = ∫ (u : ℝ), g u
  | zero => rfl
  --> ih : ∀ {g : ℝ → ℝ}, Itg g → ∫ (w : ℝ), (T0 E)^[n] g w = ∫ (u : ℝ), g u
  --> ⊢ ∫ (w : ℝ), (T0 E)^[n + 1] g w = ∫ (u : ℝ), g u
  | succ n ih => exact (ih (hg.T0 E)).trans (integral_T0 hg)

lemma doeblin {c : ℝ} (hg : Itg g) (h : ∫ u, g u = 0) (hc : ∫ u, |g u| ≤ c) (n : ℕ) :
    ∫ w, |(T0 E)^[n] g w| ≤ 1.2 * (0.9056 ^ n * c) := by
  have h0 : 0 ≤ c := le_trans (by positivity) hc
  induction n using Nat.twoStepInduction with
  --> ⊢ ∫ (w : ℝ), |(T0 E)^[0] g w| ≤ 1.2 * (0.9056 ^ 0 * c)
  | zero => exact hc.trans (by linarith)
  --> ⊢ ∫ (w : ℝ), |(T0 E)^[1] g w| ≤ 1.2 * (0.9056 ^ 1 * c)
  | one => exact (integral_abs_T0_le hg).trans (by linarith)
  | more n ih _ =>
    --> ih : ∫ (w : ℝ), |(T0 E)^[n] g w| ≤ 1.2 * (0.9056 ^ n * c)
    --> a✝ : ∫ (w : ℝ), |(T0 E)^[n + 1] g w| ≤ 1.2 * (0.9056 ^ (n + 1) * c)
    --> ⊢ ∫ (w : ℝ), |(T0 E)^[n + 2] g w| ≤ 1.2 * (0.9056 ^ (n + 2) * c)
    simp only [Function.iterate_succ_apply']
    --> ⊢ ∫ (w : ℝ), |T0 E (T0 E ((T0 E)^[n] g)) w| ≤ 1.2 * (0.9056 ^ (n + 2) * c)
    refine (doeblin_two (hg.iter E n) ((integral_T0_iter hg n).trans h)).trans ?_
    --> ⊢ 0.82 * ∫ (u : ℝ), |(T0 E)^[n] g u| ≤ 1.2 * (0.9056 ^ (n + 2) * c)
    rw [pow_add]
    --> ⊢ 0.82 * ∫ (u : ℝ), |(T0 E)^[n] g u| ≤ 1.2 * (0.9056 ^ n * 0.9056 ^ 2 * c)
    linarith [show 0 ≤ 0.9056 ^ n * c by positivity]

end

/-! ### The operator on functions of two variables -/

def Q (E : ℝ) (H : ℝ → ℝ → ℝ) (w ζ : ℝ) : ℝ := T0 E (fun u => u ^ 2 * H u ((1 + |ζ|) * u ^ 2)) w

def tw (H : ℝ → ℝ → ℝ) (Z u : ℝ) : ℝ := Z * u ^ 2 * H u (Z * u ^ 2)

/-- `(1 + ζ) * H w ζ` is below a function of `w` with integral at most `c` and supremum at most `s`. -/
structure Env (H : ℝ → ℝ → ℝ) (c s : ℝ) : Prop where
  meas : Measurable fun p : ℝ × ℝ => H p.1 p.2
  ex : ∃ N, Itg N ∧ ∫ w, N w ≤ c ∧ (∀ w, N w ≤ s) ∧ ∀ w ζ, 0 ≤ ζ → |(1 + ζ) * H w ζ| ≤ N w

def Good (H : ℝ → ℝ → ℝ) : Prop := ∃ c s, Env H c s

variable {E c s c' s' Z : ℝ} {H G : ℝ → ℝ → ℝ}

lemma Q_eq (w ζ : ℝ) : Q E H w ζ = T0 E (tw H (1 + |ζ|)) w / (1 + |ζ|) := by
  simp only [Q, T0, tw, ← integral_div]
  --> ⊢ ∫ (u : ℝ), gs (w + u⁻¹ - E) * (u ^ 2 * H u ((1 + |ζ|) * u ^ 2)) = ∫ (a : ℝ), gs (w + a⁻¹ - E) * ((1 + |ζ|) * a ^ 2 * H a ((1 + |ζ|) * a ^ 2)) / (1 + |ζ|)
  congr! 2
  --> ⊢ gs (w + x✝⁻¹ - E) * (x✝ ^ 2 * H x✝ ((1 + |ζ|) * x✝ ^ 2)) = gs (w + x✝⁻¹ - E) * ((1 + |ζ|) * x✝ ^ 2 * H x✝ ((1 + |ζ|) * x✝ ^ 2)) / (1 + |ζ|)
  field_simp

lemma mul_Q (w : ℝ) {ζ : ℝ} (h : 0 ≤ ζ) : (1 + ζ) * Q E H w ζ = T0 E (tw H (1 + ζ)) w := by
  rw [Q_eq, abs_of_nonneg h, mul_div_cancel₀ _ (by positivity)]

lemma tw_add : tw (H + G) Z = tw H Z + tw G Z := funext fun _ => mul_add _ _ _

lemma abs_tw_le {N : ℝ → ℝ} (h : ∀ w ζ, 0 ≤ ζ → |(1 + ζ) * H w ζ| ≤ N w) (hZ : 0 ≤ Z) (u : ℝ) :
    |tw H Z u| ≤ N u := by
  have h0 : 0 ≤ Z * u ^ 2 := by positivity
  refine le_trans ?_ (h u _ h0)
  --> ⊢ |tw H Z u| ≤ |(1 + Z * u ^ 2) * H u (Z * u ^ 2)|
  rw [abs_mul]
  --> ⊢ |tw H Z u| ≤ |1 + Z * u ^ 2| * |H u (Z * u ^ 2)|
  exact abs_mul_le_of (abs_le_abs_of_nonneg h0 (by linarith)) le_rfl

lemma Env.good (h : Env H c s) : Good H := ⟨c, s, h⟩

lemma Good.meas : Good H → Measurable fun p : ℝ × ℝ => H p.1 p.2 := fun ⟨_, _, h⟩ => h.1

lemma Good.tw (h : Good H) (hZ : 0 ≤ Z) : Itg (tw H Z) := by
  obtain ⟨c, s, hm, N, hN, -, -, h⟩ := h
  --> c s : ℝ;  hm : Measurable fun p => H p.1 p.2;  N : ℝ → ℝ;  hN : Itg N
  --> h : ∀ (w ζ : ℝ), 0 ≤ ζ → |(1 + ζ) * H w ζ| ≤ N w
  have : Measurable (IPR.tw H Z) := by unfold IPR.tw; /-> ⊢ Measurable fun u => Z * u ^ 2 * H u (Z * u ^ 2) -/ fun_prop
  exact ⟨this, integrable_of_abs_le hN.2 this (abs_tw_le h hZ)⟩

lemma Env.mono (h : Env H c s) (hc : c ≤ c') (hs : s ≤ s') : Env H c' s' :=
  let ⟨hm, N, h1, h2, h3, h4⟩ := h
  ⟨hm, N, h1, h2.trans hc, fun w => (h3 w).trans hs, h4⟩

lemma Env.zero : Env 0 0 0 := ⟨measurable_const, 0, ⟨measurable_const, by simp⟩, by simp⟩

lemma Env.add (h : Env H c s) (h' : Env G c' s') : Env (H + G) (c + c') (s + s') := by
  obtain ⟨hm, N, h1, h2, h3, h4⟩ := h
  --> hm : Measurable fun p => H p.1 p.2;  N : ℝ → ℝ;  h1 : Itg N;  h2 : ∫ (w : ℝ), N w ≤ c
  --> h3 : ∀ (w : ℝ), N w ≤ s;  h4 : ∀ (w ζ : ℝ), 0 ≤ ζ → |(1 + ζ) * H w ζ| ≤ N w
  obtain ⟨gm, M, g1, g2, g3, g4⟩ := h'
  --> gm : Measurable fun p => G p.1 p.2;  M : ℝ → ℝ;  g1 : Itg M;  g2 : ∫ (w : ℝ), M w ≤ c'
  --> g3 : ∀ (w : ℝ), M w ≤ s';  g4 : ∀ (w ζ : ℝ), 0 ≤ ζ → |(1 + ζ) * G w ζ| ≤ M w
  refine ⟨hm.add gm, N + M, h1.add g1, ?_, fun w => add_le_add (h3 w) (g3 w), fun w ζ hζ => ?_⟩
  --> ⊢ ∫ (w : ℝ), (N + M) w ≤ c + c'
  · rw [integral_add' h1.2 g1.2]
    --> ⊢ (∫ (a : ℝ), N a) + ∫ (a : ℝ), M a ≤ c + c'
    exact add_le_add h2 g2
  --> w ζ : ℝ;  hζ : 0 ≤ ζ  ⊢ |(1 + ζ) * (H + G) w ζ| ≤ (N + M) w
  · exact abs_le_of_eq (abs_add_le_of (h4 w ζ hζ) (g4 w ζ hζ)) (mul_add _ _ _) le_rfl

lemma Env.smul (h : Env H c s) (a : ℝ) : Env (a • H) (|a| * c) (|a| * s) := by
  obtain ⟨hm, N, h1, h2, h3, h4⟩ := h
  --> hm : Measurable fun p => H p.1 p.2;  N : ℝ → ℝ;  h1 : Itg N;  h2 : ∫ (w : ℝ), N w ≤ c
  --> h3 : ∀ (w : ℝ), N w ≤ s;  h4 : ∀ (w ζ : ℝ), 0 ≤ ζ → |(1 + ζ) * H w ζ| ≤ N w
  refine ⟨hm.const_mul a, |a| • N, h1.smul _, ?_,
    fun w => mul_le_mul_of_nonneg_left (h3 w) (abs_nonneg a), fun w ζ hζ => ?_⟩
  --> ⊢ ∫ (w : ℝ), (|a| • N) w ≤ |a| * c
  · simp only [Pi.smul_apply, smul_eq_mul, integral_const_mul]
    --> ⊢ |a| * ∫ (a : ℝ), N a ≤ |a| * c
    gcongr
  --> w ζ : ℝ;  hζ : 0 ≤ ζ  ⊢ |(1 + ζ) * (a • H) w ζ| ≤ (|a| • N) w
  · exact abs_le_of_eq (abs_mul_le_of (le_refl |a|) (h4 w ζ hζ)) (mul_left_comm _ _ _) le_rfl

lemma Env.sub (h : Env H c s) (h' : Env G c' s') : Env (H - G) (c + c') (s + s') := by
  simpa [sub_eq_add_neg] using h.add (h'.smul (-1))

lemma Env.sum {ι : Type*} (t : Finset ι) {H : ι → ℝ → ℝ → ℝ} {c s : ι → ℝ}
    (h : ∀ i ∈ t, Env (H i) (c i) (s i)) : Env (∑ i ∈ t, H i) (∑ i ∈ t, c i) (∑ i ∈ t, s i) := by
  induction t using Finset.cons_induction with
  --> h : ∀ i ∈ ∅, Env (H i) (c i) (s i)  ⊢ Env (∑ i ∈ ∅, H i) (∑ i ∈ ∅, c i) (∑ i ∈ ∅, s i)
  | empty => exact .zero
  | cons a t _ ih =>
    --> a : ι;  h✝ : a ∉ t
    --> ih : (∀ i ∈ t, Env (H i) (c i) (s i)) → Env (∑ i ∈ t, H i) (∑ i ∈ t, c i) (∑ i ∈ t, s i)
    --> h : ∀ i ∈ Finset.cons a t h✝, Env (H i) (c i) (s i)
    --> ⊢ Env (∑ i ∈ Finset.cons a t h✝, H i) (∑ i ∈ Finset.cons a t h✝, c i) (∑ i ∈ Finset.cons a t h✝, s i)
    simp only [Finset.sum_cons, Finset.forall_mem_cons] at h ⊢
    --> h : Env (H a) (c a) (s a) ∧ ∀ x ∈ t, Env (H x) (c x) (s x)
    --> ⊢ Env (H a + ∑ i ∈ t, H i) (c a + ∑ i ∈ t, c i) (s a + ∑ i ∈ t, s i)
    exact h.1.add (ih h.2)

lemma Env.Q (h : Env H c s) (E : ℝ) : Env (Q E H) c (0.3 * c) := by
  obtain ⟨hm, N, h1, h2, h3, h4⟩ := h
  --> hm : Measurable fun p => H p.1 p.2;  N : ℝ → ℝ;  h1 : Itg N;  h2 : ∫ (w : ℝ), N w ≤ c
  --> h3 : ∀ (w : ℝ), N w ≤ s;  h4 : ∀ (w ζ : ℝ), 0 ≤ ζ → |(1 + ζ) * H w ζ| ≤ N w
  have h0 (w : ℝ) : 0 ≤ N w := (abs_nonneg _).trans (h4 w 0 le_rfl)
  refine ⟨by unfold IPR.Q T0; fun_prop, T0 E N, h1.T0 E, (integral_T0 h1).trans_le h2, fun w => ?_,
    fun w ζ hζ => ?_⟩
  --> w : ℝ  ⊢ T0 E N w ≤ 0.3 * c
  · exact (T0_le h1 h0 w).trans (mul_le_mul (by linarith [c0_le]) h2 (integral_nonneg h0) (by norm_num))
  --> w ζ : ℝ;  hζ : 0 ≤ ζ  ⊢ |(1 + ζ) * IPR.Q E H w ζ| ≤ T0 E N w
  · rw [mul_Q w hζ]
    --> ⊢ |T0 E (tw H (1 + ζ)) w| ≤ T0 E N w
    exact abs_T0_le h1 (abs_tw_le h4 (by positivity)) w

lemma Env.sup (h : Env H c s) (w ζ : ℝ) (hζ : 0 ≤ ζ) : |H w ζ| ≤ s := by
  obtain ⟨-, N, -, -, h3, h4⟩ := h
  --> N : ℝ → ℝ;  h3 : ∀ (w : ℝ), N w ≤ s;  h4 : ∀ (w ζ : ℝ), 0 ≤ ζ → |(1 + ζ) * H w ζ| ≤ N w
  refine le_trans ?_ ((h4 w ζ hζ).trans (h3 w))
  --> ⊢ |H w ζ| ≤ |(1 + ζ) * H w ζ|
  rw [abs_mul]
  --> ⊢ |H w ζ| ≤ |1 + ζ| * |H w ζ|
  exact le_mul_of_one_le_left (abs_nonneg _) (le_abs.2 (.inl (by linarith)))

lemma Good.add : Good H → Good G → Good (H + G) := fun ⟨_, _, h⟩ ⟨_, _, g⟩ => (h.add g).good
lemma Good.sub : Good H → Good G → Good (H - G) := fun ⟨_, _, h⟩ ⟨_, _, g⟩ => (h.sub g).good
lemma Good.smul : Good H → ∀ a : ℝ, Good (a • H) := fun ⟨_, _, h⟩ a => (h.smul a).good
lemma Good.Q : Good H → ∀ E, Good (Q E H) := fun ⟨_, _, h⟩ E => (h.Q E).good

lemma Good.iter (h : Good H) (E : ℝ) (n : ℕ) : Good ((IPR.Q E)^[n] H) := by
  induction n generalizing H with
  --> ⊢ Good ((IPR.Q E)^[0] H)
  | zero => exact h
  --> ih : ∀ {H : ℝ → ℝ → ℝ}, Good H → Good ((IPR.Q E)^[n] H)  ⊢ Good ((IPR.Q E)^[n + 1] H)
  | succ n ih => exact ih (h.Q E)

lemma Env.iter (h : Env H c (0.3 * c)) (E : ℝ) (n : ℕ) : Env ((IPR.Q E)^[n] H) c (0.3 * c) := by
  induction n generalizing H with
  --> ⊢ Env ((IPR.Q E)^[0] H) c (0.3 * c)
  | zero => exact h
  --> ih : ∀ {H : ℝ → ℝ → ℝ}, Env H c (0.3 * c) → Env ((IPR.Q E)^[n] H) c (0.3 * c)
  --> ⊢ Env ((IPR.Q E)^[n + 1] H) c (0.3 * c)
  | succ n ih => exact ih (h.Q E)

lemma Q_add (h : Good H) (g : Good G) : Q E (H + G) = Q E H + Q E G := by
  ext w ζ
  --> w ζ : ℝ  ⊢ Q E (H + G) w ζ = (Q E H + Q E G) w ζ
  have : 0 ≤ 1 + |ζ| := by positivity
  simp only [Pi.add_apply, Q_eq, tw_add, T0_add (h.tw this) (g.tw this), add_div]

lemma Q_smul (a : ℝ) : Q E (a • H) = a • Q E H := by
  ext w ζ
  --> w ζ : ℝ  ⊢ Q E (a • H) w ζ = (a • Q E H) w ζ
  simp only [Q, T0, Pi.smul_apply, smul_eq_mul, mul_left_comm _ a, integral_const_mul]

lemma Q_iter_smul (a : ℝ) (n : ℕ) : (Q E)^[n] (a • H) = a • (Q E)^[n] H := by
  induction n generalizing H with
  --> ⊢ (Q E)^[0] (a • H) = a • (Q E)^[0] H
  | zero => rfl
  --> ih : ∀ {H : ℝ → ℝ → ℝ}, (Q E)^[n] (a • H) = a • (Q E)^[n] H
  --> ⊢ (Q E)^[n + 1] (a • H) = a • (Q E)^[n + 1] H
  | succ n ih => simp only [Function.iterate_succ_apply, Q_smul, ih]

lemma Q_iter_sub (h : Good H) (g : Good G) (n : ℕ) : (Q E)^[n] (H - G) = (Q E)^[n] H - (Q E)^[n] G := by
  induction n with
  --> ⊢ (Q E)^[0] (H - G) = (Q E)^[0] H - (Q E)^[0] G
  | zero => rfl
  | succ n ih =>
    --> ih : (Q E)^[n] (H - G) = (Q E)^[n] H - (Q E)^[n] G
    --> ⊢ (Q E)^[n + 1] (H - G) = (Q E)^[n + 1] H - (Q E)^[n + 1] G
    simp only [Function.iterate_succ_apply', ih]
    --> ⊢ Q E ((Q E)^[n] H - (Q E)^[n] G) = Q E ((Q E)^[n] H) - Q E ((Q E)^[n] G)
    rw [eq_sub_iff_add_eq, ← Q_add ((h.iter E n).sub (g.iter E n)) (g.iter E n), sub_add_cancel]

/-- An approximate fixed point drifts at most linearly. -/
lemma Env.drift (h : Env (IPR.Q E H - H) c (0.3 * c)) (g : Good H) (n : ℕ) :
    Env ((IPR.Q E)^[n] H - H) (n * c) (n * (0.3 * c)) := by
  have := Env.sum (.range n) fun i _ => h.iter E i
  --> this : Env (∑ i ∈ Finset.range n, (IPR.Q E)^[i] (IPR.Q E H - H)) (∑ i ∈ Finset.range n, c) (∑ i ∈ Finset.range n, 0.3 * c)
  simp only [Q_iter_sub (g.Q E) g, ← Function.iterate_succ_apply] at this
  --> this : Env (∑ i ∈ Finset.range n, ((IPR.Q E)^[i.succ] H - (IPR.Q E)^[i] H)) (∑ i ∈ Finset.range n, c) (∑ i ∈ Finset.range n, 0.3 * c)
  rw [Finset.sum_range_sub fun i => (IPR.Q E)^[i] H] at this
  --> this : Env ((IPR.Q E)^[n] H - (IPR.Q E)^[0] H) (∑ i ∈ Finset.range n, c) (∑ i ∈ Finset.range n, 0.3 * c)
  simpa using this

/-! ### Moments of the part of the next step with `|x| < 1` -/

def Mom (H : ℝ → ℝ → ℝ) (f : ℝ → ℝ) (Z : ℝ) : ℝ := ∫ u, out u * f u⁻¹ * tw H Z u

lemma abs_out_le {f : ℝ → ℝ} {M : ℝ} (hf : ∀ x, |x| ≤ 1 → |f x| ≤ M) (u : ℝ) : |out u * f u⁻¹| ≤ M :=
  abs_out_mul ((abs_nonneg _).trans (hf 0 (by simp))) fun h => hf _ (abs_inv_le_one h)

lemma Good.mom (h : Good H) (hZ : 0 ≤ Z) {f : ℝ → ℝ} (hf : Continuous f) :
    Integrable fun u => out u * f u⁻¹ * IPR.tw H Z u := by
  obtain ⟨M, hM⟩ := (isCompact_Icc (a := -1) (b := 1)).exists_bound_of_continuousOn hf.continuousOn
  --> M : ℝ;  hM : ∀ x ∈ Set.Icc (-1) 1, ‖f x‖ ≤ M
  exact (h.tw hZ).bdd (by fun_prop) (abs_out_le fun x hx => hM x (abs_le.1 hx))

lemma Env.mom (h : Env H c s) (hZ : 0 ≤ Z) {f : ℝ → ℝ} {M : ℝ} (hf : ∀ x, |x| ≤ 1 → |f x| ≤ M) :
    |Mom H f Z| ≤ M * c := by
  obtain ⟨-, N, h1, h2, -, h4⟩ := h
  --> N : ℝ → ℝ;  h1 : Itg N;  h2 : ∫ (w : ℝ), N w ≤ c;  h4 : ∀ (w ζ : ℝ), 0 ≤ ζ → |(1 + ζ) * H w ζ| ≤ N w
  refine (abs_integral_le_of (h1.2.const_mul M) fun u =>
    abs_mul_le_of (abs_out_le hf u) (abs_tw_le h4 hZ u)).trans ?_
  --> ⊢ ∫ (x : ℝ), M * N x ≤ M * c
  rw [integral_const_mul]
  --> ⊢ M * ∫ (a : ℝ), N a ≤ M * c
  exact mul_le_mul_of_nonneg_left h2 ((abs_nonneg _).trans (hf 0 (by simp)))

lemma Mom_add (h : Good H) (g : Good G) (hZ : 0 ≤ Z) {f : ℝ → ℝ} (hf : Continuous f) :
    Mom (H + G) f Z = Mom H f Z + Mom G f Z := by
  simp only [Mom, tw_add, Pi.add_apply, mul_add, integral_add (h.mom hZ hf) (g.mom hZ hf)]

lemma Mom_smul (a : ℝ) (f : ℝ → ℝ) : Mom (a • H) f Z = a * Mom H f Z := by
  simp only [Mom, tw, Pi.smul_apply, smul_eq_mul, mul_left_comm _ a, integral_const_mul]

lemma Mom_sum {ι : Type*} (t : Finset ι) {H : ι → ℝ → ℝ → ℝ} (h : ∀ i ∈ t, Good (H i)) (hZ : 0 ≤ Z)
    {f : ℝ → ℝ} (hf : Continuous f) : Mom (∑ i ∈ t, H i) f Z = ∑ i ∈ t, Mom (H i) f Z := by
  unfold Mom
  --> ⊢ ∫ (u : ℝ), out u * f u⁻¹ * tw (∑ i ∈ t, H i) Z u = ∑ i ∈ t, ∫ (u : ℝ), out u * f u⁻¹ * tw (H i) Z u
  rw [← integral_finsetSum _ fun i hi => (h i hi).mom hZ hf]
  --> ⊢ ∫ (u : ℝ), out u * f u⁻¹ * tw (∑ i ∈ t, H i) Z u = ∫ (a : ℝ), ∑ i ∈ t, out a * f a⁻¹ * tw (H i) Z a
  simp only [tw, Finset.sum_apply, Finset.mul_sum]

lemma Q_sum {ι : Type*} (t : Finset ι) {H : ι → ℝ → ℝ → ℝ} (h : ∀ i ∈ t, Good (H i)) :
    Q E (∑ i ∈ t, H i) = ∑ i ∈ t, Q E (H i) := by
  ext w ζ
  --> w ζ : ℝ  ⊢ Q E (∑ i ∈ t, H i) w ζ = (∑ i ∈ t, Q E (H i)) w ζ
  simp only [Finset.sum_apply, Q_eq, ← Finset.sum_div, T0]
  --> ⊢ (∫ (u : ℝ), gs (w + u⁻¹ - E) * tw (∑ i ∈ t, H i) (1 + |ζ|) u) / (1 + |ζ|) = (∑ i ∈ t, ∫ (u : ℝ), gs (w + u⁻¹ - E) * tw (H i) (1 + |ζ|) u) / (1 + |ζ|)
  rw [← integral_finsetSum _ fun i hi => ((h i hi).tw (by positivity)).ker E w]
  --> ⊢ … = (∫ (a : ℝ), ∑ i ∈ t, gs (w + a⁻¹ - E) * tw (H i) (1 + |ζ|) a) / (1 + |ζ|)
  simp only [tw, Finset.sum_apply, Finset.mul_sum]

lemma Good.sum {ι : Type*} (t : Finset ι) {H : ι → ℝ → ℝ → ℝ} (h : ∀ i ∈ t, Good (H i)) :
    Good (∑ i ∈ t, H i) :=
  Finset.sum_induction _ _ (fun _ _ => Good.add) Env.zero.good h

/-- The quantities that the final formula depends on are small. -/
structure Close (H : ℝ → ℝ → ℝ) (c s : ℝ) : Prop where
  good : Good H
  sup : ∀ w ζ, 0 ≤ ζ → |H w ζ| ≤ s
  mom : ∀ (m : ℕ) Z, 1 ≤ Z → |Mom H (· ^ m) Z| ≤ c

lemma Env.close (h : Env H c s) : Close H c s :=
  ⟨h.good, h.sup, fun m Z hZ =>
    (h.mom (by linarith) fun x hx => abs_pow_le_one' hx m).trans (one_mul c).le⟩

lemma Close.add (h : Close H c s) (g : Close G c' s') : Close (H + G) (c + c') (s + s') := by
  refine ⟨h.1.add g.1, fun w ζ hζ => abs_add_le_of (h.2 w ζ hζ) (g.2 w ζ hζ), fun m Z hZ => ?_⟩
  --> m : ℕ;  Z : ℝ;  hZ : 1 ≤ Z  ⊢ |Mom (H + G) (fun x => x ^ m) Z| ≤ c + c'
  rw [Mom_add h.1 g.1 (by linarith) (by fun_prop)]
  --> ⊢ |Mom H (fun x => x ^ m) Z + Mom G (fun x => x ^ m) Z| ≤ c + c'
  exact abs_add_le_of (h.3 m Z hZ) (g.3 m Z hZ)

lemma Close.mono (h : Close H c s) (hc : c ≤ c') (hs : s ≤ s') : Close H c' s' :=
  ⟨h.1, fun w ζ hζ => (h.2 w ζ hζ).trans hs, fun m Z hZ => (h.3 m Z hZ).trans hc⟩

end IPR

end
end

section -- IPR.Schur


/-! The Kunz-Souillard operator is a strict contraction of `L²`, by Schur's test. -/

noncomputable section
namespace IPR
open MeasureTheory Real
open scoped ENNReal

/-- Half of a smoothing by `gs`, with a reflection. -/
def R1 (F : ℝ → ℝ≥0∞) (w : ℝ) : ℝ≥0∞ := ∫⁻ x, ENNReal.ofReal (gv 1 (w + x)) * F x

/-- The unitary operator of the substitution `x ↦ x⁻¹`. -/
def UU (D : ℝ → ℝ≥0∞) (x : ℝ) : ℝ≥0∞ := ENNReal.ofReal |x⁻¹| * D x⁻¹

def Contr : Prop :=
  ∀ F, Measurable F → ∫⁻ w, R1 (UU (R1 F)) w ^ 2 ≤ ENNReal.ofReal 0.9056 ^ 2 * ∫⁻ x, F x ^ 2

@[fun_prop] lemma measurable_R1 {F : ℝ → ℝ≥0∞} (h : Measurable F) : Measurable (R1 F) := by
  unfold R1; /-> ⊢ Measurable fun w => ∫⁻ (x : ℝ), ENNReal.ofReal (gv 1 (w + x)) * F x -/ fun_prop

@[fun_prop] lemma measurable_UU {F : ℝ → ℝ≥0∞} (h : Measurable F) : Measurable (UU F) := by
  unfold UU; /-> ⊢ Measurable fun x => ENNReal.ofReal |x⁻¹| * F x⁻¹ -/ fun_prop

lemma ennreal_sq_le {a b : ℝ≥0∞} : a ^ 2 ≤ b ↔ a ≤ b ^ (2⁻¹ : ℝ) := by
  rw [ENNReal.le_rpow_inv_iff two_pos, ENNReal.rpow_two]

lemma cauchy_schwarz {f g h : ℝ → ℝ≥0∞} (hf : Measurable f) (hg : Measurable g)
    (H : ∀ x, h x ^ 2 ≤ f x * g x) : (∫⁻ x, h x) ^ 2 ≤ (∫⁻ x, f x) * ∫⁻ x, g x := by
  simp only [ennreal_sq_le, ENNReal.mul_rpow_of_nonneg _ _ (inv_pos.2 two_pos).le] at H ⊢
  --> H : ∀ (x : ℝ), h x ≤ f x ^ 2⁻¹ * g x ^ 2⁻¹
  --> ⊢ ∫⁻ (x : ℝ), h x ≤ (∫⁻ (x : ℝ), f x) ^ 2⁻¹ * (∫⁻ (x : ℝ), g x) ^ 2⁻¹
  exact (lintegral_mono H).trans (ENNReal.lintegral_mul_norm_pow_le hf.aemeasurable hg.aemeasurable
    (by norm_num) (by norm_num) (by norm_num))

lemma minkowski {f g : ℝ → ℝ≥0∞} {a b : ℝ≥0∞} (hf : Measurable f) (hg : Measurable g)
    (ha : ∫⁻ x, f x ^ 2 ≤ a ^ 2) (hb : ∫⁻ x, g x ^ 2 ≤ b ^ 2) : ∫⁻ x, (f x + g x) ^ 2 ≤ (a + b) ^ 2 := by
  have h : ∫⁻ x, f x * g x ≤ a * b := by
    rw [← ENNReal.pow_le_pow_left_iff two_ne_zero, mul_pow]
    --> ⊢ (∫⁻ (x : ℝ), f x * g x) ^ 2 ≤ a ^ 2 * b ^ 2
    exact (cauchy_schwarz (by fun_prop) (by fun_prop) fun x => (mul_pow _ _ _).le).trans (mul_le_mul' ha hb)
  simp only [add_sq, mul_assoc]
  --> ⊢ ∫⁻ (x : ℝ), f x ^ 2 + 2 * (f x * g x) + g x ^ 2 ≤ a ^ 2 + 2 * (a * b) + b ^ 2
  rw [lintegral_add_left (by fun_prop), lintegral_add_left (by fun_prop), lintegral_const_mul _ (by fun_prop)]
  --> ⊢ ((∫⁻ (a : ℝ), f a ^ 2) + 2 * ∫⁻ (a : ℝ), f a * g a) + ∫⁻ (a : ℝ), g a ^ 2 ≤ a ^ 2 + 2 * (a * b) + b ^ 2
  gcongr

lemma R1_one (w : ℝ) : R1 (fun _ => 1) w = 1 := by
  simpa [R1, add_comm] using lintegral_gv one_pos w

lemma R1_symm {a f : ℝ → ℝ≥0∞} (ha : Measurable a) (hf : Measurable f) :
    ∫⁻ w, a w * R1 f w = ∫⁻ x, R1 a x * f x := by
  simp (disch := fun_prop) only [R1, ← lintegral_const_mul, ← lintegral_mul_const]
  --> ⊢ ∫⁻ (w : ℝ) (a_1 : ℝ), a w * (ENNReal.ofReal (gv 1 (w + a_1)) * f a_1) = ∫⁻ (x : ℝ) (a_1 : ℝ), ENNReal.ofReal (gv 1 (x + a_1)) * a a_1 * f x
  rw [lintegral_lintegral_swap (by fun_prop)]
  --> ⊢ ∫⁻ (y : ℝ) (x : ℝ), a x * (ENNReal.ofReal (gv 1 (x + y)) * f y) = …
  refine lintegral_congr fun x => lintegral_congr fun w => ?_
  --> x w : ℝ  ⊢ a w * (ENNReal.ofReal (gv 1 (w + x)) * f x) = ENNReal.ofReal (gv 1 (x + w)) * a w * f x
  rw [add_comm]
  --> ⊢ a w * (ENNReal.ofReal (gv 1 (x + w)) * f x) = ENNReal.ofReal (gv 1 (x + w)) * a w * f x
  ring

lemma R1_sq_le {b f : ℝ → ℝ≥0∞} (hb : Measurable b) (hf : Measurable f) (h0 : ∀ x, b x ≠ 0)
    (h1 : ∀ x, b x ≠ ∞) (w : ℝ) : R1 f w ^ 2 ≤ R1 b w * R1 (fun x => (b x)⁻¹ * f x ^ 2) w := by
  refine cauchy_schwarz (by fun_prop) (by fun_prop) fun x => le_of_eq ?_
  --> x : ℝ
  --> ⊢ (ENNReal.ofReal (gv 1 (w + x)) * f x) ^ 2 = ENNReal.ofReal (gv 1 (w + x)) * b x * (ENNReal.ofReal (gv 1 (w + x)) * (fun x => (b x)⁻¹ * f x ^ 2) x)
  rw [mul_mul_mul_comm, ENNReal.mul_inv_cancel_left (h0 x) (h1 x)]
  --> ⊢ … = ENNReal.ofReal (gv 1 (w + x)) * ENNReal.ofReal (gv 1 (w + x)) * f x ^ 2
  ring

lemma schur {a b f : ℝ → ℝ≥0∞} (ha : Measurable a) (hb : Measurable b) (hf : Measurable f)
    (h0 : ∀ x, b x ≠ 0) (h1 : ∀ x, b x ≠ ∞) :
    ∫⁻ w, a w / R1 b w * R1 f w ^ 2 ≤ ∫⁻ x, R1 a x / b x * f x ^ 2 := by
  simp only [div_eq_mul_inv (R1 a _), mul_assoc]
  --> ⊢ ∫⁻ (w : ℝ), a w / R1 b w * R1 f w ^ 2 ≤ ∫⁻ (x : ℝ), R1 a x * ((b x)⁻¹ * f x ^ 2)
  rw [← R1_symm ha (by fun_prop)]
  --> ⊢ ∫⁻ (w : ℝ), a w / R1 b w * R1 f w ^ 2 ≤ ∫⁻ (w : ℝ), a w * R1 (fun x => (b x)⁻¹ * f x ^ 2) w
  refine lintegral_mono fun w => ?_
  --> w : ℝ  ⊢ a w / R1 b w * R1 f w ^ 2 ≤ a w * R1 (fun x => (b x)⁻¹ * f x ^ 2) w
  grw [R1_sq_le hb hf h0 h1, ← mul_assoc, mul_comm (a w / _), ENNReal.mul_div_le]

lemma R1_L2 {f : ℝ → ℝ≥0∞} (hf : Measurable f) : ∫⁻ w, R1 f w ^ 2 ≤ ∫⁻ x, f x ^ 2 := by
  simpa [R1_one] using
    schur (a := fun _ => 1) (b := fun _ => 1) measurable_const measurable_const hf (by simp) (by simp)

lemma gv_one_le (x : ℝ) : ENNReal.ofReal (gv 1 x) ≤ 1 :=
  ENNReal.ofReal_le_one.2 <| mul_le_one₀
    (div_le_one_of_le₀ (one_le_sqrt.2 (by linarith [two_le_pi])) (sqrt_nonneg _)) (exp_pos _).le
    (exp_le_one_iff.2 (by linarith [sq_nonneg x]))

lemma R1_sup {f : ℝ → ℝ≥0∞} (hf : Measurable f) (w : ℝ) : R1 f w ^ 2 ≤ ∫⁻ x, f x ^ 2 := by
  refine (R1_sq_le (b := fun _ => 1) measurable_const hf (by simp) (by simp) w).trans ?_
  --> ⊢ R1 (fun x => 1) w * R1 (fun x => 1⁻¹ * f x ^ 2) w ≤ ∫⁻ (x : ℝ), f x ^ 2
  simp only [R1_one, inv_one, one_mul]
  --> ⊢ R1 (fun x => f x ^ 2) w ≤ ∫⁻ (x : ℝ), f x ^ 2
  exact lintegral_mono fun x => mul_le_of_le_one_left' (gv_one_le _)

lemma contr_of_fun {V : ℝ → ℝ≥0∞} (hV : Measurable V) (h0 : ∀ x, V x ≠ 0) (h1 : ∀ x, V x ≠ ∞)
    (h2 : ∀ x, R1 V x ≠ ∞)
    (h : ∀ x ≠ 0, R1 (R1 V) x⁻¹ / V x⁻¹ ≤ ENNReal.ofReal 0.9056 ^ 2 * (V x / R1 (R1 V) x)) : Contr := by
  intro F hF
  --> F : ℝ → ℝ≥0∞;  hF : Measurable F
  --> ⊢ ∫⁻ (w : ℝ), R1 (UU (R1 F)) w ^ 2 ≤ ENNReal.ofReal 0.9056 ^ 2 * ∫⁻ (x : ℝ), F x ^ 2
  have h3 (w : ℝ) : R1 V w ≠ 0 := fun h => by
    --> w : ℝ;  h : R1 V w = 0  ⊢ False
    obtain ⟨x, hx⟩ := ((lintegral_eq_zero_iff (by fun_prop)).1 h).exists
    --> x : ℝ;  hx : (fun a => ENNReal.ofReal (gv 1 (w + a)) * V a) x = 0 x
    exact mul_ne_zero (ENNReal.ofReal_pos.2 (by unfold gv; positivity)).ne' (h0 x) hx
  have s1 := schur (measurable_R1 hV) hV (measurable_UU (measurable_R1 hF)) h0 h1
  --> s1 : ∫⁻ (w : ℝ), R1 V w / R1 V w * R1 (UU (R1 F)) w ^ 2 ≤ ∫⁻ (x : ℝ), R1 (R1 V) x / V x * UU (R1 F) x ^ 2
  have s2 := schur hV (measurable_R1 hV) hF h3 h2
  --> s2 : ∫⁻ (w : ℝ), V w / R1 (R1 V) w * R1 F w ^ 2 ≤ ∫⁻ (x : ℝ), R1 V x / R1 V x * F x ^ 2
  simp only [ENNReal.div_self (h3 _) (h2 _), one_mul] at s1 s2
  --> s1 : ∫⁻ (w : ℝ), R1 (UU (R1 F)) w ^ 2 ≤ ∫⁻ (x : ℝ), R1 (R1 V) x / V x * UU (R1 F) x ^ 2
  --> s2 : ∫⁻ (w : ℝ), V w / R1 (R1 V) w * R1 F w ^ 2 ≤ ∫⁻ (x : ℝ), F x ^ 2
  grw [s1, ← s2, ← lintegral_const_mul' _ _ (by simp)]
  --> ⊢ ∫⁻ (x : ℝ), R1 (R1 V) x / V x * UU (R1 F) x ^ 2 ≤ ∫⁻ (a : ℝ), ENNReal.ofReal 0.9056 ^ 2 * (V a / R1 (R1 V) a * R1 F a ^ 2)
  conv_rhs => rw [lintegral_inv_subst]
  --> ⊢ … ≤ ∫⁻ (x : ℝ), ENNReal.ofReal (x⁻¹ ^ 2) * (ENNReal.ofReal 0.9056 ^ 2 * (V x⁻¹ / R1 (R1 V) x⁻¹ * R1 F x⁻¹ ^ 2))
  refine lintegral_mono_ae ((ae_ne_real 0).mono fun x hx => ?_)
  --> x : ℝ;  hx : x ≠ 0  ⊢ R1 (R1 V) x / V x * UU (R1 F) x ^ 2 ≤ …
  grw [← mul_assoc (_ ^ 2), ← h _ (inv_ne_zero hx)]
  --> ⊢ R1 (R1 V) x / V x * UU (R1 F) x ^ 2 ≤ ENNReal.ofReal (x⁻¹ ^ 2) * (R1 (R1 V) x⁻¹⁻¹ / V x⁻¹⁻¹ * R1 F x⁻¹ ^ 2)
  rw [inv_inv, UU, mul_pow, ← ENNReal.ofReal_pow (abs_nonneg _), sq_abs, mul_left_comm]

/-! ### The test function is a sum of Gaussians -/

section
variable (n : ℕ) (vc vs : ℕ → ℝ)

def VV (d x : ℝ) : ℝ := 1 + ∑ i ∈ Finset.range n, vc i * gv (vs i + d) x

def vg (s : ℕ) (v x : ℝ) : ℝ := if s = 0 then gv v x else if x = 0 then 0 else gv v (1 / x)

def vup (s : ℕ) (a b : ℝ) : ℝ :=
  1 + ∑ i ∈ Finset.range n, max (vc i * vg s (vs i + 2) a) (vc i * vg s (vs i + 2) b)

def vlo (s : ℕ) (a b : ℝ) : ℝ :=
  1 + ∑ i ∈ Finset.range n, min (vc i * vg s (vs i) a) (vc i * vg s (vs i) b)

def VCell (a b : ℝ) : Prop :=
  0 < vlo n vc vs 0 a b ∧ 0 < vlo n vc vs 1 a b ∧
    vup n vc vs 0 a b * vup n vc vs 1 a b ≤ 0.9056 ^ 2 * (vlo n vc vs 0 a b * vlo n vc vs 1 a b)

variable {n vc vs}

lemma R1_VV (hs : ∀ i < n, 0 < vs i) {d : ℝ} (hd : 0 ≤ d) (h : ∀ x, 0 ≤ VV n vc vs d x) :
    (∀ x, 0 ≤ VV n vc vs (d + 1) x) ∧
      R1 (fun x => .ofReal (VV n vc vs d x)) = fun x => .ofReal (VV n vc vs (d + 1) x) := by
  have hp (i) (hi : i ∈ Finset.range n) : 0 < vs i + d := by linarith [hs i (Finset.mem_range.1 hi)]
  have i1 (w : ℝ) := (integrable_gv one_pos).comp_add_left w
  --> i1 : ∀ (w : ℝ), Integrable (fun t => gv 1 (w + t)) volume
  have i2 (w i hi) := (integrable_gv_mul_gv one_pos (hp i hi) w).const_mul (vc i)
  --> i2 : ∀ (w : ℝ), ∀ i ∈ Finset.range n, Integrable (fun x => vc i * (gv 1 (w + x) * gv (vs i + d) x)) volume
  have e (w x : ℝ) : gv 1 (w + x) * VV n vc vs d x =
      gv 1 (w + x) + ∑ i ∈ Finset.range n, vc i * (gv 1 (w + x) * gv (vs i + d) x) := by
    simp only [VV, mul_add, mul_one, Finset.mul_sum, mul_left_comm]
  have key (w : ℝ) : VV n vc vs (d + 1) w = ∫ x, gv 1 (w + x) * VV n vc vs d x := by
    simp only [e]
    --> ⊢ VV n vc vs (d + 1) w = ∫ (x : ℝ), gv 1 (w + x) + ∑ i ∈ Finset.range n, vc i * (gv 1 (w + x) * gv (vs i + d) x)
    rw [integral_add (i1 w) (integrable_finsetSum _ (i2 w)), integral_finsetSum _ (i2 w),
      integral_add_left_eq_self, integral_gv one_pos, VV]
    --> ⊢ 1 + ∑ i ∈ Finset.range n, vc i * gv (vs i + (d + 1)) w = 1 + ∑ i ∈ Finset.range n, ∫ (a : ℝ), vc i * (gv 1 (w + a) * gv (vs i + d) a)
    congr! 2 with i hi
    --> i : ℕ;  hi : i ∈ Finset.range n
    --> ⊢ vc i * gv (vs i + (d + 1)) w = ∫ (a : ℝ), vc i * (gv 1 (w + a) * gv (vs i + d) a)
    rw [integral_const_mul, integral_gv_mul_gv one_pos (hp i hi), add_assoc]
  have h0 (w x : ℝ) := mul_nonneg (gv_nonneg 1 (w + x)) (h x)
  --> h0 : ∀ (w x : ℝ), 0 ≤ gv 1 (w + x) * VV n vc vs d x
  refine ⟨fun w => key w ▸ integral_nonneg (h0 w), funext fun w => ?_⟩
  --> w : ℝ  ⊢ R1 (fun x => ENNReal.ofReal (VV n vc vs d x)) w = ENNReal.ofReal (VV n vc vs (d + 1) w)
  rw [key, ofReal_integral_eq_lintegral_ofReal _ (.of_forall (h0 w))]
  --> ⊢ R1 (fun x => ENNReal.ofReal (VV n vc vs d x)) w = ∫⁻ (x : ℝ), ENNReal.ofReal (gv 1 (w + x) * VV n vc vs d x)
  · simp only [R1, ENNReal.ofReal_mul (gv_nonneg _ _)]
  --> ⊢ Integrable (fun x => gv 1 (w + x) * VV n vc vs d x) volume
  · simp only [e]
    --> ⊢ Integrable (fun x => gv 1 (w + x) + ∑ i ∈ Finset.range n, vc i * (gv 1 (w + x) * gv (vs i + d) x)) volume
    exact (i1 w).add (integrable_finsetSum _ (i2 w))

lemma vg_between (s : ℕ) (c : ℝ) {v a b x : ℝ} (hv : 0 < v) (h0 : 0 ≤ a) (h1 : a ≤ x) (h2 : x ≤ b) :
    c * vg s v x ∈ Set.uIcc (c * vg s v a) (c * vg s v b) := by
  have anti {p q : ℝ} (hp : 0 ≤ p) (h : p ≤ q) : gv v q ≤ gv v p := by unfold gv; /-> ⊢ 1 / √(2 * π * v) * rexp (-q ^ 2 / (2 * v)) ≤ 1 / √(2 * π * v) * rexp (-p ^ 2 / (2 * v)) -/ gcongr
  rw [← Set.image_const_mul_uIcc]
  --> ⊢ c * vg s v x ∈ (fun x => c * x) '' Set.uIcc (vg s v a) (vg s v b)
  refine Set.mem_image_of_mem _ ?_
  --> ⊢ vg s v x ∈ Set.uIcc (vg s v a) (vg s v b)
  rcases eq_or_ne s 0 with rfl | hs
  --> ⊢ vg 0 v x ∈ Set.uIcc (vg 0 v a) (vg 0 v b)
  · exact Set.mem_uIcc_of_ge (anti (h0.trans h1) h2) (anti h0 h1)
  --> hs : s ≠ 0
  have mono {p q : ℝ} (hp : 0 ≤ p) (h : p ≤ q) : vg s v p ≤ vg s v q := by
    simp only [vg, if_neg hs]
    --> ⊢ (if p = 0 then 0 else gv v (1 / p)) ≤ if q = 0 then 0 else gv v (1 / q)
    rcases hp.eq_or_lt with rfl | hp
    --> hp : 0 ≤ 0;  h : 0 ≤ q  ⊢ (if 0 = 0 then 0 else gv v (1 / 0)) ≤ if q = 0 then 0 else gv v (1 / q)
    · rw [if_pos rfl]
      --> ⊢ 0 ≤ if q = 0 then 0 else gv v (1 / q)
      exact ite_nonneg le_rfl (gv_nonneg _ _)
    --> hp : 0 < p
    have hq := hp.trans_le h
    --> hq : 0 < q
    rw [if_neg hp.ne', if_neg hq.ne']
    --> ⊢ gv v (1 / p) ≤ gv v (1 / q)
    exact anti (by positivity) (by gcongr)
  exact Set.mem_uIcc_of_le (mono h0 h1) (mono (h0.trans h1) h2)

lemma exists_cell (e : ℕ → ℝ) {x : ℝ} (h : e 0 ≤ x) (n : ℕ) :
    e n ≤ x ∨ ∃ c < n, e c ≤ x ∧ x ≤ e (c + 1) := by
  induction n with
  --> ⊢ e 0 ≤ x ∨ ∃ c < 0, e c ≤ x ∧ x ≤ e (c + 1)
  | zero => exact .inl h
  | succ n ih =>
    --> ih : e n ≤ x ∨ ∃ c < n, e c ≤ x ∧ x ≤ e (c + 1)
    --> ⊢ e (n + 1) ≤ x ∨ ∃ c < n + 1, e c ≤ x ∧ x ≤ e (c + 1)
    rcases ih with ih | ⟨c, hc, ih⟩
    --> ih : e n ≤ x
    · exact (le_total _ _).imp_right fun h => ⟨n, n.lt_succ_self, ih, h⟩
    --> c : ℕ;  hc : c < n;  ih : e c ≤ x ∧ x ≤ e (c + 1)
    · exact .inr ⟨c, by omega, ih⟩

lemma contr_of_cells {M : ℕ} (hM : 0 < M) (hs : ∀ i < n, 0 < vs i)
    (h : ∀ c < M, VCell n vc vs ((c / M) ^ 2) (((c + 1 : ℕ) / M) ^ 2)) : Contr := by
  set V := VV n vc vs
  let P (x : ℝ) := 0 < V 0 x⁻¹ ∧ ((∀ y, 0 ≤ V 2 y) → V 2 x * V 2 x⁻¹ ≤ 0.9056 ^ 2 * (V 0 x * V 0 x⁻¹))
  have h1 (x : ℝ) (x0 : 0 ≤ x) (x1 : x ≤ 1) : 0 < V 0 x ∧ (x ≠ 0 → P x) := by
    obtain ⟨a, b, a0, ha, hb, c1, c2, c3⟩ : ∃ a b, 0 ≤ a ∧ a ≤ x ∧ x ≤ b ∧ VCell n vc vs a b := by
      rcases exists_cell (fun c => (c / M) ^ 2) (x := x) (by simpa) (M - 1) with hc | ⟨c, hc, ha, hb⟩
      --> hc : (↑(M - 1) / ↑M) ^ 2 ≤ x
      · exact ⟨_, _, sq_nonneg _, hc, by simpa [Nat.sub_add_cancel hM, hM.ne'], h (M - 1) (by omega)⟩
      --> c : ℕ;  hc : c < M - 1;  ha : (↑c / ↑M) ^ 2 ≤ x;  hb : x ≤ (↑(c + 1) / ↑M) ^ 2
      · exact ⟨_, _, sq_nonneg _, ha, hb, h c (by omega)⟩
    have lo (s : ℕ) : vlo n vc vs s a b ≤ 1 + ∑ i ∈ Finset.range n, vc i * vg s (vs i) x :=
      add_le_add le_rfl (Finset.sum_le_sum fun i hi =>
        (vg_between s _ (hs i (Finset.mem_range.1 hi)) a0 ha hb).1)
    have l0 : vlo n vc vs 0 a b ≤ V 0 x := by simpa [vg, V, VV] using lo 0
    have up (s : ℕ) : 1 + ∑ i ∈ Finset.range n, vc i * vg s (vs i + 2) x ≤ vup n vc vs s a b :=
      add_le_add le_rfl (Finset.sum_le_sum fun i hi =>
        (vg_between s _ (add_pos (hs i (Finset.mem_range.1 hi)) two_pos) a0 ha hb).2)
    refine ⟨c1.trans_le l0, fun hx => ?_⟩
    --> hx : x ≠ 0  ⊢ P x
    have l1 : vlo n vc vs 1 a b ≤ V 0 x⁻¹ := by simpa [vg, V, VV, hx] using lo 1
    have u0 : V 2 x ≤ vup n vc vs 0 a b := by simpa [vg, V, VV] using up 0
    have u1 : V 2 x⁻¹ ≤ vup n vc vs 1 a b := by simpa [vg, V, VV, hx] using up 1
    refine ⟨c2.trans_le l1, fun h2 => (mul_le_mul u0 u1 (h2 _) ((h2 _).trans u0)).trans (c3.trans ?_)⟩
    --> h2 : ∀ (y : ℝ), 0 ≤ V 2 y
    --> ⊢ 0.9056 ^ 2 * (vlo n vc vs 0 a b * vlo n vc vs 1 a b) ≤ 0.9056 ^ 2 * (V 0 x * V 0 x⁻¹)
    have := c1.trans_le l0
    --> this : 0 < V 0 x
    gcongr
  have ev (d x : ℝ) : V d |x| = V d x := by simp only [V, VV, gv, sq_abs]
  have h2 (x : ℝ) (hx : x ≠ 0) : P x := by
    rcases le_or_gt |x| 1 with h | h
    --> h : |x| ≤ 1
    · simpa only [P, ← abs_inv, ev] using (h1 _ (abs_nonneg x) h).2 (by simpa)
    --> h : 1 < |x|
    · obtain ⟨a, b⟩ := h1 _ (abs_nonneg _) (abs_inv_le_one h)
      --> a : 0 < V 0 |x⁻¹|;  b : |x⁻¹| ≠ 0 → P |x⁻¹|
      simp only [P, ← abs_inv, ev, inv_inv] at a b
      --> a : 0 < V 0 x⁻¹
      --> b : |x⁻¹| ≠ 0 → 0 < V 0 x ∧ ((∀ (y : ℝ), 0 ≤ V 2 y) → V 2 x⁻¹ * V 2 x ≤ 0.9056 ^ 2 * (V 0 x⁻¹ * V 0 x))
      exact ⟨a, fun h => by linarith [(b (by simpa)).2 h]⟩
  have pos (x : ℝ) : 0 < V 0 x := by
    rcases eq_or_ne x 0 with rfl | hx
    --> ⊢ 0 < V 0 0
    · exact (h1 0 le_rfl zero_le_one).1
    --> hx : x ≠ 0
    · simpa using (h2 _ (inv_ne_zero hx)).1
  obtain ⟨p1, e1⟩ := R1_VV hs le_rfl fun x => (pos x).le
  --> p1 : ∀ (x : ℝ), 0 ≤ VV n vc vs (0 + 1) x
  --> e1 : (R1 fun x => ENNReal.ofReal (VV n vc vs 0 x)) = fun x => ENNReal.ofReal (VV n vc vs (0 + 1) x)
  obtain ⟨p2, e2⟩ := R1_VV hs (by norm_num) p1
  --> p2 : ∀ (x : ℝ), 0 ≤ VV n vc vs (0 + 1 + 1) x
  --> e2 : (R1 fun x => ENNReal.ofReal (VV n vc vs (0 + 1) x)) = fun x => ENNReal.ofReal (VV n vc vs (0 + 1 + 1) x)
  rw [show (0 + 1 + 1 : ℝ) = 2 by norm_num] at p2 e2
  --> p2 : ∀ (x : ℝ), 0 ≤ VV n vc vs 2 x
  --> e2 : (R1 fun x => ENNReal.ofReal (VV n vc vs (0 + 1) x)) = fun x => ENNReal.ofReal (VV n vc vs 2 x)
  have ne (x : ℝ) := (ENNReal.ofReal_pos.2 (pos x)).ne'
  --> ne : ∀ (x : ℝ), ENNReal.ofReal (V 0 x) ≠ 0
  refine contr_of_fun (V := fun x => .ofReal (VV n vc vs 0 x)) (by unfold VV; fun_prop) ne (by simp)
    (by simp [e1]) fun x hx => ?_
  --> x : ℝ;  hx : x ≠ 0
  --> ⊢ R1 (R1 fun x => ENNReal.ofReal (VV n vc vs 0 x)) x⁻¹ / ENNReal.ofReal (VV n vc vs 0 x⁻¹) ≤ ENNReal.ofReal 0.9056 ^ 2 * (ENNReal.ofReal (VV n vc vs 0 x) / R1 (R1 fun x => ENNReal.ofReal (VV n vc vs 0 x)) x)
  rw [e1, e2, ENNReal.div_le_iff (ne _) (by simp), mul_assoc, ← ENNReal.mul_div_right_comm,
    ← mul_div_assoc, ENNReal.le_div_iff_mul_le
      (.inr (mul_ne_zero (by norm_num) (mul_ne_zero (ne _) (ne _)))) (by simp), mul_comm,
    ← ENNReal.ofReal_mul (p2 _), ← ENNReal.ofReal_mul (pos _).le, ← ENNReal.ofReal_pow (by norm_num),
    ← ENNReal.ofReal_mul (by norm_num)]
  --> ⊢ ENNReal.ofReal (VV n vc vs 2 x * VV n vc vs 2 x⁻¹) ≤ ENNReal.ofReal (0.9056 ^ 2 * (V 0 x * V 0 x⁻¹))
  exact ENNReal.ofReal_le_ofReal ((h2 x hx).2 p2)

end

end IPR

end
end

section -- IPR.Mix



/-! The iterates of `Q` forget a function of mass zero exponentially fast. -/

noncomputable section
namespace IPR
open MeasureTheory Real
open scoped ENNReal

/-- `f w ζ` is below the smoothing of a function of `L²` norm `d`. -/
structure Dom (f : ℝ → ℝ → ℝ) (d : ℝ) : Prop where
  nonneg : 0 ≤ d
  ex : ∃ F, Measurable F ∧ ∫⁻ x, F x ^ 2 ≤ ENNReal.ofReal d ^ 2 ∧
    ∀ w ζ, 0 ≤ ζ → ENNReal.ofReal |f w ζ| ≤ R1 F w

variable {E c d e m m' : ℝ} {f f₁ f₂ H G : ℝ → ℝ → ℝ} {g : ℝ → ℝ}

lemma Dom.mono (h : Dom f d) (hd : d ≤ e) : Dom f e :=
  let ⟨h0, F, h1, h2, h3⟩ := h
  ⟨h0.trans hd, F, h1, h2.trans (by gcongr), h3⟩

lemma Dom.comp (h : Dom f d) (t : ℝ → ℝ → ℝ) (ht : ∀ w ζ, 0 ≤ ζ → 0 ≤ t w ζ) :
    Dom (fun w ζ => f w (t w ζ)) d :=
  let ⟨h0, F, h1, h2, h3⟩ := h
  ⟨h0, F, h1, h2, fun w ζ hζ => h3 w _ (ht w ζ hζ)⟩

lemma Dom.add (h : Dom f₁ d) (h' : Dom f₂ e) (hf : ∀ w ζ, 0 ≤ ζ → |f w ζ| ≤ |f₁ w ζ| + |f₂ w ζ|) :
    Dom f (d + e) := by
  obtain ⟨h0, F, h1, h2, h3⟩ := h
  --> h0 : 0 ≤ d;  F : ℝ → ℝ≥0∞;  h1 : Measurable F;  h2 : ∫⁻ (x : ℝ), F x ^ 2 ≤ ENNReal.ofReal d ^ 2
  --> h3 : ∀ (w ζ : ℝ), 0 ≤ ζ → ENNReal.ofReal |f₁ w ζ| ≤ R1 F w
  obtain ⟨g0, G, g1, g2, g3⟩ := h'
  --> g0 : 0 ≤ e;  G : ℝ → ℝ≥0∞;  g1 : Measurable G;  g2 : ∫⁻ (x : ℝ), G x ^ 2 ≤ ENNReal.ofReal e ^ 2
  --> g3 : ∀ (w ζ : ℝ), 0 ≤ ζ → ENNReal.ofReal |f₂ w ζ| ≤ R1 G w
  refine ⟨add_nonneg h0 g0, fun x => F x + G x, h1.add g1, ?_, fun w ζ hζ => ?_⟩
  --> ⊢ ∫⁻ (x : ℝ), (fun x => F x + G x) x ^ 2 ≤ ENNReal.ofReal (d + e) ^ 2
  · rw [ENNReal.ofReal_add h0 g0]
    --> ⊢ ∫⁻ (x : ℝ), (fun x => F x + G x) x ^ 2 ≤ (ENNReal.ofReal d + ENNReal.ofReal e) ^ 2
    exact minkowski h1 g1 h2 g2
  --> w ζ : ℝ;  hζ : 0 ≤ ζ  ⊢ ENNReal.ofReal |f w ζ| ≤ R1 (fun x => F x + G x) w
  · grw [hf w ζ hζ, ENNReal.ofReal_add_le, h3 w ζ hζ, g3 w ζ hζ]
    --> ⊢ R1 F w + R1 G w ≤ R1 (fun x => F x + G x) w
    simp only [R1, mul_add]
    --> ⊢ (∫⁻ (x : ℝ), ENNReal.ofReal (gv 1 (w + x)) * F x) + ∫⁻ (x : ℝ), ENNReal.ofReal (gv 1 (w + x)) * G x ≤ ∫⁻ (x : ℝ), ENNReal.ofReal (gv 1 (w + x)) * F x + ENNReal.ofReal (gv 1 (w + x)) * G x
    exact le_lintegral_add _ _

lemma Dom.smul (h : Dom f₁ d) (hc : 0 ≤ c) (hf : ∀ w ζ, 0 ≤ ζ → |f w ζ| ≤ c * |f₁ w ζ|) :
    Dom f (c * d) := by
  obtain ⟨h0, F, h1, h2, h3⟩ := h
  --> h0 : 0 ≤ d;  F : ℝ → ℝ≥0∞;  h1 : Measurable F;  h2 : ∫⁻ (x : ℝ), F x ^ 2 ≤ ENNReal.ofReal d ^ 2
  --> h3 : ∀ (w ζ : ℝ), 0 ≤ ζ → ENNReal.ofReal |f₁ w ζ| ≤ R1 F w
  refine ⟨mul_nonneg hc h0, fun x => .ofReal c * F x, by fun_prop, ?_, fun w ζ hζ => ?_⟩
  --> ⊢ ∫⁻ (x : ℝ), (fun x => ENNReal.ofReal c * F x) x ^ 2 ≤ ENNReal.ofReal (c * d) ^ 2
  · simp only [ENNReal.ofReal_mul hc, mul_pow]
    --> ⊢ ∫⁻ (x : ℝ), ENNReal.ofReal c ^ 2 * F x ^ 2 ≤ ENNReal.ofReal c ^ 2 * ENNReal.ofReal d ^ 2
    grw [lintegral_const_mul _ (by fun_prop), h2]
  --> w ζ : ℝ;  hζ : 0 ≤ ζ  ⊢ ENNReal.ofReal |f w ζ| ≤ R1 (fun x => ENNReal.ofReal c * F x) w
  · grw [hf w ζ hζ, ENNReal.ofReal_mul hc, h3 w ζ hζ]
    --> ⊢ ENNReal.ofReal c * R1 F w ≤ R1 (fun x => ENNReal.ofReal c * F x) w
    simp only [R1, mul_left_comm _ (ENNReal.ofReal c)]
    --> ⊢ ENNReal.ofReal c * ∫⁻ (x : ℝ), ENNReal.ofReal (gv 1 (w + x)) * F x ≤ ∫⁻ (x : ℝ), ENNReal.ofReal c * (ENNReal.ofReal (gv 1 (w + x)) * F x)
    exact lintegral_const_mul_le _ _

lemma Dom.sup (h : Dom f d) (w ζ : ℝ) (hζ : 0 ≤ ζ) : |f w ζ| ≤ d := by
  obtain ⟨h0, F, h1, h2, h3⟩ := h
  --> h0 : 0 ≤ d;  F : ℝ → ℝ≥0∞;  h1 : Measurable F;  h2 : ∫⁻ (x : ℝ), F x ^ 2 ≤ ENNReal.ofReal d ^ 2
  --> h3 : ∀ (w ζ : ℝ), 0 ≤ ζ → ENNReal.ofReal |f w ζ| ≤ R1 F w
  rw [← ENNReal.ofReal_le_ofReal_iff h0, ← ENNReal.pow_le_pow_left_iff two_ne_zero]
  --> ⊢ ENNReal.ofReal |f w ζ| ^ 2 ≤ ENNReal.ofReal d ^ 2
  grw [h3 w ζ hζ, R1_sup h1, h2]

lemma ofReal_abs_integral_le (g : ℝ → ℝ) : ENNReal.ofReal |∫ u, g u| ≤ ∫⁻ u, ENNReal.ofReal |g u| := by
  simpa only [enorm_eq_ofReal_abs] using enorm_integral_le_lintegral_enorm (μ := volume) g

lemma lintegral_out : ∫⁻ u, ENNReal.ofReal (u⁻¹ ^ 2 * out u) = 2 := by
  have := ofReal_integral_eq_lintegral_ofReal integrable_ind (.of_forall ind_nonneg)
  --> this : ENNReal.ofReal (∫ (x : ℝ), ind x) = ∫⁻ (x : ℝ), ENNReal.ofReal (ind x)
  rw [integral_ind, lintegral_inv_subst, ENNReal.ofReal_ofNat] at this
  --> this : 2 = ∫⁻ (x : ℝ), ENNReal.ofReal (x⁻¹ ^ 2) * ENNReal.ofReal (ind x⁻¹)
  rw [this]
  --> ⊢ ∫⁻ (u : ℝ), ENNReal.ofReal (u⁻¹ ^ 2 * out u) = ∫⁻ (x : ℝ), ENNReal.ofReal (x⁻¹ ^ 2) * ENNReal.ofReal (ind x⁻¹)
  exact lintegral_congr_ae (ae_ind_inv.mono fun u h => by simp only [h.2.1, ENNReal.ofReal_mul (sq_nonneg _)])

lemma Dom.mom (h : Dom f d) (hg : ∀ u, 1 < |u| → |u * g u| ≤ |f u 0|) : |∫ u, out u * g u| ≤ 2 * d := by
  obtain ⟨h0, F, h1, h2, h3⟩ := h
  --> h0 : 0 ≤ d;  F : ℝ → ℝ≥0∞;  h1 : Measurable F;  h2 : ∫⁻ (x : ℝ), F x ^ 2 ≤ ENNReal.ofReal d ^ 2
  --> h3 : ∀ (w ζ : ℝ), 0 ≤ ζ → ENNReal.ofReal |f w ζ| ≤ R1 F w
  rw [← ENNReal.ofReal_le_ofReal_iff (by linarith), ← ENNReal.pow_le_pow_left_iff two_ne_zero]
  --> ⊢ ENNReal.ofReal |∫ (u : ℝ), out u * g u| ^ 2 ≤ ENNReal.ofReal (2 * d) ^ 2
  grw [ofReal_abs_integral_le]
  --> ⊢ (∫⁻ (u : ℝ), ENNReal.ofReal |out u * g u|) ^ 2 ≤ ENNReal.ofReal (2 * d) ^ 2
  refine (cauchy_schwarz (f := fun u => ENNReal.ofReal (u⁻¹ ^ 2 * out u)) (g := fun u => R1 F u ^ 2)
    (by fun_prop) (by fun_prop) fun u => ?_).trans ?_
  --> u : ℝ  ⊢ ENNReal.ofReal |out u * g u| ^ 2 ≤ ENNReal.ofReal (u⁻¹ ^ 2 * out u) * R1 F u ^ 2
  · simp only [out]
    --> ⊢ ENNReal.ofReal |(if 1 < |u| then 1 else 0) * g u| ^ 2 ≤ ENNReal.ofReal (u⁻¹ ^ 2 * if 1 < |u| then 1 else 0) * R1 F u ^ 2
    split_ifs with hu
    --> hu : 1 < |u|  ⊢ ENNReal.ofReal |1 * g u| ^ 2 ≤ ENNReal.ofReal (u⁻¹ ^ 2 * 1) * R1 F u ^ 2
    · have : u ≠ 0 := abs_pos.1 (by linarith)
      grw [← h3 u 0 le_rfl, ← hg u hu]
      --> ⊢ ENNReal.ofReal |1 * g u| ^ 2 ≤ ENNReal.ofReal (u⁻¹ ^ 2 * 1) * ENNReal.ofReal |u * g u| ^ 2
      simp only [← ENNReal.ofReal_pow (abs_nonneg _), sq_abs, ← ENNReal.ofReal_mul' (sq_nonneg _)]
      --> ⊢ ENNReal.ofReal ((1 * g u) ^ 2) ≤ ENNReal.ofReal (u⁻¹ ^ 2 * 1 * (u * g u) ^ 2)
      exact ENNReal.ofReal_le_ofReal (le_of_eq (by field_simp))
    --> hu : ¬1 < |u|  ⊢ ENNReal.ofReal |0 * g u| ^ 2 ≤ ENNReal.ofReal (u⁻¹ ^ 2 * 0) * R1 F u ^ 2
    · simp
  --> ⊢ (∫⁻ (x : ℝ), ENNReal.ofReal (x⁻¹ ^ 2 * out x)) * ∫⁻ (x : ℝ), R1 F x ^ 2 ≤ ENNReal.ofReal (2 * d) ^ 2
  · grw [lintegral_out, R1_L2 h1, h2, ENNReal.ofReal_mul' h0, mul_pow]
    --> ⊢ 2 * ENNReal.ofReal d ^ 2 ≤ ENNReal.ofReal 2 ^ 2 * ENNReal.ofReal d ^ 2
    gcongr
    --> ⊢ 2 ≤ ENNReal.ofReal 2 ^ 2
    norm_num

lemma gs_eq_R1 (w x E : ℝ) :
    ENNReal.ofReal (gs (w + x - E)) = R1 (fun t => .ofReal (gv 1 (t + (E - x)))) w := by
  have := integral_gv_mul_gv one_pos one_pos (w + x - E)
  --> this : ∫ (x_1 : ℝ), gv 1 (w + x - E + x_1) * gv 1 x_1 = gv (1 + 1) (w + x - E)
  rw [one_add_one_eq_two] at this
  --> this : ∫ (x_1 : ℝ), gv 1 (w + x - E + x_1) * gv 1 x_1 = gv 2 (w + x - E)
  rw [gs_eq_gv, ← this, ofReal_integral_eq_lintegral_ofReal (integrable_gv_mul_gv one_pos one_pos _)
    (.of_forall fun _ => mul_nonneg (gv_nonneg _ _) (gv_nonneg _ _)), ← lintegral_add_right_eq_self _ (E - x)]
  --> ⊢ ∫⁻ (x_1 : ℝ), ENNReal.ofReal (gv 1 (w + x - E + (x_1 + (E - x))) * gv 1 (x_1 + (E - x))) ∂volume = …
  refine lintegral_congr fun t => ?_
  --> t : ℝ
  --> ⊢ ENNReal.ofReal (gv 1 (w + x - E + (t + (E - x))) * gv 1 (t + (E - x))) = ENNReal.ofReal (gv 1 (w + t)) * … t
  rw [ENNReal.ofReal_mul (gv_nonneg _ _), show w + x - E + (t + (E - x)) = w + t by ring]

lemma lintegral_gs_eq_R1 {a : ℝ → ℝ} {D : ℝ → ℝ≥0∞} (ha : Measurable a) (hD : Measurable D) (w : ℝ) :
    ∫⁻ u, .ofReal (gs (w + a u - E)) * D u = R1 (fun t => ∫⁻ u, .ofReal (gv 1 (t + (E - a u))) * D u) w := by
  simp (disch := fun_prop) only [gs_eq_R1, R1, ← lintegral_const_mul, ← lintegral_mul_const, mul_assoc]
  --> ⊢ ∫⁻ (u : ℝ) (a_1 : ℝ), ENNReal.ofReal (gv 1 (w + a_1)) * (ENNReal.ofReal (gv 1 (a_1 + (E - a u))) * D u) = ∫⁻ (x : ℝ) (a_1 : ℝ), ENNReal.ofReal (gv 1 (w + x)) * (ENNReal.ofReal (gv 1 (x + (E - a a_1))) * D a_1)
  exact lintegral_lintegral_swap (by fun_prop)

lemma lintegral_sq_le {F : ℝ → ℝ≥0∞} {a : ℝ≥0∞} (hF : Measurable F) (h1 : ∀ x, F x ≤ a)
    (h2 : ∫⁻ x, F x = a) : ∫⁻ x, F x ^ 2 ≤ a ^ 2 := by
  simp only [sq]
  --> ⊢ ∫⁻ (x : ℝ), F x * F x ≤ a * a
  exact (lintegral_mono fun x => mul_le_mul_left (h1 x) _).trans (by rw [lintegral_const_mul _ hF, h2])

lemma dom_gs (x E : ℝ) : Dom (fun w _ => gs (w + x - E)) 1 := by
  refine ⟨zero_le_one, fun t => .ofReal (gv 1 (t + (E - x))), by fun_prop, ?_, by simp [gs_eq_R1]⟩
  --> ⊢ ∫⁻ (x_1 : ℝ), (fun t => ENNReal.ofReal (gv 1 (t + (E - x)))) x_1 ^ 2 ≤ ENNReal.ofReal 1 ^ 2
  rw [ENNReal.ofReal_one]
  --> ⊢ ∫⁻ (x_1 : ℝ), (fun t => ENNReal.ofReal (gv 1 (t + (E - x)))) x_1 ^ 2 ≤ 1 ^ 2
  exact lintegral_sq_le (by fun_prop) (fun _ => gv_one_le _) (lintegral_gv one_pos _)

lemma ofReal_T0_le (w : ℝ) :
    ENNReal.ofReal |T0 E g w| ≤ ∫⁻ u, .ofReal (gs (w + u⁻¹ - E)) * .ofReal |g u| :=
  (ofReal_abs_integral_le _).trans (by simp [ENNReal.ofReal_mul (gs_nonneg _)])

lemma dom_T0 (hg : Itg g) : Dom (fun w _ => T0 E g w) (∫ u, |g u|) := by
  have := hg.1
  --> this : Measurable g
  refine ⟨by positivity, _, ?_, ?_, fun w _ _ =>
    (ofReal_T0_le w).trans (lintegral_gs_eq_R1 measurable_inv (by fun_prop) w).le⟩
  --> ⊢ Measurable fun t => ∫⁻ (u : ℝ), ENNReal.ofReal (gv 1 (t + (E - u⁻¹))) * ENNReal.ofReal |g u|
  · fun_prop
  --> ⊢ ∫⁻ (x : ℝ), (∫⁻ (u : ℝ), ENNReal.ofReal (gv 1 (x + (E - u⁻¹))) * ENNReal.ofReal |g u|) ^ 2 ≤ ENNReal.ofReal (∫ (u : ℝ), |g u|) ^ 2
  rw [ofReal_integral_eq_lintegral_ofReal hg.2.abs (.of_forall fun _ => abs_nonneg _)]
  --> ⊢ … ≤ (∫⁻ (x : ℝ), ENNReal.ofReal |g x|) ^ 2
  refine lintegral_sq_le (by fun_prop) (fun t => lintegral_mono fun u => mul_le_of_le_one_left' (gv_one_le _)) ?_
  --> ⊢ ∫⁻ (x : ℝ) (u : ℝ), … = ∫⁻ (x : ℝ), ENNReal.ofReal |g x|
  rw [lintegral_lintegral_swap (by fun_prop)]
  --> ⊢ ∫⁻ (y : ℝ) (x : ℝ), ENNReal.ofReal (gv 1 (x + (E - y⁻¹))) * ENNReal.ofReal |g y| = ∫⁻ (x : ℝ), ENNReal.ofReal |g x|
  simp only [lintegral_mul_const' _ _ ENNReal.ofReal_ne_top, lintegral_gv one_pos, one_mul]

lemma Dom.T1 (hC : Contr) (h : Dom (fun u ζ => |u| * f u ζ) d) :
    Dom (fun w ζ => T0 E (f · ζ) w) (0.9056 * d) := by
  obtain ⟨h0, F, h1, h2, h3⟩ := h
  --> h0 : 0 ≤ d;  F : ℝ → ℝ≥0∞;  h1 : Measurable F;  h2 : ∫⁻ (x : ℝ), F x ^ 2 ≤ ENNReal.ofReal d ^ 2
  --> h3 : ∀ (w ζ : ℝ), 0 ≤ ζ → ENNReal.ofReal ||w| * f w ζ| ≤ R1 F w
  refine ⟨by positivity, fun t => R1 (UU (R1 F)) (-E - t), by fun_prop, ?_, fun w ζ hζ => ?_⟩
  --> ⊢ ∫⁻ (x : ℝ), (fun t => R1 (UU (R1 F)) (-E - t)) x ^ 2 ≤ ENNReal.ofReal (0.9056 * d) ^ 2
  · grw [lintegral_sub_left_eq_self fun t => R1 (UU (R1 F)) t ^ 2, hC F h1, h2, ENNReal.ofReal_mul' h0, mul_pow]
  --> w ζ : ℝ;  hζ : 0 ≤ ζ
  --> ⊢ ENNReal.ofReal |T0 E (fun x => f x ζ) w| ≤ R1 (fun t => R1 (UU (R1 F)) (-E - t)) w
  grw [ofReal_T0_le, lintegral_inv_subst]
  --> ⊢ ∫⁻ (x : ℝ), ENNReal.ofReal (x⁻¹ ^ 2) * (ENNReal.ofReal (gs (w + x⁻¹⁻¹ - E)) * ENNReal.ofReal |f x⁻¹ ζ|) ≤ …
  refine le_trans (lintegral_mono fun x => ?_)
    ((lintegral_gs_eq_R1 (E := E) measurable_id' (measurable_UU (measurable_R1 h1)) w).trans ?_).le
  --> x : ℝ  ⊢ … ≤ ENNReal.ofReal (gs (w + x - E)) * UU (R1 F) x
  · grw [UU, ← h3 _ ζ hζ, ← sq_abs, sq]
    --> ⊢ ENNReal.ofReal (|x⁻¹| * |x⁻¹|) * … ≤ ENNReal.ofReal (gs (w + x - E)) * (ENNReal.ofReal |x⁻¹| * ENNReal.ofReal ||x⁻¹| * f x⁻¹ ζ|)
    simp only [abs_mul, abs_abs, ENNReal.ofReal_mul (abs_nonneg _), inv_inv]
    --> ⊢ ENNReal.ofReal |x⁻¹| * ENNReal.ofReal |x⁻¹| * (ENNReal.ofReal (gs (w + x - E)) * ENNReal.ofReal |f x⁻¹ ζ|) ≤ ENNReal.ofReal (gs (w + x - E)) * (ENNReal.ofReal |x⁻¹| * (ENNReal.ofReal |x⁻¹| * ENNReal.ofReal |f x⁻¹ ζ|))
    exact le_of_eq (by ring)
  --> ⊢ R1 (fun t => ∫⁻ (u : ℝ), ENNReal.ofReal (gv 1 (t + (E - u))) * UU (R1 F) u) w = …
  · congr 1 with t
    --> t : ℝ  ⊢ ∫⁻ (u : ℝ), ENNReal.ofReal (gv 1 (t + (E - u))) * UU (R1 F) u = R1 (UU (R1 F)) (-E - t)
    refine lintegral_congr fun x => ?_
    --> x : ℝ
    --> ⊢ ENNReal.ofReal (gv 1 (t + (E - x))) * UU (R1 F) x = ENNReal.ofReal (gv 1 (-E - t + x)) * UU (R1 F) x
    rw [gv_congr 1 (y := -E - t + x) (by ring)]

/-- `(1 + ζ) * H w ζ` tends to `g w`, at the rate `1 / √ζ`. -/
def Asym (H : ℝ → ℝ → ℝ) (g : ℝ → ℝ) (d : ℝ) : Prop :=
  Dom (fun w ζ => √(1 + ζ) * ((1 + ζ) * H w ζ - g w)) d

lemma Asym.tw (h : Asym H g d) (hg : Dom (fun w _ => g w) c) :
    Dom (fun u ζ => |u| * (√(1 + ζ) * (tw H (1 + ζ) u - g u))) (d + c) := by
  have : Dom (fun w t => √t * (t * H w t - g w)) (d + c) := Dom.add h hg fun w t ht => by
    --> w t : ℝ;  ht : 0 ≤ t  ⊢ |√t * (t * H w t - g w)| ≤ |√(1 + t) * ((1 + t) * H w t - g w)| + |g w|
    have h1 : √t ≤ √(1 + t) := sqrt_le_sqrt (by linarith)
    have h2 : √t ≤ 1 + t := sqrt_le_iff.2 ⟨by linarith, by linarith [sq_nonneg t]⟩
    refine abs_le_of_eq (abs_sub_le_of (abs_mul_le_right (abs_div_le_one (sqrt_nonneg t) h1)
      (abs_mul_le_right (abs_div_le_one ht (lt_one_add t).le) le_rfl))
      (abs_mul_le_right (abs_div_le_one (sqrt_nonneg t) h2) le_rfl)) ?_ le_rfl
    --> ⊢ √t * (t * H w t - g w) = √t / √(1 + t) * (t / (1 + t) * (√(1 + t) * ((1 + t) * H w t - g w))) - √t / (1 + t) * g w
    field_simp
    --> ⊢ √t * (t * H w t - g w) * (1 + t) = √t * (t * (H w t * (1 + t) - g w) - g w)
    ring
  convert this.comp (fun u ζ => (1 + ζ) * u ^ 2) (fun _ _ _ => by positivity) using 3
  --> ⊢ |x✝¹| * (√(1 + x✝) * (IPR.tw H (1 + x✝) x✝¹ - g x✝¹)) = √((1 + x✝) * x✝¹ ^ 2) * ((1 + x✝) * x✝¹ ^ 2 * H x✝¹ ((1 + x✝) * x✝¹ ^ 2) - g x✝¹)
  rw [sqrt_mul' _ (sq_nonneg _), sqrt_sq_eq_abs, IPR.tw]
  --> ⊢ |x✝¹| * (√(1 + x✝) * …) = √(1 + x✝) * |x✝¹| * ((1 + x✝) * x✝¹ ^ 2 * H x✝¹ ((1 + x✝) * x✝¹ ^ 2) - g x✝¹)
  ring

lemma Asym.Q (hC : Contr) (h : Asym H g d) (hg : Dom (fun w _ => g w) c) (hH : Good H) (hi : Itg g) :
    Asym (Q E H) (T0 E g) (0.9056 * (d + c)) := by
  refine ((Dom.T1 (E := E) hC (h.tw hg)).smul zero_le_one fun w ζ hζ => ?_).mono (one_mul _).le
  --> w ζ : ℝ;  hζ : 0 ≤ ζ
  --> ⊢ |√(1 + ζ) * ((1 + ζ) * IPR.Q E H w ζ - T0 E g w)| ≤ 1 * |T0 E (fun x => √(1 + ζ) * (IPR.tw H (1 + ζ) x - g x)) w|
  rw [one_mul, mul_Q w hζ, T0, T0, ← integral_sub ((hH.tw (by linarith)).ker E w) (hi.ker E w),
    ← integral_const_mul, T0]
  --> ⊢ |∫ (a : ℝ), √(1 + ζ) * (gs (w + a⁻¹ - E) * IPR.tw H (1 + ζ) a - gs (w + a⁻¹ - E) * g a)| ≤ |∫ (u : ℝ), gs (w + u⁻¹ - E) * (√(1 + ζ) * (IPR.tw H (1 + ζ) u - g u))|
  simp only [← mul_sub, mul_left_comm, le_rfl]

lemma Asym.close (h : Asym H g d) (hg : Dom (fun w _ => g w) c) (hH : Good H) (hi : Itg g)
    (he : ∫ u, |g u| ≤ e) : Close H (2 * (d + c) + e) (d + c) := by
  refine ⟨hH, fun w ζ hζ => ?_, fun m Z hZ => ?_⟩
  --> w ζ : ℝ;  hζ : 0 ≤ ζ  ⊢ |H w ζ| ≤ d + c
  · have h1 : 1 ≤ 1 + ζ := by linarith
    refine abs_le_of_eq (abs_mul_le_right (abs_div_le_one zero_le_one h1) (abs_add_le_of
      (abs_mul_le_right (abs_div_le_one zero_le_one (one_le_sqrt.2 h1)) (h.sup w ζ hζ))
      (hg.sup w ζ hζ))) ?_ le_rfl
    --> ⊢ H w ζ = 1 / (1 + ζ) * (1 / √(1 + ζ) * (√(1 + ζ) * ((1 + ζ) * H w ζ - g w)) + g w)
    field_simp
    --> ⊢ H w ζ * (1 + ζ) = H w ζ * (1 + ζ) - g w + g w
    ring
  --> m : ℕ;  Z : ℝ;  hZ : 1 ≤ Z  ⊢ |Mom H (fun x => x ^ m) Z| ≤ 2 * (d + c) + e
  have hb := abs_out_le fun x hx => abs_pow_le_one' hx m
  --> hb : ∀ (u : ℝ), |out u * u⁻¹ ^ m| ≤ 1
  have h1 := ((h.tw hg).comp (fun _ _ => Z - 1) fun _ _ _ => by linarith).mom
    (g := fun u => u⁻¹ ^ m * (IPR.tw H Z u - g u)) fun u hu => by
      --> u : ℝ;  hu : 1 < |u|
      --> ⊢ |u * (u⁻¹ ^ m * (IPR.tw H Z u - g u))| ≤ ||u| * (√(1 + (Z - 1)) * (IPR.tw H (1 + (Z - 1)) u - g u))|
      simp only [abs_mul, abs_abs, add_sub_cancel]
      --> ⊢ |u| * (|u⁻¹ ^ m| * |IPR.tw H Z u - g u|) ≤ |u| * (|√Z| * |IPR.tw H Z u - g u|)
      gcongr _ * (?_ * _)
      --> ⊢ |u⁻¹ ^ m| ≤ |√Z|
      exact (abs_pow_le_one' (abs_inv_le_one hu) m).trans ((one_le_sqrt.2 hZ).trans (le_abs_self _))
  --> h1 : |∫ (u : ℝ), out u * (u⁻¹ ^ m * (IPR.tw H Z u - g u))| ≤ 2 * (d + c)
  have h2 := (abs_integral_le_of hi.2.abs fun u => abs_mul_le_right (hb u) le_rfl).trans he
  --> h2 : |∫ (x : ℝ), out x * x⁻¹ ^ m * g x| ≤ e
  refine abs_le_of_eq (abs_add_le_of h1 h2) ?_ le_rfl
  --> ⊢ Mom H (fun x => x ^ m) Z = (∫ (u : ℝ), out u * (u⁻¹ ^ m * (IPR.tw H Z u - g u))) + ∫ (x : ℝ), out x * x⁻¹ ^ m * g x
  simp only [← mul_assoc, mul_sub]
  --> ⊢ Mom H (fun x => x ^ m) Z = (∫ (u : ℝ), out u * u⁻¹ ^ m * IPR.tw H Z u - out u * u⁻¹ ^ m * g u) + ∫ (x : ℝ), out x * x⁻¹ ^ m * g x
  rw [integral_sub (hH.mom (by linarith) (continuous_pow m)) (hi.bdd (by fun_prop) hb), sub_add_cancel, Mom]

/-- `H` has mass `m`, and size `c` in the norms in which `Q` contracts. -/
structure Mix (H : ℝ → ℝ → ℝ) (m c : ℝ) : Prop where
  good : Good H
  ex : ∃ g, Itg g ∧ ∫ u, g u = m ∧ ∫ u, |g u| ≤ c ∧ Dom (fun w _ => g w) c ∧ Asym H g c

lemma Mix.mono (h : Mix H m c) (hm : m = m') (hc : c ≤ d) : Mix H m' d :=
  let ⟨h0, g, h1, h2, h3, h4, h5⟩ := h
  ⟨h0, g, h1, h2.trans hm, h3.trans hc, h4.mono hc, h5.mono hc⟩

lemma Mix.zero : Mix 0 0 0 :=
  ⟨Env.zero.good, 0, ⟨measurable_const, by simp⟩, by simp, by simp,
    ⟨le_rfl, 0, measurable_const, by simp⟩, ⟨le_rfl, 0, measurable_const, by simp⟩⟩

lemma Mix.add (h : Mix H m c) (h' : Mix G m' d) : Mix (H + G) (m + m') (c + d) := by
  obtain ⟨h0, g, h1, h2, h3, h4, h5⟩ := h
  --> h0 : Good H;  g : ℝ → ℝ;  h1 : Itg g;  h2 : ∫ (u : ℝ), g u = m;  h3 : ∫ (u : ℝ), |g u| ≤ c
  --> h4 : Dom (fun w x => g w) c;  h5 : Asym H g c
  obtain ⟨g0, k, g1, g2, g3, g4, g5⟩ := h'
  --> g0 : Good G;  k : ℝ → ℝ;  g1 : Itg k;  g2 : ∫ (u : ℝ), k u = m';  g3 : ∫ (u : ℝ), |k u| ≤ d
  --> g4 : Dom (fun w x => k w) d;  g5 : Asym G k d
  refine ⟨h0.add g0, g + k, h1.add g1, by rw [integral_add' h1.2 g1.2, h2, g2], ?_,
    h4.add g4 fun _ _ _ => abs_add_le _ _, Dom.add h5 g5 fun w ζ _ => abs_le_of_eq (abs_add_le _ _) ?_ le_rfl⟩
  --> ⊢ ∫ (u : ℝ), |(g + k) u| ≤ c + d
  · grw [← h3, ← g3, ← integral_add h1.2.abs g1.2.abs]
    --> ⊢ ∫ (u : ℝ), |(g + k) u| ≤ ∫ (a : ℝ), |g a| + |k a|
    exact integral_mono (h1.add g1).2.abs (h1.2.abs.add g1.2.abs) fun _ => abs_add_le _ _
  --> w ζ : ℝ;  x✝ : 0 ≤ ζ
  --> ⊢ √(1 + ζ) * ((1 + ζ) * (H + G) w ζ - (g + k) w) = √(1 + ζ) * ((1 + ζ) * H w ζ - g w) + √(1 + ζ) * ((1 + ζ) * G w ζ - k w)
  · simp only [Pi.add_apply]
    --> ⊢ √(1 + ζ) * ((1 + ζ) * (H w ζ + G w ζ) - (g w + k w)) = …
    ring

lemma Mix.smul (h : Mix H m c) (a : ℝ) : Mix (a • H) (a * m) (|a| * c) := by
  obtain ⟨h0, g, h1, h2, h3, h4, h5⟩ := h
  --> h0 : Good H;  g : ℝ → ℝ;  h1 : Itg g;  h2 : ∫ (u : ℝ), g u = m;  h3 : ∫ (u : ℝ), |g u| ≤ c
  --> h4 : Dom (fun w x => g w) c;  h5 : Asym H g c
  refine ⟨h0.smul a, fun u => a * g u, h1.smul a, by rw [integral_const_mul, h2], ?_,
    h4.smul (abs_nonneg a) (by simp),
    Dom.smul h5 (abs_nonneg a) fun w ζ _ => abs_le_of_eq (abs_mul _ _).le ?_ le_rfl⟩
  --> ⊢ ∫ (u : ℝ), |(fun u => a * g u) u| ≤ |a| * c
  · simp only [abs_mul, integral_const_mul]
    --> ⊢ |a| * ∫ (a : ℝ), |g a| ≤ |a| * c
    gcongr
  --> w ζ : ℝ;  x✝ : 0 ≤ ζ
  --> ⊢ √(1 + ζ) * ((1 + ζ) * (a • H) w ζ - (fun u => a * g u) w) = a * (√(1 + ζ) * ((1 + ζ) * H w ζ - g w))
  · simp only [Pi.smul_apply, smul_eq_mul]
    --> ⊢ √(1 + ζ) * ((1 + ζ) * (a * H w ζ) - a * g w) = a * (√(1 + ζ) * ((1 + ζ) * H w ζ - g w))
    ring

lemma Mix.sub (h : Mix H m c) (h' : Mix G m d) : Mix (H - G) 0 (c + d) := by
  simpa [sub_eq_add_neg] using h.add (h'.smul (-1))

lemma Mix.sum {ι : Type*} (t : Finset ι) {H : ι → ℝ → ℝ → ℝ} {m c : ι → ℝ}
    (h : ∀ i ∈ t, Mix (H i) (m i) (c i)) : Mix (∑ i ∈ t, H i) (∑ i ∈ t, m i) (∑ i ∈ t, c i) := by
  induction t using Finset.cons_induction with
  --> h : ∀ i ∈ ∅, Mix (H i) (m i) (c i)  ⊢ Mix (∑ i ∈ ∅, H i) (∑ i ∈ ∅, m i) (∑ i ∈ ∅, c i)
  | empty => exact .zero
  | cons a t _ ih =>
    --> a : ι;  h✝ : a ∉ t
    --> ih : (∀ i ∈ t, Mix (H i) (m i) (c i)) → Mix (∑ i ∈ t, H i) (∑ i ∈ t, m i) (∑ i ∈ t, c i)
    --> h : ∀ i ∈ Finset.cons a t h✝, Mix (H i) (m i) (c i)
    --> ⊢ Mix (∑ i ∈ Finset.cons a t h✝, H i) (∑ i ∈ Finset.cons a t h✝, m i) (∑ i ∈ Finset.cons a t h✝, c i)
    simp only [Finset.sum_cons, Finset.forall_mem_cons] at h ⊢
    --> h : Mix (H a) (m a) (c a) ∧ ∀ x ∈ t, Mix (H x) (m x) (c x)
    --> ⊢ Mix (H a + ∑ i ∈ t, H i) (m a + ∑ i ∈ t, m i) (c a + ∑ i ∈ t, c i)
    exact h.1.add (ih h.2)

lemma Mix.Q (h : Mix H m c) (hC : Contr) (E : ℝ) : Mix (Q E H) m (2 * c) := by
  obtain ⟨h0, g, h1, h2, h3, h4, h5⟩ := h
  --> h0 : Good H;  g : ℝ → ℝ;  h1 : Itg g;  h2 : ∫ (u : ℝ), g u = m;  h3 : ∫ (u : ℝ), |g u| ≤ c
  --> h4 : Dom (fun w x => g w) c;  h5 : Asym H g c
  have := h4.1
  --> this : 0 ≤ c
  exact ⟨h0.Q E, _, h1.T0 E, (integral_T0 h1).trans h2, (integral_abs_T0_le h1).trans (by linarith),
    (dom_T0 h1).mono (by linarith), (h5.Q hC h4 h0 h1).mono (by linarith)⟩

theorem Mix.iter (h : Mix H 0 c) (hC : Contr) (E : ℝ) (n : ℕ) :
    Close ((IPR.Q E)^[n] H) (6 * (n + 1) * 0.9056 ^ n * c) (6 * (n + 1) * 0.9056 ^ n * c) := by
  obtain ⟨h0, g, h1, h2, h3, h4, h5⟩ := h
  --> h0 : Good H;  g : ℝ → ℝ;  h1 : Itg g;  h2 : ∫ (u : ℝ), g u = 0;  h3 : ∫ (u : ℝ), |g u| ≤ c
  --> h4 : Dom (fun w x => g w) c;  h5 : Asym H g c
  have hc := h4.1
  --> hc : 0 ≤ c
  have p1 (n : ℕ) : 0 ≤ 0.9056 ^ n * c := by positivity
  have p2 (n : ℕ) : 0 ≤ n * (0.9056 ^ n * c) := by positivity
  have key : Dom (fun w _ => (T0 E)^[n] g w) (1.4 * (0.9056 ^ n * c)) ∧
      Asym ((IPR.Q E)^[n] H) ((T0 E)^[n] g) ((1 + 1.4 * n) * (0.9056 ^ n * c)) := by
    induction n with
    --> ⊢ Dom (fun w x => (T0 E)^[0] g w) (1.4 * (0.9056 ^ 0 * c)) ∧ Asym ((IPR.Q E)^[0] H) ((T0 E)^[0] g) ((1 + 1.4 * ↑0) * (0.9056 ^ 0 * c))
    | zero => exact ⟨h4.mono (by linarith), h5.mono (by simp)⟩
    | succ n ih =>
      --> ih : Dom (fun w x => (T0 E)^[n] g w) (1.4 * (0.9056 ^ n * c)) ∧ Asym ((IPR.Q E)^[n] H) ((T0 E)^[n] g) ((1 + 1.4 * ↑n) * (0.9056 ^ n * c))
      --> ⊢ Dom (fun w x => (T0 E)^[n + 1] g w) (1.4 * (0.9056 ^ (n + 1) * c)) ∧ Asym ((IPR.Q E)^[n + 1] H) ((T0 E)^[n + 1] g) ((1 + 1.4 * ↑(n + 1)) * (0.9056 ^ (n + 1) * c))
      simp only [Function.iterate_succ_apply', pow_succ, Nat.cast_succ]
      --> ⊢ Dom (fun w x => T0 E ((T0 E)^[n] g) w) (1.4 * (0.9056 ^ n * 0.9056 * c)) ∧ Asym (IPR.Q E ((IPR.Q E)^[n] H)) (T0 E ((T0 E)^[n] g)) ((1 + 1.4 * (↑n + 1)) * (0.9056 ^ n * 0.9056 * c))
      exact ⟨(dom_T0 (h1.iter E n)).mono ((doeblin h1 h2 h3 n).trans (by linarith [p1 n])),
        (ih.2.Q hC ih.1 (h0.iter E n) (h1.iter E n)).mono (by linarith)⟩
  --> key : Dom (fun w x => (T0 E)^[n] g w) (1.4 * (0.9056 ^ n * c)) ∧ Asym ((IPR.Q E)^[n] H) ((T0 E)^[n] g) ((1 + 1.4 * ↑n) * (0.9056 ^ n * c))
  exact (key.2.close key.1 (h0.iter E n) (h1.iter E n) (doeblin h1 h2 h3 n)).mono
    (by linarith [p1 n, p2 n]) (by linarith [p1 n, p2 n])

/-- The functions that everything is made of. -/
def elem (a : ℝ → ℝ) (y w ζ : ℝ) : ℝ := a w / (1 + ζ + y)

lemma env_elem {a : ℝ → ℝ} {x y : ℝ} (ha : Measurable a) (hc : 0 ≤ c) (h : ∀ w, |a w| ≤ c * gs (w + x - E))
    (hy : 0 ≤ y) : Env (elem a y) c (0.3 * c) := by
  refine ⟨by unfold elem; fun_prop, _, ⟨by fun_prop, (integrable_gs x E).const_mul c⟩,
    by simp [integral_const_mul, integral_gs], fun w => by grw [gs_le, mul_comm], fun w ζ hζ => ?_⟩
  --> w ζ : ℝ;  hζ : 0 ≤ ζ  ⊢ |(1 + ζ) * elem a y w ζ| ≤ c * gs (w + x - E)
  rw [elem, ← mul_comm_div]
  --> ⊢ |(1 + ζ) / (1 + ζ + y) * a w| ≤ c * gs (w + x - E)
  exact abs_mul_le_right (abs_div_le_one (by linarith) (by linarith)) (h w)

lemma mix_elem {a : ℝ → ℝ} {x y : ℝ} (ha : Measurable a) (hc : 0 ≤ c) (h : ∀ w, |a w| ≤ c * gs (w + x - E))
    (hy : 0 ≤ y) : Mix (elem a y) (∫ w, a w) ((1 + y) * c) := by
  have hi := (integrable_gs x E).const_mul c
  --> hi : Integrable (fun x_1 => c * gs (x_1 + x - E)) volume
  have ia := integrable_of_abs_le hi ha h
  --> ia : Integrable a volume
  have hd : Dom (fun w _ => a w) (c * 1) := (dom_gs x E).smul hc fun w _ _ => by simpa using h w
  --> hd : Dom (fun w x => a w) (c * 1)
  have := mul_nonneg hy hc
  --> this : 0 ≤ y * c
  refine ⟨(env_elem ha hc h hy).good, a, ⟨ha, ia⟩, rfl, (integral_mono ia.abs hi h).trans ?_,
    hd.mono (by linarith), (hd.smul hy fun w ζ hζ => ?_).mono (by linarith)⟩
  --> ⊢ ∫ (x_1 : ℝ), c * gs (x_1 + x - E) ≤ (1 + y) * c
  · rw [integral_const_mul, integral_gs]
    --> ⊢ c * 1 ≤ (1 + y) * c
    linarith
  --> w ζ : ℝ;  hζ : 0 ≤ ζ  ⊢ |√(1 + ζ) * ((1 + ζ) * elem a y w ζ - a w)| ≤ y * |a w|
  · have h2 : √(1 + ζ) ≤ 1 + ζ + y := sqrt_le_iff.2 ⟨by linarith, by linarith [sq_nonneg (ζ + y)]⟩
    refine abs_le_of_eq (abs_mul_le_of (a := -y) (by simp [abs_of_nonneg hy])
      (abs_mul_le_right (abs_div_le_one (sqrt_nonneg _) h2) le_rfl)) ?_ le_rfl
    --> ⊢ √(1 + ζ) * ((1 + ζ) * elem a y w ζ - a w) = -y * (√(1 + ζ) / (1 + ζ + y) * a w)
    unfold elem
    --> ⊢ √(1 + ζ) * ((1 + ζ) * (a w / (1 + ζ + y)) - a w) = -y * (√(1 + ζ) / (1 + ζ + y) * a w)
    field_simp
    --> ⊢ a w * (1 + ζ - (1 + ζ + y)) = -(a w * y)
    ring

end IPR

end
end

section -- IPR.State


/-! The state of the shooting solution `ψ` after `k` sites. -/

noncomputable section
namespace IPR
open MeasureTheory Real ProbabilityTheory
open scoped ENNReal

/-- The law of the potential on `k` sites. -/
def Pr (k : ℕ) : Measure (Fin k → ℝ) := .pi fun _ => gaussianReal 0 2

instance isProb_Pr (k : ℕ) : IsProbabilityMeasure (Pr k) := by unfold Pr; /-> ⊢ IsProbabilityMeasure (Measure.pi fun x => gaussianReal 0 2) -/ infer_instance

/-- `ψ (k - 1) / ψ k`. -/
def sx : (k : ℕ) → ℝ → (Fin k → ℝ) → ℝ
  | 0, _, _ => 0
  | k + 1, E, v => (E - sx k E (Fin.init v) - v (Fin.last k))⁻¹

/-- `∑ i < k, (ψ i / ψ k) ^ 2`. -/
def sy : (k : ℕ) → ℝ → (Fin k → ℝ) → ℝ
  | 0, _, _ => 0
  | k + 1, E, v => (1 + sy k E (Fin.init v)) * sx (k + 1) E v ^ 2

/-- `∑ i ≤ k, (ψ i / ψ k) ^ 4`. -/
def sq4 : (k : ℕ) → ℝ → (Fin k → ℝ) → ℝ
  | 0, _, _ => 1
  | k + 1, E, v => 1 + sq4 k E (Fin.init v) * sx (k + 1) E v ^ 4

lemma sy_nonneg : ∀ k E v, 0 ≤ sy k E v
  | 0, _, _ => le_rfl
  | k + 1, _, _ => mul_nonneg (add_nonneg zero_le_one (sy_nonneg k _ _)) (sq_nonneg _)

lemma sq4_nonneg : ∀ k E v, 0 ≤ sq4 k E v
  | 0, _, _ => zero_le_one
  | k + 1, _, _ => add_nonneg zero_le_one (mul_nonneg (sq4_nonneg k _ _) (by positivity))

@[fun_prop] lemma measurable_init (k : ℕ) : Measurable fun v : Fin (k + 1) → ℝ => Fin.init v := by
  unfold Fin.init; /-> ⊢ Measurable fun v i => v i.castSucc -/ fun_prop

@[fun_prop] lemma measurable_snoc (k : ℕ) :
    Measurable fun p : (Fin k → ℝ) × ℝ => (Fin.snoc p.1 p.2 : Fin (k + 1) → ℝ) :=
  Continuous.measurable (by fun_prop)

@[fun_prop] lemma measurable_sx (k : ℕ) : Measurable fun p : ℝ × (Fin k → ℝ) => sx k p.1 p.2 := by
  induction k <;> simp only [sx] <;> fun_prop

@[fun_prop] lemma measurable_sy (k : ℕ) : Measurable fun p : ℝ × (Fin k → ℝ) => sy k p.1 p.2 := by
  induction k <;> simp only [sy] <;> fun_prop

@[fun_prop] lemma measurable_sq4 (k : ℕ) : Measurable fun p : ℝ × (Fin k → ℝ) => sq4 k p.1 p.2 := by
  induction k <;> simp only [sq4] <;> fun_prop

lemma gaussianPDFReal_eq : gaussianPDFReal 0 2 = gs := by
  ext x
  --> x : ℝ  ⊢ gaussianPDFReal 0 2 x = gs x
  simp [gaussianPDFReal, gs_eq_gv, gv]

lemma snoc_preserving (k : ℕ) :
    MeasurePreserving (fun p : (Fin k → ℝ) × ℝ => (Fin.snoc p.1 p.2 : Fin (k + 1) → ℝ))
      ((Pr k).prod (gaussianReal 0 2)) (Pr (k + 1)) := by
  have := ((measurePreserving_piFinSuccAbove (fun _ => gaussianReal 0 2) (Fin.last k)).symm _).comp
    Measure.measurePreserving_swap
  --> this : MeasurePreserving (⇑(MeasurableEquiv.piFinSuccAbove (fun x => ℝ) (Fin.last k)).symm ∘ Prod.swap) ((Measure.pi fun j => gaussianReal 0 2).prod (gaussianReal 0 2)) (Measure.pi fun x => gaussianReal 0 2)
  unfold Pr
  --> ⊢ MeasurePreserving (fun p => Fin.snoc p.1 p.2) ((Measure.pi fun x => gaussianReal 0 2).prod (gaussianReal 0 2)) (Measure.pi fun x => gaussianReal 0 2)
  convert this with p
  --> p : (Fin k → ℝ) × ℝ
  --> ⊢ Fin.snoc p.1 p.2 = (⇑(MeasurableEquiv.piFinSuccAbove (fun x => ℝ) (Fin.last k)).symm ∘ Prod.swap) p
  simp [Fin.snocEquiv]

lemma lintegral_snoc {k : ℕ} {f : (Fin (k + 1) → ℝ) → ℝ≥0∞} (hf : Measurable f) :
    ∫⁻ v, f v ∂Pr (k + 1) = ∫⁻ v, (∫⁻ t, .ofReal (gs t) * f (Fin.snoc v t)) ∂Pr k := by
  rw [← (snoc_preserving k).lintegral_comp hf, lintegral_prod _ (by fun_prop)]
  --> ⊢ ∫⁻ (x : Fin k → ℝ), ∫⁻ (y : ℝ), f (Fin.snoc (x, y).1 (x, y).2) ∂gaussianReal 0 2 ∂Pr k = …
  refine lintegral_congr fun v => ?_
  --> v : Fin k → ℝ  ⊢ ∫⁻ (y : ℝ), f (Fin.snoc (v, y).1 (v, y).2) ∂gaussianReal 0 2 = …
  rw [gaussianReal_of_var_ne_zero _ two_ne_zero,
    lintegral_withDensity_eq_lintegral_mul _ (measurable_gaussianPDF _ _) (by fun_prop)]
  --> ⊢ ∫⁻ (a : ℝ), (gaussianPDF 0 2 * fun y => f (Fin.snoc (v, y).1 (v, y).2)) a ∂ℙ = …
  simp [gaussianPDF, gaussianPDFReal_eq]

lemma integral_snoc {k : ℕ} {f : (Fin (k + 1) → ℝ) → ℝ} {c : ℝ} (hf : Measurable f) (h : ∀ v, |f v| ≤ c) :
    ∫ v, f v ∂Pr (k + 1) = ∫ v, (∫ t, gs t * f (Fin.snoc v t)) ∂Pr k := by
  rw [← (snoc_preserving k).map_eq, integral_map (by fun_prop) hf.aestronglyMeasurable,
    integral_prod _ (integrable_of_bdd (by fun_prop) fun _ => h _)]
  --> ⊢ ∫ (x : Fin k → ℝ), ∫ (y : ℝ), f (Fin.snoc (x, y).1 (x, y).2) ∂gaussianReal 0 2 ∂Pr k = …
  simp [integral_gaussianReal_eq_integral_smul, gaussianPDFReal_eq]

lemma integral_step {k : ℕ} {f : ℝ → ℝ → ℝ} {E c : ℝ} (hf : Measurable fun p : ℝ × ℝ => f p.1 p.2)
    (h : ∀ x y, 0 ≤ y → |f x y| ≤ c) :
    ∫ v, f (sx (k + 1) E v) (sy (k + 1) E v) ∂Pr (k + 1) =
      ∫ v, (∫ u, gs (u + sx k E v - E) * f u⁻¹ ((1 + sy k E v) * u⁻¹ ^ 2)) ∂Pr k := by
  rw [integral_snoc (by fun_prop) fun v => h _ _ (sy_nonneg _ _ v)]
  --> ⊢ ∫ (v : Fin k → ℝ), ∫ (t : ℝ), gs t * f (sx (k + 1) E (Fin.snoc v t)) (sy (k + 1) E (Fin.snoc v t)) ∂Pr k = …
  congr 1 with v
  --> v : Fin k → ℝ
  --> ⊢ ∫ (t : ℝ), gs t * f (sx (k + 1) E (Fin.snoc v t)) (sy (k + 1) E (Fin.snoc v t)) = ∫ (u : ℝ), gs (u + sx k E v - E) * f u⁻¹ ((1 + sy k E v) * u⁻¹ ^ 2)
  rw [← integral_sub_left_eq_self _ _ (E - sx k E v)]
  --> ⊢ ∫ (x : ℝ), gs (E - sx k E v - x) * f (sx (k + 1) E (Fin.snoc v (E - sx k E v - x))) (sy (k + 1) E (Fin.snoc v (E - sx k E v - x))) ∂ℙ = …
  congr 1 with u
  --> u : ℝ
  --> ⊢ gs (E - sx k E v - u) * f (sx (k + 1) E (Fin.snoc v (E - sx k E v - u))) (sy (k + 1) E (Fin.snoc v (E - sx k E v - u))) = …
  rw [gs_congr (y := u + sx k E v - E) (by ring)]
  --> ⊢ gs (u + sx k E v - E) * … = …
  simp [sx, sy]

lemma sx_neg (k : ℕ) (E : ℝ) (v : Fin k → ℝ) : sx k (-E) (-v) = -sx k E v := by
  induction k with
  --> v : Fin 0 → ℝ  ⊢ sx 0 (-E) (-v) = -sx 0 E v
  | zero => simp [sx]
  | succ k ih =>
    --> ih : ∀ (v : Fin k → ℝ), sx k (-E) (-v) = -sx k E v;  v : Fin (k + 1) → ℝ
    --> ⊢ sx (k + 1) (-E) (-v) = -sx (k + 1) E v
    rw [sx, sx, show Fin.init (-v) = -Fin.init v from rfl, ih, neg_inv, Pi.neg_apply]
    --> ⊢ (-E - -sx k E (Fin.init v) - -v (Fin.last k))⁻¹ = (-(E - sx k E (Fin.init v) - v (Fin.last k)))⁻¹
    congr 1
    --> ⊢ -E - -sx k E (Fin.init v) - -v (Fin.last k) = -(E - sx k E (Fin.init v) - v (Fin.last k))
    ring

lemma sy_neg (k : ℕ) (E : ℝ) (v : Fin k → ℝ) : sy k (-E) (-v) = sy k E v := by
  induction k with
  --> v : Fin 0 → ℝ  ⊢ sy 0 (-E) (-v) = sy 0 E v
  | zero => rfl
  --> ih : ∀ (v : Fin k → ℝ), sy k (-E) (-v) = sy k E v;  v : Fin (k + 1) → ℝ
  --> ⊢ sy (k + 1) (-E) (-v) = sy (k + 1) E v
  | succ k ih => rw [sy, sy, show Fin.init (-v) = -Fin.init v from rfl, ih, sx_neg, neg_sq]

lemma integral_Pr_neg {k : ℕ} (f : (Fin k → ℝ) → ℝ) : ∫ v, f v ∂Pr k = ∫ v, f (-v) ∂Pr k := by
  have : (gaussianReal 0 2).IsNegInvariant := ⟨gaussianReal_map_neg.trans (by rw [neg_zero])⟩
  exact (integral_neg_eq_self f (.pi _)).symm

lemma sx_shift (k : ℕ) (E : ℝ) (v : Fin k → ℝ) : sx k E (fun i => v i + E) = sx k 0 v := by
  induction k with
  --> v : Fin 0 → ℝ  ⊢ (sx 0 E fun i => v i + E) = sx 0 0 v
  | zero => rfl
  | succ k ih =>
    --> ih : ∀ (v : Fin k → ℝ), (sx k E fun i => v i + E) = sx k 0 v;  v : Fin (k + 1) → ℝ
    --> ⊢ (sx (k + 1) E fun i => v i + E) = sx (k + 1) 0 v
    simp only [sx, Fin.init_def, ih]
    --> ⊢ ((E - sx k 0 fun i => v i.castSucc) - (v (Fin.last k) + E))⁻¹ = ((0 - sx k 0 fun i => v i.castSucc) - v (Fin.last k))⁻¹
    congr 1
    --> ⊢ (E - sx k 0 fun i => v i.castSucc) - (v (Fin.last k) + E) = (0 - sx k 0 fun i => v i.castSucc) - v (Fin.last k)
    ring

lemma sy_shift (k : ℕ) (E : ℝ) (v : Fin k → ℝ) : sy k E (fun i => v i + E) = sy k 0 v := by
  induction k with
  --> v : Fin 0 → ℝ  ⊢ (sy 0 E fun i => v i + E) = sy 0 0 v
  | zero => rfl
  --> ih : ∀ (v : Fin k → ℝ), (sy k E fun i => v i + E) = sy k 0 v;  v : Fin (k + 1) → ℝ
  --> ⊢ (sy (k + 1) E fun i => v i + E) = sy (k + 1) 0 v
  | succ k ih => simp only [sy, Fin.init_def, ih, sx_shift]

/-- The Cameron-Martin formula. -/
lemma lintegral_shift {k : ℕ} (E : ℝ) {f : (Fin k → ℝ) → ℝ≥0∞} (hf : Measurable f) :
    ∫⁻ v, f v ∂Pr k =
      ∫⁻ v, .ofReal (exp (-(∑ i, v i) * E / 2 - k * E ^ 2 / 4)) * f (fun i => v i + E) ∂Pr k := by
  induction k with
  --> f : (Fin 0 → ℝ) → ℝ≥0∞
  --> ⊢ ∫⁻ (v : Fin 0 → ℝ), f v ∂Pr 0 = ∫⁻ (v : Fin 0 → ℝ), ENNReal.ofReal (rexp ((-∑ i, v i) * E / 2 - ↑0 * E ^ 2 / 4)) * f fun i => v i + E ∂Pr 0
  | zero => exact lintegral_congr fun v => by simp [Subsingleton.elim (fun i => v i + E) v]
  | succ k ih =>
    --> ih : ∀ {f : (Fin k → ℝ) → ℝ≥0∞}, Measurable f → ∫⁻ (v : Fin k → ℝ), f v ∂Pr k = ∫⁻ (v : Fin k → ℝ), ENNReal.ofReal (rexp ((-∑ i, v i) * E / 2 - ↑k * E ^ 2 / 4)) * f fun i => v i + E ∂Pr k
    --> f : (Fin (k + 1) → ℝ) → ℝ≥0∞
    --> ⊢ ∫⁻ (v : Fin (k + 1) → ℝ), f v ∂Pr (k + 1) = ∫⁻ (v : Fin (k + 1) → ℝ), ENNReal.ofReal (rexp ((-∑ i, v i) * E / 2 - ↑(k + 1) * E ^ 2 / 4)) * f fun i => v i + E ∂Pr (k + 1)
    rw [lintegral_snoc hf, lintegral_snoc (by fun_prop), ih (by fun_prop)]
    --> ⊢ ∫⁻ (v : Fin k → ℝ), ENNReal.ofReal (rexp ((-∑ i, v i) * E / 2 - ↑k * E ^ 2 / 4)) * ∫⁻ (t : ℝ), ENNReal.ofReal (gs t) * f (Fin.snoc (fun i => v i + E) t) ∂Pr k = ∫⁻ (v : Fin k → ℝ), ∫⁻ (t : ℝ), ENNReal.ofReal (gs t) * (ENNReal.ofReal (rexp ((-∑ i, Fin.snoc v t i) * E / 2 - ↑(k + 1) * E ^ 2 / 4)) * f fun i => Fin.snoc v t i + E) ∂Pr k
    refine lintegral_congr fun v => ?_
    --> v : Fin k → ℝ
    --> ⊢ ENNReal.ofReal (rexp ((-∑ i, v i) * E / 2 - ↑k * E ^ 2 / 4)) * ∫⁻ (t : ℝ), ENNReal.ofReal (gs t) * f (Fin.snoc (fun i => v i + E) t) = ∫⁻ (t : ℝ), ENNReal.ofReal (gs t) * (ENNReal.ofReal (rexp ((-∑ i, Fin.snoc v t i) * E / 2 - ↑(k + 1) * E ^ 2 / 4)) * f fun i => Fin.snoc v t i + E)
    rw [← lintegral_const_mul' _ _ ENNReal.ofReal_ne_top, ← lintegral_add_right_eq_self _ E]
    --> ⊢ ∫⁻ (x : ℝ), … * (ENNReal.ofReal (gs (x + E)) * f (Fin.snoc (fun i => v i + E) (x + E))) ∂ℙ = …
    refine lintegral_congr fun t => ?_
    --> t : ℝ  ⊢ … * (ENNReal.ofReal (gs (t + E)) * f (Fin.snoc (fun i => v i + E) (t + E))) = …
    rw [← mul_assoc, ← mul_assoc, ← ENNReal.ofReal_mul (gs_nonneg _), ← ENNReal.ofReal_mul' (gs_nonneg _)]
    --> ⊢ ENNReal.ofReal (rexp … * gs (t + E)) * … = ENNReal.ofReal (gs t * rexp …) * f fun i => Fin.snoc v t i + E
    congr 2
    --> ⊢ … * gs (t + E) = gs t * …
    · rw [mul_comm]
      --> ⊢ gs (t + E) * … = …
      simp only [gs, mul_assoc, ← exp_add, Fin.sum_snoc, Nat.cast_succ]
      --> ⊢ c0 * rexp (-(t + E) ^ 2 / 4 + …) = c0 * rexp (-t ^ 2 / 4 + (-(∑ i, v i + t) * E / 2 - (↑k + 1) * E ^ 2 / 4))
      congr 2
      --> ⊢ -(t + E) ^ 2 / 4 + … = -t ^ 2 / 4 + …
      ring
    --> ⊢ Fin.snoc (fun i => v i + E) (t + E) = fun i => Fin.snoc v t i + E
    · exact (Fin.comp_snoc (· + E) v t).symm

end IPR

end
end

section -- IPR.Chain



/-! `II E k l` is the density at energy `E` of `∑ ψ i ^ 4`, for a site with `k` and `l` sites on its two sides. -/

noncomputable section
namespace IPR
open MeasureTheory Real
open scoped ENNReal

/-- The kernel that joins two half chains. -/
def KK (E x y : ℝ) : ℝ → ℝ → ℝ := elem (fun w => gs (w + x - E)) y

def Hn (E : ℝ) (k : ℕ) : ℝ → ℝ → ℝ := (Q E)^[k] (KK E 0 0)

def II (E : ℝ) (k l : ℕ) : ℝ := ∫ v, Hn E l (sx k E v) (sy k E v) ∂Pr k

variable {E x y w ζ Z : ℝ} {k l : ℕ} {a : ℝ → ℝ}

@[fun_prop] lemma measurable_KK :
    Measurable fun p : ℝ × ℝ × ℝ × ℝ × ℝ => KK p.1 p.2.1 p.2.2.1 p.2.2.2.1 p.2.2.2.2 := by
  unfold KK elem; /-> ⊢ Measurable fun p => (fun w => gs (w + p.2.1 - p.1)) p.2.2.2.1 / (1 + p.2.2.2.2 + p.2.2.1) -/ fun_prop

lemma KK_symm : KK E x y w ζ = KK E w ζ x y := by simp only [KK, elem, add_comm w, add_right_comm]

lemma KK_nonneg (hy : 0 ≤ y) (hζ : 0 ≤ ζ) : 0 ≤ KK E x y w ζ := div_nonneg (gs_nonneg _) (by linarith)

lemma env_KK (hy : 0 ≤ y) : Env (KK E x y) 1 (0.3 * 1) :=
  env_elem (E := E) (x := x) (by fun_prop) zero_le_one (by simp) hy

lemma mix_KK (hy : 0 ≤ y) : Mix (KK E x y) 1 (1 + y) :=
  (mix_elem (E := E) (x := x) (by fun_prop) zero_le_one (by simp) hy).mono (integral_gs x E) (mul_one _).le

lemma abs_KK_le (hy : 0 ≤ y) (hζ : 0 ≤ ζ) : |KK E x y w ζ| ≤ 1 :=
  ((env_KK hy).sup w ζ hζ).trans (by norm_num)

lemma env_Hn (E : ℝ) (k : ℕ) : Env (Hn E k) 1 (0.3 * 1) := (env_KK le_rfl).iter E k

lemma abs_Hn_le (hζ : 0 ≤ ζ) : |Hn E k w ζ| ≤ 1 := ((env_Hn E k).sup w ζ hζ).trans (by norm_num)

@[fun_prop] lemma measurable_Hn (E : ℝ) (k : ℕ) : Measurable fun p : ℝ × ℝ => Hn E k p.1 p.2 :=
  (env_Hn E k).1

lemma Hn_succ : Hn E (k + 1) = Q E (Hn E k) := Function.iterate_succ_apply' _ _ _

lemma swap_gs {s : (Fin k → ℝ) → ℝ} {f : (Fin k → ℝ) → ℝ → ℝ} (hs : Measurable s)
    (hf : Measurable fun p : (Fin k → ℝ) × ℝ => f p.1 p.2) (h : ∀ v u, |f v u| ≤ 1) :
    ∫ v, (∫ u, gs (u + s v - E) * f v u) ∂Pr k = ∫ u, ∫ v, gs (u + s v - E) * f v u ∂Pr k :=
  integral_integral_swap (integrable_slide (integrable_gs 0 E) (integrable_const 1) s (by fun_prop)
    fun v u => abs_mul_le_of (by simp) (h v u))

lemma step_nonneg (v : Fin k → ℝ) (u : ℝ) : 0 ≤ (1 + sy k E v) * u ^ 2 := by
  have := sy_nonneg k E v
  --> this : 0 ≤ sy k E v
  positivity

lemma dual_aux (ha : Measurable a) (h : ∀ x, |a x| ≤ 1) (hZ : 1 ≤ Z) :
    ∫ v, a (sx (k + 1) E v) / (Z + sy (k + 1) E v) ∂Pr (k + 1) =
      ∫ u, a u⁻¹ * (u ^ 2 * ∫ v, KK E (sx k E v) (sy k E v) u (Z * u ^ 2) ∂Pr k) := by
  have hb (x y : ℝ) (hy : 0 ≤ y) : |a x / (Z + y)| ≤ 1 := by
    rw [div_eq_mul_one_div]
    --> ⊢ |a x * (1 / (Z + y))| ≤ 1
    exact abs_mul_le_left (h x) (abs_div_le_one zero_le_one (by linarith))
  rw [integral_step (by fun_prop) hb, swap_gs (by fun_prop) (by fun_prop) fun v u => hb _ _ (step_nonneg v u⁻¹)]
  --> ⊢ ∫ (u : ℝ), ∫ (v : Fin k → ℝ), gs (u + sx k E v - E) * (a u⁻¹ / (Z + (1 + sy k E v) * u⁻¹ ^ 2)) ∂Pr k = …
  refine integral_congr_ae ((ae_ne_real 0).mono fun u hu => ?_)
  --> u : ℝ;  hu : u ≠ 0  ⊢ (fun u => …) u = (fun u => …) u
  simp only [← integral_const_mul, KK, elem]
  --> ⊢ … = ∫ (a_1 : Fin k → ℝ), a u⁻¹ * (u ^ 2 * (gs (u + sx k E a_1 - E) / (1 + Z * u ^ 2 + sy k E a_1))) ∂Pr k
  congr 1 with v
  --> v : Fin k → ℝ  ⊢ … = a u⁻¹ * (u ^ 2 * (gs (u + sx k E v - E) / (1 + Z * u ^ 2 + sy k E v)))
  have := sy_nonneg k E v
  --> this : 0 ≤ sy k E v
  field_simp
  --> ⊢ gs (u + sx k E v - E) * a (1 / u) * (1 + u ^ 2 * Z + sy k E v) = gs (u + sx k E v - E) * a (1 / u) * (u ^ 2 * Z + (1 + sy k E v))
  ring

lemma Hn_eq (hζ : 0 ≤ ζ) : Hn E k w ζ = ∫ v, KK E (sx k E v) (sy k E v) w ζ ∂Pr k := by
  induction k generalizing w ζ with
  --> ⊢ Hn E 0 w ζ = ∫ (v : Fin 0 → ℝ), KK E (sx 0 E v) (sy 0 E v) w ζ ∂Pr 0
  | zero => simp [Hn, sx, sy]
  | succ k ih =>
    --> ih : ∀ {w ζ : ℝ}, 0 ≤ ζ → Hn E k w ζ = ∫ (v : Fin k → ℝ), KK E (sx k E v) (sy k E v) w ζ ∂Pr k
    --> ⊢ Hn E (k + 1) w ζ = ∫ (v : Fin (k + 1) → ℝ), KK E (sx (k + 1) E v) (sy (k + 1) E v) w ζ ∂Pr (k + 1)
    refine .trans ?_ (dual_aux (a := fun x => gs (w + x - E)) (by fun_prop)
      (fun x => (abs_gs_le _).trans (by linarith [c0_le])) (by linarith)).symm
    --> ⊢ Hn E (k + 1) w ζ = ∫ (u : ℝ), gs (w + u⁻¹ - E) * (u ^ 2 * ∫ (v : Fin k → ℝ), KK E (sx k E v) (sy k E v) u ((1 + ζ) * u ^ 2) ∂Pr k)
    rw [Hn_succ, Q, T0, abs_of_nonneg hζ]
    --> ⊢ ∫ (u : ℝ), gs (w + u⁻¹ - E) * (u ^ 2 * Hn E k u ((1 + ζ) * u ^ 2)) = …
    congr 1 with u
    --> u : ℝ
    --> ⊢ gs (w + u⁻¹ - E) * (u ^ 2 * Hn E k u ((1 + ζ) * u ^ 2)) = gs (w + u⁻¹ - E) * (u ^ 2 * ∫ (v : Fin k → ℝ), KK E (sx k E v) (sy k E v) u ((1 + ζ) * u ^ 2) ∂Pr k)
    rw [ih (by positivity)]

lemma Hn_nonneg (hζ : 0 ≤ ζ) : 0 ≤ Hn E k w ζ := by
  rw [Hn_eq hζ]
  --> ⊢ 0 ≤ ∫ (v : Fin k → ℝ), KK E (sx k E v) (sy k E v) w ζ ∂Pr k
  exact integral_nonneg fun v => KK_nonneg (sy_nonneg _ _ _) hζ

lemma dual_mom (m : ℕ) (hZ : 1 ≤ Z) :
    ∫ v, ind (sx (k + 1) E v) * sx (k + 1) E v ^ m / (Z + sy (k + 1) E v) ∂Pr (k + 1) =
      Mom (Hn E k) (· ^ m) Z / Z := by
  rw [dual_aux (a := fun x => ind x * x ^ m) (by fun_prop)
    (fun x => abs_ind_mul' zero_le_one fun h => abs_pow_le_one' h m) hZ, Mom, ← integral_div]
  --> ⊢ ∫ (u : ℝ), ind u⁻¹ * u⁻¹ ^ m * (u ^ 2 * ∫ (v : Fin k → ℝ), KK E (sx k E v) (sy k E v) u (Z * u ^ 2) ∂Pr k) = ∫ (a : ℝ), out a * a⁻¹ ^ m * tw (Hn E k) Z a / Z
  refine integral_congr_ae (ae_ind_inv.mono fun u hu => ?_)
  --> u : ℝ;  hu : u ≠ 0 ∧ ind u⁻¹ = out u ∧ out u⁻¹ = ind u  ⊢ (fun u => …) u = (fun a => …) u
  dsimp only
  --> ⊢ … = out u * u⁻¹ ^ m * tw (Hn E k) Z u / Z
  rw [← Hn_eq (by positivity), hu.2.1, tw]
  --> ⊢ out u * u⁻¹ ^ m * (u ^ 2 * Hn E k u (Z * u ^ 2)) = out u * u⁻¹ ^ m * (Z * u ^ 2 * Hn E k u (Z * u ^ 2)) / Z
  generalize Hn E k u _ = t
  --> t : ℝ  ⊢ out u * u⁻¹ ^ m * (u ^ 2 * t) = out u * u⁻¹ ^ m * (Z * u ^ 2 * t) / Z
  field_simp

lemma II_eq : II E k l = ∫ v, ∫ v', KK E (sx l E v') (sy l E v') (sx k E v) (sy k E v) ∂Pr l ∂Pr k := by
  simp only [II, Hn_eq (sy_nonneg _ _ _)]

lemma II_symm (E : ℝ) (k l : ℕ) : II E k l = II E l k := by
  rw [II_eq, II_eq, integral_integral_swap]
  --> ⊢ ∫ (y : Fin l → ℝ), ∫ (x : Fin k → ℝ), KK E (sx l E y) (sy l E y) (sx k E x) (sy k E x) ∂Pr k ∂Pr l = ∫ (v : Fin l → ℝ), ∫ (v' : Fin k → ℝ), KK E (sx k E v') (sy k E v') (sx l E v) (sy l E v) ∂Pr k ∂Pr l
  · congr! 4
    --> x✝¹ : Fin l → ℝ;  x✝ : Fin k → ℝ
    --> ⊢ KK E (sx l E x✝¹) (sy l E x✝¹) (sx k E x✝) (sy k E x✝) = KK E (sx k E x✝) (sy k E x✝) (sx l E x✝¹) (sy l E x✝¹)
    exact KK_symm
  --> ⊢ Integrable (Function.uncurry fun v v' => KK E (sx l E v') (sy l E v') (sx k E v) (sy k E v)) ((Pr k).prod (Pr l))
  · exact integrable_of_bdd (by fun_prop) fun _ => abs_KK_le (sy_nonneg _ _ _) (sy_nonneg _ _ _)

lemma II_neg : II (-E) k l = II E k l := by
  rw [II_eq, II_eq, integral_Pr_neg]
  --> ⊢ ∫ (v : Fin k → ℝ), ∫ (v' : Fin l → ℝ), KK (-E) (sx l (-E) v') (sy l (-E) v') (sx k (-E) (-v)) (sy k (-E) (-v)) ∂Pr l ∂Pr k = ∫ (v : Fin k → ℝ), ∫ (v' : Fin l → ℝ), KK E (sx l E v') (sy l E v') (sx k E v) (sy k E v) ∂Pr l ∂Pr k
  congr 1 with v
  --> v : Fin k → ℝ
  --> ⊢ ∫ (v' : Fin l → ℝ), KK (-E) (sx l (-E) v') (sy l (-E) v') (sx k (-E) (-v)) (sy k (-E) (-v)) ∂Pr l = ∫ (v' : Fin l → ℝ), KK E (sx l E v') (sy l E v') (sx k E v) (sy k E v) ∂Pr l
  rw [integral_Pr_neg]
  --> ⊢ ∫ (v_1 : Fin l → ℝ), KK (-E) (sx l (-E) (-v_1)) (sy l (-E) (-v_1)) (sx k (-E) (-v)) (sy k (-E) (-v)) ∂Pr l = …
  simp only [sx_neg, sy_neg, KK, elem]
  --> ⊢ ∫ (v_1 : Fin l → ℝ), gs (-sx k E v + -sx l E v_1 - -E) / (1 + sy k E v + sy l E v_1) ∂Pr l = ∫ (v' : Fin l → ℝ), gs (sx k E v + sx l E v' - E) / (1 + sy k E v + sy l E v') ∂Pr l
  congr! 3
  --> x✝ : Fin l → ℝ  ⊢ gs (-sx k E v + -sx l E x✝ - -E) = gs (sx k E v + sx l E x✝ - E)
  exact gs_congr (by ring)

lemma II_nonneg (E : ℝ) (k l : ℕ) : 0 ≤ II E k l := integral_nonneg fun _ => Hn_nonneg (sy_nonneg _ _ _)

lemma abs_II_le (E : ℝ) (k l : ℕ) : |II E k l| ≤ 1 :=
  abs_integral_le_const fun _ => abs_Hn_le (sy_nonneg _ _ _)

@[fun_prop] lemma measurable_II (k l : ℕ) : Measurable fun E => II E k l := by
  simp only [II_eq]
  --> ⊢ Measurable fun E => ∫ (v : Fin k → ℝ), ∫ (v' : Fin l → ℝ), KK E (sx l E v') (sy l E v') (sx k E v) (sy k E v) ∂Pr l ∂Pr k
  fun_prop

/-! ### Splitting by the larger of two neighbouring components -/

def JJ (E : ℝ) (k l : ℕ) (a : ℝ → ℝ) : ℝ :=
  ∫ v, a (sx (k + 1) E v) * Hn E l (sx (k + 1) E v) (sy (k + 1) E v) ∂Pr (k + 1)

lemma JJ_eq (ha : Measurable a) (h : ∀ x, |a x| ≤ 1) :
    JJ E k l a = ∫ v, ∫ v', (∫ u, gs (u + sx k E v - E) *
      (a u⁻¹ * KK E (sx l E v') (sy l E v') u⁻¹ ((1 + sy k E v) * u⁻¹ ^ 2))) ∂Pr l ∂Pr k := by
  rw [JJ, integral_step (f := fun x y => a x * Hn E l x y) (by fun_prop)
    fun x y hy => abs_mul_le_right (h x) (abs_Hn_le hy)]
  --> ⊢ ∫ (v : Fin k → ℝ), ∫ (u : ℝ), gs (u + sx k E v - E) * (a u⁻¹ * Hn E l u⁻¹ ((1 + sy k E v) * u⁻¹ ^ 2)) ∂Pr k = …
  congr 1 with v
  --> v : Fin k → ℝ
  --> ⊢ ∫ (u : ℝ), gs (u + sx k E v - E) * (a u⁻¹ * Hn E l u⁻¹ ((1 + sy k E v) * u⁻¹ ^ 2)) = ∫ (v' : Fin l → ℝ), ∫ (u : ℝ), gs (u + sx k E v - E) * (a u⁻¹ * KK E (sx l E v') (sy l E v') u⁻¹ ((1 + sy k E v) * u⁻¹ ^ 2)) ∂Pr l
  rw [swap_gs measurable_const (by fun_prop) fun v' u =>
    abs_mul_le_right (h u⁻¹) (abs_KK_le (sy_nonneg _ _ v') (step_nonneg v u⁻¹))]
  --> ⊢ … = ∫ (u : ℝ), ∫ (v_1 : Fin l → ℝ), gs (u + sx k E v - E) * (a u⁻¹ * KK E (sx l E v_1) (sy l E v_1) u⁻¹ ((1 + sy k E v) * u⁻¹ ^ 2)) ∂Pr l
  simp only [integral_const_mul, Hn_eq (step_nonneg _ _)]

lemma abs_ind_pow (m : ℕ) (x : ℝ) : |ind x * x ^ m| ≤ 1 :=
  abs_ind_mul' zero_le_one fun h => abs_pow_le_one' h m

lemma abs_out (x : ℝ) : |out x| ≤ 1 := (abs_of_nonneg (out_nonneg x)).trans_le (out_le x)

lemma JJ_out : JJ E k l out = JJ E l k fun x => ind x * x ^ 4 := by
  rw [JJ_eq measurable_out abs_out, JJ_eq (by fun_prop) (abs_ind_pow 4), integral_integral_swap]
  --> ⊢ ∫ (y : Fin l → ℝ), ∫ (x : Fin k → ℝ), ∫ (u : ℝ), gs (u + sx k E x - E) * (out u⁻¹ * KK E (sx l E y) (sy l E y) u⁻¹ ((1 + sy k E x) * u⁻¹ ^ 2)) ∂Pr k ∂Pr l = ∫ (v : Fin l → ℝ), ∫ (v' : Fin k → ℝ), ∫ (u : ℝ), gs (u + sx l E v - E) * (ind u⁻¹ * u⁻¹ ^ 4 * KK E (sx k E v') (sy k E v') u⁻¹ ((1 + sy l E v) * u⁻¹ ^ 2)) ∂Pr k ∂Pr l
  · congr 1 with v'
    --> v' : Fin l → ℝ
    --> ⊢ ∫ (x : Fin k → ℝ), ∫ (u : ℝ), gs (u + sx k E x - E) * (out u⁻¹ * KK E (sx l E v') (sy l E v') u⁻¹ ((1 + sy k E x) * u⁻¹ ^ 2)) ∂Pr k = ∫ (v'_1 : Fin k → ℝ), ∫ (u : ℝ), gs (u + sx l E v' - E) * (ind u⁻¹ * u⁻¹ ^ 4 * KK E (sx k E v'_1) (sy k E v'_1) u⁻¹ ((1 + sy l E v') * u⁻¹ ^ 2)) ∂Pr k
    congr 1 with v
    --> v : Fin k → ℝ
    --> ⊢ ∫ (u : ℝ), gs (u + sx k E v - E) * (out u⁻¹ * KK E (sx l E v') (sy l E v') u⁻¹ ((1 + sy k E v) * u⁻¹ ^ 2)) = ∫ (u : ℝ), gs (u + sx l E v' - E) * (ind u⁻¹ * u⁻¹ ^ 4 * KK E (sx k E v) (sy k E v) u⁻¹ ((1 + sy l E v') * u⁻¹ ^ 2))
    rw [integral_inv_subst]
    --> ⊢ ∫ (x : ℝ), x⁻¹ ^ 2 * (gs (x⁻¹ + sx k E v - E) * (out x⁻¹⁻¹ * KK E (sx l E v') (sy l E v') x⁻¹⁻¹ ((1 + sy k E v) * x⁻¹⁻¹ ^ 2))) = …
    refine integral_congr_ae (ae_ind_inv.mono fun u ⟨h0, h1, _⟩ => ?_)
    --> u : ℝ;  x✝ : u ≠ 0 ∧ ind u⁻¹ = out u ∧ out u⁻¹ = ind u;  h0 : u ≠ 0;  h1 : ind u⁻¹ = out u
    --> right✝ : out u⁻¹ = ind u  ⊢ (fun x => …) u = (fun u => …) u
    simp only [inv_inv, h1, KK, elem]
    --> ⊢ u⁻¹ ^ 2 * (gs (u⁻¹ + sx k E v - E) * (out u * (gs (u + sx l E v' - E) / (1 + (1 + sy k E v) * u ^ 2 + sy l E v')))) = gs (u + sx l E v' - E) * (out u * u⁻¹ ^ 4 * (gs (u⁻¹ + sx k E v - E) / (1 + (1 + sy l E v') * u⁻¹ ^ 2 + sy k E v)))
    have := sy_nonneg k E v
    --> this : 0 ≤ sy k E v
    have := sy_nonneg l E v'
    --> this : 0 ≤ sy l E v'
    field_simp
    --> ⊢ gs ((1 + u * sx k E v - u * E) / u) * out u * gs (u + sx l E v' - E) * (u ^ 2 + (1 + sy l E v') + u ^ 2 * sy k E v) = gs ((1 + u * sx k E v - u * E) / u) * out u * gs (u + sx l E v' - E) * (1 + u ^ 2 * (1 + sy k E v) + sy l E v')
    ring
  --> ⊢ Integrable (Function.uncurry fun v v' => ∫ (u : ℝ), gs (u + sx k E v - E) * (out u⁻¹ * KK E (sx l E v') (sy l E v') u⁻¹ ((1 + sy k E v) * u⁻¹ ^ 2))) ((Pr k).prod (Pr l))
  · exact integrable_of_bdd (by fun_prop) fun p =>
      (abs_integral_le_of (integrable_gs (sx k E p.1) E) fun u => abs_mul_le_left (abs_gs _).le
        (abs_mul_le_right (abs_out _) (abs_KK_le (sy_nonneg _ _ _) (step_nonneg _ _)))).trans
        (integral_gs _ _).le

lemma integrable_Hn (ha : Measurable a) (h : ∀ x, |a x| ≤ 1) :
    Integrable (fun v => a (sx k E v) * Hn E l (sx k E v) (sy k E v)) (Pr k) :=
  integrable_of_bdd (by fun_prop) fun _ => abs_mul_le_right (h _) (abs_Hn_le (sy_nonneg _ _ _))

lemma II_split : II E (k + 1) l = JJ E k l (fun x => ind x * x ^ 0) + JJ E l k fun x => ind x * x ^ 4 := by
  rw [← JJ_out, JJ, JJ, ← integral_add (integrable_Hn (by fun_prop) (abs_ind_pow 0))
    (integrable_Hn measurable_out abs_out), II]
  --> ⊢ ∫ (v : Fin (k + 1) → ℝ), Hn E l (sx (k + 1) E v) (sy (k + 1) E v) ∂Pr (k + 1) = ∫ (a : Fin (k + 1) → ℝ), ind (sx (k + 1) E a) * sx (k + 1) E a ^ 0 * Hn E l (sx (k + 1) E a) (sy (k + 1) E a) + out (sx (k + 1) E a) * Hn E l (sx (k + 1) E a) (sy (k + 1) E a) ∂Pr (k + 1)
  simp [out_eq, ← add_mul]

/-! ### The sum over sites -/

lemma lintegral_Hn (hy : 0 ≤ y) : ENNReal.ofReal (Hn E (l + 1) x y) = ∫⁻ t, .ofReal (gs t) *
    .ofReal ((E - x - t)⁻¹ ^ 4 * Hn E l (E - x - t)⁻¹ ((1 + y) * (E - x - t)⁻¹ ^ 2)) := by
  rw [Hn_succ, Q_eq, abs_of_nonneg hy, T0, ← integral_div, ofReal_integral_eq_lintegral_ofReal
    ((((env_Hn E l).good.tw (by linarith)).ker E x).div_const _), lintegral_inv_subst,
    ← lintegral_sub_left_eq_self _ (E - x)]
  --> ⊢ ∫⁻ (x_1 : ℝ), ENNReal.ofReal ((E - x - x_1)⁻¹ ^ 2) * ENNReal.ofReal (gs (x + (E - x - x_1)⁻¹⁻¹ - E) * tw (Hn E l) (1 + y) (E - x - x_1)⁻¹ / (1 + y)) ∂volume = …
  · refine lintegral_congr fun t => ?_
    --> t : ℝ
    --> ⊢ ENNReal.ofReal ((E - x - t)⁻¹ ^ 2) * ENNReal.ofReal (gs (x + (E - x - t)⁻¹⁻¹ - E) * tw (Hn E l) (1 + y) (E - x - t)⁻¹ / (1 + y)) = …
    rw [← ENNReal.ofReal_mul (sq_nonneg _), ← ENNReal.ofReal_mul (gs_nonneg _), inv_inv,
      gs_congr (y := t) (by ring), tw]
    --> ⊢ ENNReal.ofReal ((E - x - t)⁻¹ ^ 2 * (gs t * ((1 + y) * (E - x - t)⁻¹ ^ 2 * …) / (1 + y))) = ENNReal.ofReal (gs t * ((E - x - t)⁻¹ ^ 4 * Hn E l (E - x - t)⁻¹ ((1 + y) * (E - x - t)⁻¹ ^ 2)))
    generalize (E - x - t)⁻¹ = u
    --> u : ℝ
    --> ⊢ ENNReal.ofReal (u ^ 2 * (gs t * ((1 + y) * u ^ 2 * Hn E l u ((1 + y) * u ^ 2)) / (1 + y))) = ENNReal.ofReal (gs t * (u ^ 4 * Hn E l u ((1 + y) * u ^ 2)))
    generalize Hn E l u _ = s
    --> s : ℝ
    --> ⊢ ENNReal.ofReal (u ^ 2 * (gs t * ((1 + y) * u ^ 2 * s) / (1 + y))) = ENNReal.ofReal (gs t * (u ^ 4 * s))
    congr 1
    --> ⊢ u ^ 2 * (gs t * ((1 + y) * u ^ 2 * s) / (1 + y)) = gs t * (u ^ 4 * s)
    field_simp
  --> ⊢ 0 ≤ᵐ[volume] fun x_1 => gs (x + x_1⁻¹ - E) * tw (Hn E l) (1 + y) x_1 / (1 + y)
  · refine .of_forall fun u => div_nonneg (mul_nonneg (gs_nonneg _) ?_) (by linarith)
    --> u : ℝ  ⊢ 0 ≤ tw (Hn E l) (1 + y) u
    exact mul_nonneg (by positivity) (Hn_nonneg (by positivity))

lemma lintegral_sq4 (n : ℕ) : ∫⁻ v, .ofReal (sq4 n E v) * .ofReal (Hn E l (sx n E v) (sy n E v)) ∂Pr n =
    ∑ k ∈ Finset.range (n + 1), .ofReal (II E k (l + n - k)) := by
  have e (k l : ℕ) : ENNReal.ofReal (II E k l) = ∫⁻ v, .ofReal (Hn E l (sx k E v) (sy k E v)) ∂Pr k :=
    ofReal_integral_eq_lintegral_ofReal (integrable_of_bdd (by fun_prop) fun _ => abs_Hn_le (sy_nonneg _ _ _))
      (.of_forall fun _ => Hn_nonneg (sy_nonneg _ _ _))
  induction n generalizing l with
  --> ⊢ ∫⁻ (v : Fin 0 → ℝ), ENNReal.ofReal (sq4 0 E v) * ENNReal.ofReal (Hn E l (sx 0 E v) (sy 0 E v)) ∂Pr 0 = ∑ k ∈ Finset.range (0 + 1), ENNReal.ofReal (II E k (l + 0 - k))
  | zero => simp [sq4, e]
  | succ n ih =>
    --> ih : ∀ {l : ℕ}, ∫⁻ (v : Fin n → ℝ), ENNReal.ofReal (sq4 n E v) * ENNReal.ofReal (Hn E l (sx n E v) (sy n E v)) ∂Pr n = ∑ k ∈ Finset.range (n + 1), ENNReal.ofReal (II E k (l + n - k))
    --> ⊢ ∫⁻ (v : Fin (n + 1) → ℝ), ENNReal.ofReal (sq4 (n + 1) E v) * ENNReal.ofReal (Hn E l (sx (n + 1) E v) (sy (n + 1) E v)) ∂Pr (n + 1) = ∑ k ∈ Finset.range (n + 1 + 1), ENNReal.ofReal (II E k (l + (n + 1) - k))
    have (v : Fin (n + 1) → ℝ) : ENNReal.ofReal (sq4 (n + 1) E v) =
        .ofReal (sq4 n E (Fin.init v)) * .ofReal (sx (n + 1) E v ^ 4) + 1 := by
      have := sq4_nonneg n E (Fin.init v)
      --> this : 0 ≤ sq4 n E (Fin.init v)
      rw [sq4, ENNReal.ofReal_add zero_le_one (by positivity), ENNReal.ofReal_mul this, ENNReal.ofReal_one, add_comm]
    simp only [this, add_mul, one_mul]
    --> ⊢ ∫⁻ (v : Fin (n + 1) → ℝ), ENNReal.ofReal (sq4 n E (Fin.init v)) * ENNReal.ofReal (sx (n + 1) E v ^ 4) * … + ENNReal.ofReal (Hn E l (sx (n + 1) E v) (sy (n + 1) E v)) ∂Pr (n + 1) = …
    rw [lintegral_add_right _ (by fun_prop), Finset.sum_range_succ, Nat.add_sub_cancel, e,
      show l + (n + 1) = l + 1 + n by omega, ← ih, lintegral_snoc (by fun_prop)]
    congr 2 with v
    --> v : Fin n → ℝ
    --> ⊢ ∫⁻ (t : ℝ), ENNReal.ofReal (gs t) * (ENNReal.ofReal (sq4 n E (Fin.init (Fin.snoc v t))) * ENNReal.ofReal (sx (n + 1) E (Fin.snoc v t) ^ 4) * ENNReal.ofReal (Hn E l (sx (n + 1) E (Fin.snoc v t)) (sy (n + 1) E (Fin.snoc v t)))) = ENNReal.ofReal (sq4 n E v) * ENNReal.ofReal (Hn E (l + 1) (sx n E v) (sy n E v))
    rw [lintegral_Hn (sy_nonneg _ _ _), ← lintegral_const_mul' _ _ ENNReal.ofReal_ne_top]
    --> ⊢ … = ∫⁻ (a : ℝ), ENNReal.ofReal (sq4 n E v) * (ENNReal.ofReal (gs a) * ENNReal.ofReal ((E - sx n E v - a)⁻¹ ^ 4 * Hn E l (E - sx n E v - a)⁻¹ ((1 + sy n E v) * (E - sx n E v - a)⁻¹ ^ 2)))
    refine lintegral_congr fun t => ?_
    --> t : ℝ
    --> ⊢ … = ENNReal.ofReal (sq4 n E v) * (ENNReal.ofReal (gs t) * ENNReal.ofReal ((E - sx n E v - t)⁻¹ ^ 4 * Hn E l (E - sx n E v - t)⁻¹ ((1 + sy n E v) * (E - sx n E v - t)⁻¹ ^ 2)))
    simp only [sx, sy, Fin.init_snoc, Fin.snoc_last]
    --> ⊢ ENNReal.ofReal (gs t) * (ENNReal.ofReal (sq4 n E v) * ENNReal.ofReal ((E - sx n E v - t)⁻¹ ^ 4) * ENNReal.ofReal (Hn E l (E - sx n E v - t)⁻¹ …)) = ENNReal.ofReal (sq4 n E v) * (ENNReal.ofReal (gs t) * ENNReal.ofReal ((E - sx n E v - t)⁻¹ ^ 4 * Hn E l (E - sx n E v - t)⁻¹ ((1 + sy n E v) * (E - sx n E v - t)⁻¹ ^ 2)))
    rw [ENNReal.ofReal_mul (by positivity)]
    --> ⊢ … = ENNReal.ofReal (sq4 n E v) * (ENNReal.ofReal (gs t) * (ENNReal.ofReal ((E - sx n E v - t)⁻¹ ^ 4) * ENNReal.ofReal (Hn E l (E - sx n E v - t)⁻¹ …)))
    ring

/-- The sum over the sites of a chain of length `n + 1`. -/
def SS (n : ℕ) (E : ℝ) : ℝ := ∑ k ∈ Finset.range (n + 1), II E k (n - k)

lemma ofReal_SS (n : ℕ) : ENNReal.ofReal (SS n E) =
    ∫⁻ v, .ofReal (sq4 n E v * (gs (sx n E v - E) / (1 + sy n E v))) ∂Pr n := by
  rw [SS, ENNReal.ofReal_sum_of_nonneg fun _ _ => II_nonneg _ _ _]
  --> ⊢ ∑ i ∈ Finset.range (n + 1), ENNReal.ofReal (II E i (n - i)) = …
  simpa [Hn, KK, elem, ENNReal.ofReal_mul (sq4_nonneg _ _ _)] using (lintegral_sq4 (E := E) (l := 0) n).symm

/-! ### Convergence -/

lemma Hn_sub_le (hC : Contr) {n : ℕ} (h : n ≤ l) (hζ : 0 ≤ ζ) :
    |Hn E l w ζ - Hn E n w ζ| ≤ 200 * (n + 11) * 0.9056 ^ n - 200 * (l + 11) * 0.9056 ^ l := by
  induction l, h using Nat.le_induction with
  --> ⊢ |Hn E n w ζ - Hn E n w ζ| ≤ 200 * (↑n + 11) * 0.9056 ^ n - 200 * (↑n + 11) * 0.9056 ^ n
  | base => simp
  | succ l _ ih =>
    --> ih : |Hn E l w ζ - Hn E n w ζ| ≤ 200 * (↑n + 11) * 0.9056 ^ n - 200 * (↑l + 11) * 0.9056 ^ l
    --> ⊢ |Hn E (l + 1) w ζ - Hn E n w ζ| ≤ 200 * (↑n + 11) * 0.9056 ^ n - 200 * (↑(l + 1) + 11) * 0.9056 ^ (l + 1)
    have m := mix_KK (E := E) (x := 0) le_rfl
    --> m : Mix (KK E 0 0) 1 (1 + 0)
    have h := (((m.Q hC E).sub m).iter hC E l).sup w ζ hζ
    --> h : |(Q E)^[l] (Q E (KK E 0 0) - KK E 0 0) w ζ| ≤ 6 * (↑l + 1) * 0.9056 ^ l * (2 * (1 + 0) + (1 + 0))
    rw [Q_iter_sub (m.1.Q E) m.1] at h
    --> h : |((Q E)^[l] (Q E (KK E 0 0)) - (Q E)^[l] (KK E 0 0)) w ζ| ≤ …
    refine (abs_sub_trans h ih).trans ?_
    --> ⊢ 6 * (↑l + 1) * 0.9056 ^ l * (2 * (1 + 0) + (1 + 0)) + (200 * (↑n + 11) * 0.9056 ^ n - 200 * (↑l + 11) * 0.9056 ^ l) ≤ …
    rw [pow_succ, Nat.cast_succ]
    --> ⊢ … ≤ 200 * (↑n + 11) * 0.9056 ^ n - 200 * (↑l + 1 + 11) * (0.9056 ^ l * 0.9056)
    linarith [show (0 : ℝ) ≤ 0.9056 ^ l by positivity, show (0 : ℝ) ≤ l * 0.9056 ^ l by positivity]

lemma II_sub_le (hC : Contr) {n : ℕ} (hk : n ≤ k) (hl : n ≤ l) :
    |II E k l - II E n n| ≤ 400 * (n + 11) * 0.9056 ^ n := by
  have i (k l : ℕ) : Integrable (fun v => Hn E l (sx k E v) (sy k E v)) (Pr k) :=
    integrable_of_bdd (by fun_prop) fun _ => abs_Hn_le (sy_nonneg _ _ _)
  have h (k : ℕ) {l : ℕ} (hl : n ≤ l) : |II E k l - II E n k| ≤ 200 * (n + 11) * 0.9056 ^ n := by
    rw [II_symm E n, II, II, ← integral_sub (i _ _) (i _ _)]
    --> ⊢ |∫ (a : Fin k → ℝ), Hn E l (sx k E a) (sy k E a) - Hn E n (sx k E a) (sy k E a) ∂Pr k| ≤ 200 * (↑n + 11) * 0.9056 ^ n
    exact abs_integral_le_const fun _ =>
      (Hn_sub_le hC hl (sy_nonneg _ _ _)).trans (sub_le_self _ (by positivity))
  exact (abs_sub_trans (h k hl) (h n hk)).trans (by linarith)

end IPR

end
end

section -- IPR.Taylor


/-! Cauchy's estimates, and the Taylor expansion of `gs`. -/

noncomputable section
namespace IPR
open Real Finset Metric

def tay (F : ℂ → ℂ) (c : ℂ) (k : ℕ) : ℝ := (iteratedDeriv k F c).re / k.factorial

section
variable {F : ℂ → ℂ} {c : ℂ} {R M x : ℝ}

lemma abs_tay_le (hR : 0 < R) (hF : ∀ z ∈ closedBall c R, DifferentiableAt ℂ F z ∧ ‖F z‖ ≤ M) (k : ℕ) :
    |tay F c k| ≤ M / R ^ k := by
  have hd : DifferentiableOn ℂ F (closedBall c R) := fun z hz => (hF z hz).1.differentiableWithinAt
  grw [tay, abs_div, Complex.abs_re_le_norm, Complex.norm_iteratedDeriv_le_of_forall_mem_sphere_norm_le k hR
    (hd.diffContOnCl_ball subset_rfl) fun z hz => (hF z (sphere_subset_closedBall hz)).2, Nat.abs_cast]
  --> ⊢ ↑k.factorial * M / R ^ k / ↑k.factorial ≤ M / R ^ k
  exact le_of_eq (by field_simp)

lemma taylor_rem (hR : 2 ≤ R) (hF : ∀ z ∈ closedBall c R, DifferentiableAt ℂ F z ∧ ‖F z‖ ≤ M)
    (hx : |x| ≤ 1) (N : ℕ) : |(F (c + x)).re - ∑ k ∈ range N, x ^ k * tay F c k| ≤ 2 * (M / R ^ N) := by
  have R0 : 0 < R := by linarith
  have M0 : 0 ≤ M := (norm_nonneg _).trans (hF c (mem_closedBall_self R0.le)).2
  have h : HasSum (fun k => x ^ k * tay F c k) (F (c + x)).re := by
    refine (Complex.hasSum_re (Complex.hasSum_taylorSeries_on_ball
      (fun z hz => (hF z (ball_subset_closedBall hz)).1.differentiableWithinAt)
      (by simpa using hx.trans_lt (by linarith)))).congr_fun fun k => ?_
    --> k : ℕ  ⊢ x ^ k * tay F c k = ((↑k.factorial)⁻¹ • (c + ↑x - c) ^ k • iteratedDeriv k F c).re
    rw [add_sub_cancel_left, smul_eq_mul, smul_eq_mul, inv_mul_eq_div, Complex.div_natCast_re,
      ← Complex.ofReal_pow, Complex.re_ofReal_mul, tay, mul_div_assoc]
  have hi : R⁻¹ ≤ 2⁻¹ := by gcongr
  rw [abs_sub_comm]
  --> ⊢ |∑ k ∈ range N, x ^ k * tay F c k - (F (c + ↑x)).re| ≤ 2 * (M / R ^ N)
  refine (norm_sub_le_of_geometric_bound_of_hasSum (r := R⁻¹) (C := M) (by linarith) (fun k => ?_) h N).trans ?_
  --> k : ℕ  ⊢ ‖x ^ k * tay F c k‖ ≤ M * R⁻¹ ^ k
  · rw [inv_pow]
    --> ⊢ ‖x ^ k * tay F c k‖ ≤ M * (R ^ k)⁻¹
    exact abs_mul_le_right (abs_pow_le_one' hx k) (abs_tay_le R0 hF k)
  --> ⊢ M * R⁻¹ ^ N / (1 - R⁻¹) ≤ 2 * (M / R ^ N)
  · grw [← show 2⁻¹ ≤ 1 - R⁻¹ by linarith]
    --> ⊢ M * R⁻¹ ^ N / 2⁻¹ ≤ 2 * (M / R ^ N)
    exact le_of_eq (by ring)

end

def gsC (z : ℂ) : ℂ := c0 * Complex.exp (-(z ^ 2) / 4)

lemma gsC_ofReal (x : ℝ) : gsC x = gs x := by simp [gsC, gs]

lemma contDiff_gsC : ContDiff ℂ ⊤ gsC := by unfold gsC; /-> ⊢ ContDiff ℂ ⊤ fun z => ↑c0 * Complex.exp (-z ^ 2 / 4) -/ fun_prop

@[fun_prop] lemma differentiable_gsC : Differentiable ℂ gsC := by unfold gsC; /-> ⊢ Differentiable ℂ fun z => ↑c0 * Complex.exp (-z ^ 2 / 4) -/ fun_prop

lemma gsC_ball (w R : ℝ) (z : ℂ) (hz : z ∈ closedBall (w : ℂ) R) :
    DifferentiableAt ℂ gsC z ∧ ‖gsC z‖ ≤ exp (R ^ 2 / 4) * env w := by
  have h := pow_le_pow_left₀ (norm_nonneg _) (mem_closedBall_iff_norm.1 hz) 2
  --> h : ‖z - ↑w‖ ^ 2 ≤ R ^ 2
  simp only [Complex.sq_norm, Complex.normSq_apply, Complex.sub_re, Complex.sub_im, Complex.ofReal_re,
    Complex.ofReal_im] at h
  --> h : (z.re - w) * (z.re - w) + (z.im - 0) * (z.im - 0) ≤ R ^ 2
  have := c0_pos.le
  --> this : 0 ≤ c0
  rw [gsC, env, mul_left_comm, ← exp_add, norm_mul, Complex.norm_of_nonneg this, Complex.norm_exp,
    Complex.div_ofNat_re, Complex.neg_re, sq z, Complex.mul_re]
  --> ⊢ DifferentiableAt ℂ gsC z ∧ c0 * rexp (-(z.re * z.re - z.im * z.im) / 4) ≤ c0 * rexp (R ^ 2 / 4 + -w ^ 2 / 8)
  refine ⟨by fun_prop, ?_⟩
  --> ⊢ c0 * rexp (-(z.re * z.re - z.im * z.im) / 4) ≤ c0 * rexp (R ^ 2 / 4 + -w ^ 2 / 8)
  gcongr
  --> ⊢ -(z.re * z.re - z.im * z.im) / 4 ≤ R ^ 2 / 4 + -w ^ 2 / 8
  linarith [sq_nonneg (2 * z.re - w)]

/-- The Taylor coefficients of `gs`. -/
def gsd (m : ℕ) (x : ℝ) : ℝ := tay gsC x m

lemma gsd_zero (x : ℝ) : gsd 0 x = gs x := by simp [gsd, tay, gsC_ofReal]

@[fun_prop] lemma measurable_gsd (m : ℕ) : Measurable (gsd m) := by
  have := contDiff_gsC.continuous_iteratedDeriv m le_top
  --> this : Continuous (iteratedDeriv m gsC)
  unfold gsd tay
  --> ⊢ Measurable fun x => (iteratedDeriv m gsC ↑x).re / ↑m.factorial
  fun_prop

lemma iteratedDeriv_gsC (m : ℕ) :
    iteratedDeriv (m + 1) gsC = fun z => -(z * iteratedDeriv m gsC z + m * iteratedDeriv (m - 1) gsC z) / 2 := by
  have d (m : ℕ) (z : ℂ) : HasDerivAt (iteratedDeriv m gsC) (iteratedDeriv (m + 1) gsC z) z := by
    rw [iteratedDeriv_succ]
    --> ⊢ HasDerivAt (iteratedDeriv m gsC) (deriv (iteratedDeriv m gsC) z) z
    exact (contDiff_gsC.differentiable_iteratedDeriv m (by simp) z).hasDerivAt
  induction m with
  | zero =>
    --> ⊢ iteratedDeriv (0 + 1) gsC = fun z => -(z * iteratedDeriv 0 gsC z + ↑0 * iteratedDeriv (0 - 1) gsC z) / 2
    ext z
    --> z : ℂ
    --> ⊢ iteratedDeriv (0 + 1) gsC z = -(z * iteratedDeriv 0 gsC z + ↑0 * iteratedDeriv (0 - 1) gsC z) / 2
    rw [iteratedDeriv_one]
    --> ⊢ deriv gsC z = -(z * iteratedDeriv 0 gsC z + ↑0 * iteratedDeriv (0 - 1) gsC z) / 2
    refine ((((hasDerivAt_pow 2 z).fun_neg.div_const 4).cexp).const_mul (c0 : ℂ)).deriv.trans ?_
    --> ⊢ ↑c0 * (Complex.exp (-z ^ 2 / 4) * (-(↑2 * z ^ (2 - 1)) / 4)) = …
    simp only [iteratedDeriv_zero, gsC]
    --> ⊢ … = -(z * (↑c0 * Complex.exp (-z ^ 2 / 4)) + ↑0 * iteratedDeriv (0 - 1) gsC z) / 2
    push_cast
    --> ⊢ ↑c0 * (Complex.exp (-z ^ 2 / 4) * (-(2 * z ^ 1) / 4)) = -(… + 0 * iteratedDeriv 0 gsC z) / 2
    ring
  | succ m ih =>
    --> ih : iteratedDeriv (m + 1) gsC = fun z => -(z * iteratedDeriv m gsC z + ↑m * iteratedDeriv (m - 1) gsC z) / 2
    --> ⊢ iteratedDeriv (m + 1 + 1) gsC = fun z => -(z * iteratedDeriv (m + 1) gsC z + ↑(m + 1) * iteratedDeriv (m + 1 - 1) gsC z) / 2
    ext z
    --> z : ℂ  ⊢ iteratedDeriv (m + 1 + 1) gsC z = …
    conv_lhs => rw [iteratedDeriv_succ, ih]
    --> ⊢ deriv (fun z => -(z * iteratedDeriv m gsC z + ↑m * iteratedDeriv (m - 1) gsC z) / 2) z = …
    rw [((((hasDerivAt_id' z).fun_mul (d m z)).fun_add ((d (m - 1) z).const_mul (m : ℂ))).fun_neg.div_const 2).deriv]
    --> ⊢ -(1 * iteratedDeriv m gsC z + z * iteratedDeriv (m + 1) gsC z + ↑m * iteratedDeriv (m - 1 + 1) gsC z) / 2 = …
    rcases m with _ | m <;> push_cast <;> ring

lemma gsd_succ (m : ℕ) (x : ℝ) :
    gsd (m + 1) x = -(x * gsd m x + if m = 0 then 0 else gsd (m - 1) x) / (2 * (m + 1)) := by
  rw [gsd, tay, iteratedDeriv_gsC]
  --> ⊢ ((fun z => -(z * iteratedDeriv m gsC z + ↑m * iteratedDeriv (m - 1) gsC z) / 2) ↑x).re / ↑(m + 1).factorial = …
  rcases m with _ | m
  --> ⊢ ((fun z => -(z * iteratedDeriv 0 gsC z + ↑0 * iteratedDeriv (0 - 1) gsC z) / 2) ↑x).re / ↑(0 + 1).factorial = -(x * gsd 0 x + if 0 = 0 then 0 else gsd (0 - 1) x) / (2 * (↑0 + 1))
  · simp [gsd, tay]
  --> ⊢ ((fun z => -(z * iteratedDeriv (m + 1) gsC z + ↑(m + 1) * iteratedDeriv (m + 1 - 1) gsC z) / 2) ↑x).re / ↑(m + 1 + 1).factorial = -(x * gsd (m + 1) x + if m + 1 = 0 then 0 else gsd (m + 1 - 1) x) / (2 * (↑(m + 1) + 1))
  · simp [gsd, tay, Nat.factorial_succ]
    --> ⊢ (-((↑m + 1) * (iteratedDeriv m gsC ↑x).re) + -(x * (iteratedDeriv (m + 1) gsC ↑x).re)) / 2 / ((↑m + 1 + 1) * ((↑m + 1) * ↑m.factorial)) = (-((iteratedDeriv m gsC ↑x).re / ↑m.factorial) + -(x * ((iteratedDeriv (m + 1) gsC ↑x).re / ((↑m + 1) * ↑m.factorial)))) / (2 * (↑m + 1 + 1))
    field_simp

def cm (m : ℕ) : ℝ := exp (√(2 * m + 0.1) ^ 2 / 4) / √(2 * m + 0.1) ^ m

lemma cm_nonneg (m : ℕ) : 0 ≤ cm m := by unfold cm; /-> ⊢ 0 ≤ rexp (√(2 * ↑m + 0.1) ^ 2 / 4) / √(2 * ↑m + 0.1) ^ m -/ positivity

lemma abs_gsd_le (m : ℕ) (w : ℝ) : |gsd m w| ≤ cm m * env w :=
  (abs_tay_le (by positivity) (gsC_ball w √(2 * m + 0.1)) m).trans (mul_div_right_comm _ _ _).le

lemma gs_taylor {N : ℕ} (hN : 2 ≤ N) (w E : ℝ) {x : ℝ} (hx : |x| ≤ 1) :
    |gs (x + w - E) - ∑ m ∈ range N, x ^ m * gsd m (w - E)| ≤ 2 * cm N * env (w - E) := by
  have : (2 : ℝ) ≤ N := by exact_mod_cast hN
  refine abs_le_of_eq (taylor_rem (le_sqrt_of_sq_le (by linarith)) (gsC_ball (w - E) √(2 * N + 0.1)) hx N) ?_
    (by rw [mul_div_right_comm, mul_assoc, cm])
  --> ⊢ … = (gsC (↑(w - E) + ↑x)).re - ∑ k ∈ range N, x ^ k * tay gsC (↑(w - E)) k
  rw [← Complex.ofReal_add, gsC_ofReal, add_comm _ x, add_sub_assoc]
  --> ⊢ gs (x + (w - E)) - … = (↑(gs (x + (w - E)))).re - …
  rfl

end IPR

end
end

section -- IPR.Trial



/-! An approximate fixed point of `Q`: particles for `|x| ≤ 1`, and a polynomial density of `1 / x` beyond. -/

noncomputable section
namespace IPR
open Real Finset MeasureTheory

structure Trial where
  (NX NB NR : ℕ)
  (x y : ℕ → ℝ)
  (A B : ℕ → ℕ → ℝ)

def EB (n : ℕ) (y : ℝ) : ℝ → ℝ → ℝ := elem (fun w => ind w * w ^ n) y

lemma ind_le_gs (n : ℕ) (w : ℝ) : |ind w * w ^ n| ≤ 5 * gs (w + 0 - 0) := by
  rw [add_zero, sub_zero]
  --> ⊢ |ind w * w ^ n| ≤ 5 * gs w
  refine abs_ind_mul' (by linarith [gs_pos w]) fun h => (abs_pow_le_one' h n).trans ?_
  --> h : |w| ≤ 1  ⊢ 1 ≤ 5 * gs w
  have h1 : √(4 * π) ≤ 3.6 := sqrt_le_iff.2 ⟨by norm_num, by linarith [pi_lt_d2]⟩
  have h2 : 0.75 ≤ exp (-(w ^ 2) / 4) := by
    linarith [add_one_le_exp (-(w ^ 2) / 4), (sq_le_one_iff_abs_le_one w).2 h]
  grw [gs, c0, h1, ← h2]
  --> ⊢ 1 ≤ 5 * (1 / 3.6 * 0.75)
  norm_num

lemma env_EB (n : ℕ) {y : ℝ} (hy : 0 ≤ y) : Env (EB n y) 5 (0.3 * 5) :=
  env_elem (by fun_prop) (by norm_num) (ind_le_gs n) hy

lemma mix_EB (n : ℕ) {y : ℝ} (hy : 0 ≤ y) : Mix (EB n y) ((1 - sg 1 ^ (n + 1)) / (n + 1)) ((1 + y) * 5) :=
  (mix_elem (by fun_prop) (by norm_num) (ind_le_gs n) hy).mono (by simp [integral_ind_mul, sg]) le_rfl

namespace Trial
variable (T : Trial) (E : ℝ)

structure Ok : Prop where
  x : ∀ j ∈ range T.NX, |T.x j| ≤ 1
  y : ∀ k ∈ range T.NR, 0 ≤ T.y k

def sumA (f : ℝ → ℝ → ℝ) : ℝ := ∑ j ∈ range T.NX, ∑ k ∈ range T.NR, T.A j k * f (T.x j) (T.y k)
def sumB (f : ℕ → ℝ → ℝ) : ℝ := ∑ n ∈ range T.NB, ∑ k ∈ range T.NR, T.B n k * f n (T.y k)
def nA0 : ℝ := ∑ j ∈ range T.NX, ∑ k ∈ range T.NR, |T.A j k|
def nAz : ℝ := ∑ j ∈ range T.NX, ∑ k ∈ range T.NR, |T.A j k| * (1 + T.y k)
def nBn (n : ℕ) : ℝ := ∑ k ∈ range T.NR, |T.B n k|
def nB3 : ℝ := ∑ n ∈ range T.NB, T.nBn n * 3 ^ n
def nBz : ℝ := ∑ n ∈ range T.NB, ∑ k ∈ range T.NR, |T.B n k| * (1 + T.y k)

def mass : ℝ := ∑ j ∈ range T.NX, ∑ k ∈ range T.NR, T.A j k + T.sumB fun n _ => (1 - sg 1 ^ (n + 1)) / (n + 1)

def val : ℝ := ∑ n ∈ range T.NB, ∑ l ∈ range T.NR, (∑ k ∈ range T.NR, T.B n k * (1 / (1 + T.y k + T.y l))) *
  ∑ j ∈ range T.NX, T.A j l * (T.x j ^ n + T.x j ^ (n + 4))

def HA : ℝ → ℝ → ℝ := ∑ j ∈ range T.NX, ∑ k ∈ range T.NR, T.A j k • KK E (T.x j) (T.y k)
def HB : ℝ → ℝ → ℝ := ∑ n ∈ range T.NB, ∑ k ∈ range T.NR, T.B n k • EB n (T.y k)
def H : ℝ → ℝ → ℝ := T.HA E + Q E T.HB

/-- The next step has the moments of the particles. -/
def CondA (m : ℕ) (e : ℝ) : Prop :=
  ∀ Z, 1 ≤ Z → |Mom (T.H E) (· ^ m) Z - T.sumA fun x y => x ^ m * (Z / (Z + y))| ≤ e

/-- The next step has the polynomial density. -/
def CondB (e : ℝ) : Prop := ∀ w ζ, 0 ≤ ζ → |w| ≤ 1 → |(1 + ζ) * (T.H E w ζ - T.HB w ζ)| ≤ e

variable {T E} {e eB c s : ℝ} {eA : ℕ → ℝ}

lemma Ok.sumA_sub (ok : T.Ok) {f g : ℝ → ℝ → ℝ} (h : ∀ x y, |x| ≤ 1 → 0 ≤ y → |f x y - g x y| ≤ e) :
    |T.sumA f - T.sumA g| ≤ T.nA0 * e := by
  simp only [nA0, sum_mul]
  --> ⊢ |T.sumA f - T.sumA g| ≤ ∑ x ∈ range T.NX, ∑ i ∈ range T.NR, |T.A x i| * e
  exact abs_sum_sub_le fun j hj => abs_sum_sub_le fun k hk => abs_mul_sub_le _ (h _ _ (ok.x j hj) (ok.y k hk))

lemma Ok.sumB_sub' (ok : T.Ok) {f g : ℕ → ℝ → ℝ} (h : ∀ n ∈ range T.NB, ∀ y, 0 ≤ y → |f n y - g n y| ≤ eA n) :
    |T.sumB f - T.sumB g| ≤ ∑ n ∈ range T.NB, T.nBn n * eA n := by
  simp only [nBn, sum_mul]
  --> ⊢ |T.sumB f - T.sumB g| ≤ ∑ n ∈ range T.NB, ∑ i ∈ range T.NR, |T.B n i| * eA n
  exact abs_sum_sub_le fun n hn => abs_sum_sub_le fun k hk => abs_mul_sub_le _ (h n hn _ (ok.y k hk))

lemma Ok.sumB_sub (ok : T.Ok) {f g : ℕ → ℝ → ℝ} (h : ∀ n y, 0 ≤ y → |f n y - g n y| ≤ 3 ^ n * e) :
    |T.sumB f - T.sumB g| ≤ T.nB3 * e := by
  simp only [nB3, sum_mul, mul_assoc]
  --> ⊢ |T.sumB f - T.sumB g| ≤ ∑ x ∈ range T.NB, T.nBn x * (3 ^ x * e)
  exact ok.sumB_sub' fun n _ => h n

lemma sumA_sum (t : Finset ℕ) (f : ℕ → ℝ → ℝ → ℝ) :
    ∑ m ∈ t, T.sumA (f m) = T.sumA fun x y => ∑ m ∈ t, f m x y := by
  simp only [sumA, mul_sum]
  --> ⊢ ∑ m ∈ t, ∑ j ∈ range T.NX, ∑ k ∈ range T.NR, T.A j k * f m (T.x j) (T.y k) = ∑ x ∈ range T.NX, ∑ x_1 ∈ range T.NR, ∑ i ∈ t, T.A x x_1 * f i (T.x x) (T.y x_1)
  exact sum_comm_cycle.symm

lemma sumB_sum (t : Finset ℕ) (f : ℕ → ℕ → ℝ → ℝ) :
    ∑ m ∈ t, T.sumB (f m) = T.sumB fun x y => ∑ m ∈ t, f m x y := by
  simp only [sumB, mul_sum]
  --> ⊢ ∑ m ∈ t, ∑ n ∈ range T.NB, ∑ k ∈ range T.NR, T.B n k * f m n (T.y k) = ∑ x ∈ range T.NB, ∑ x_1 ∈ range T.NR, ∑ i ∈ t, T.B x x_1 * f i x (T.y x_1)
  exact sum_comm_cycle.symm

lemma mul_sumA (a : ℝ) (f : ℝ → ℝ → ℝ) : a * T.sumA f = T.sumA fun x y => a * f x y := by
  simp only [sumA, mul_sum, mul_left_comm a]

lemma mul_sumB (a : ℝ) (f : ℕ → ℝ → ℝ) : a * T.sumB f = T.sumB fun x y => a * f x y := by
  simp only [sumB, mul_sum, mul_left_comm a]

lemma Ok.env_HA (ok : T.Ok) (E : ℝ) : ∃ s, Env (T.HA E) T.nA0 s :=
  ⟨_, .sum _ fun _ _ => .sum _ fun k hk => ((env_KK (ok.y k hk)).smul _).mono (mul_one _).le le_rfl⟩

lemma Ok.env_HB (ok : T.Ok) : ∃ s, Env T.HB (T.nB3 * 5) s := by
  simp only [nB3, nBn, sum_mul]
  --> ⊢ ∃ s, Env T.HB (∑ x ∈ range T.NB, ∑ i ∈ range T.NR, |T.B x i| * 3 ^ x * 5) s
  refine ⟨_, .sum _ fun n _ => .sum _ fun k hk => ((env_EB n (ok.y k hk)).smul _).mono ?_ le_rfl⟩
  --> n : ℕ;  x✝ : n ∈ range T.NB;  k : ℕ;  hk : k ∈ range T.NR  ⊢ |T.B n k| * 5 ≤ |T.B n k| * 3 ^ n * 5
  grw [← one_le_pow₀ (a := (3 : ℝ)) (n := n) (by norm_num), mul_one]

lemma Ok.mix (ok : T.Ok) (hC : Contr) (E : ℝ) : Mix (T.H E) T.mass (T.nAz + 2 * (T.nBz * 5)) := by
  simp only [nBz, sum_mul, mul_assoc]
  --> ⊢ Mix (T.H E) T.mass (T.nAz + 2 * ∑ x ∈ range T.NB, ∑ x_1 ∈ range T.NR, |T.B x x_1| * ((1 + T.y x_1) * 5))
  exact .add (.sum _ fun _ _ => .sum _ fun k hk => ((mix_KK (ok.y k hk)).smul _).mono (mul_one _) le_rfl)
    (.Q (.sum _ fun n _ => .sum _ fun k hk => (mix_EB n (ok.y k hk)).smul _) hC E)

lemma HA_apply (w ζ : ℝ) : (1 + ζ) * T.HA E w ζ = T.sumA fun x y => gs (w + x - E) * ((1 + ζ) / (1 + ζ + y)) := by
  simp only [mul_div_left_comm _ (1 + ζ), ← mul_sumA, HA, Finset.sum_apply]
  --> ⊢ (1 + ζ) * ∑ x ∈ range T.NX, ∑ c ∈ range T.NR, (T.A x c • KK E (T.x x) (T.y c)) w ζ = (1 + ζ) * T.sumA fun x y => gs (w + x - E) / (1 + ζ + y)
  rfl

lemma HB_apply (w ζ : ℝ) : T.HB w ζ = ind w * T.sumB fun n y => w ^ n / (1 + ζ + y) := by
  simp only [mul_sumB, ← mul_div_assoc, HB, Finset.sum_apply]
  --> ⊢ ∑ x ∈ range T.NB, ∑ c ∈ range T.NR, (T.B x c • EB x (T.y c)) w ζ = T.sumB fun x y => ind w * w ^ x / (1 + ζ + y)
  rfl

theorem Ok.residual (ok : T.Ok) {N : ℕ} (hN : 2 ≤ N) (hA : ∀ m < N, T.CondA E m (eA m)) (hB : T.CondB E eB)
    (he : e = 2 * eB + 1.5 * (∑ m ∈ range N, cm m * eA m + 2 * cm N * (2 * T.nA0 + 5 * T.nB3))) :
    Env (Q E (T.H E) - T.H E) e (0.3 * e) := by
  obtain ⟨_, a⟩ := ok.env_HA E
  --> a : Env (T.HA E) T.nA0 w✝
  obtain ⟨_, b⟩ := ok.env_HB
  --> a : Env (T.HA E) T.nA0 w✝¹;  b : Env T.HB (T.nB3 * 5) w✝
  have h : Env (T.H E) _ _ := a.add (b.Q E)
  --> h : Env (T.H E) (T.nA0 + T.nB3 * 5) (w✝¹ + 0.3 * (T.nB3 * 5))
  set c := ∑ m ∈ range N, cm m * eA m + 2 * cm N * (2 * T.nA0 + 5 * T.nB3)
  have partA (w ζ : ℝ) (hζ : 0 ≤ ζ) :
      |Mom (T.H E) (fun x => gs (x + w - E)) (1 + ζ) - (1 + ζ) * T.HA E w ζ| ≤ env (w - E) * c := by
    have Z0 : 0 ≤ 1 + ζ := by positivity
    have h1 := h.mom Z0 fun x hx => gs_taylor hN w E hx
    --> h1 : |Mom (T.H E) (fun x => gs (x + w - E) - ∑ m ∈ range N, x ^ m * gsd m (w - E)) (1 + ζ)| ≤ 2 * cm N * env (w - E) * (T.nA0 + T.nB3 * 5)
    have h2 := abs_sum_le_of fun m hm => abs_mul_le_of (abs_gsd_le m (w - E))
      (hA m (mem_range.1 hm) (1 + ζ) (le_add_of_nonneg_right hζ))
    --> h2 : |∑ i ∈ range N, gsd i (w - E) * (Mom (T.H E) (fun x => x ^ i) (1 + ζ) - T.sumA fun x y => x ^ i * ((1 + ζ) / (1 + ζ + y)))| ≤ ∑ i ∈ range N, cm i * env (w - E) * eA i
    have h3 := ok.sumA_sub fun x y hx hy => sub_mul (α := ℝ) _ _ _ ▸
      abs_mul_le_left (gs_taylor hN w E hx) (abs_div_le_one Z0 (le_add_of_nonneg_right hy))
    --> h3 : |(T.sumA fun x y => gs (x + w - E) * ((1 + ζ) / (1 + ζ + y))) - T.sumA fun x y => (∑ m ∈ range N, x ^ m * gsd m (w - E)) * ((1 + ζ) / (1 + ζ + y))| ≤ T.nA0 * (2 * cm N * env (w - E))
    have e1 : Mom (T.H E) (fun x => gs (x + w - E) - ∑ m ∈ range N, x ^ m * gsd m (w - E)) (1 + ζ) =
        Mom (T.H E) (fun x => gs (x + w - E)) (1 + ζ) - ∑ m ∈ range N, gsd m (w - E) * Mom (T.H E) (· ^ m) (1 + ζ) := by
      have i (m) (_ : m ∈ range N) := (h.good.mom Z0 (continuous_pow m)).const_mul (gsd m (w - E))
      --> i : ∀ m ∈ range N, Integrable (fun x => gsd m (w - E) * (out x * x⁻¹ ^ m * tw (T.H E) (1 + ζ) x)) volume
      simp only [Mom, ← integral_const_mul]
      --> ⊢ ∫ (u : ℝ), out u * (gs (u⁻¹ + w - E) - ∑ m ∈ range N, u⁻¹ ^ m * gsd m (w - E)) * tw (T.H E) (1 + ζ) u = (∫ (u : ℝ), out u * gs (u⁻¹ + w - E) * tw (T.H E) (1 + ζ) u) - ∑ m ∈ range N, ∫ (a : ℝ), gsd m (w - E) * (out a * a⁻¹ ^ m * tw (T.H E) (1 + ζ) a)
      rw [← integral_finsetSum _ i, ← integral_sub (h.good.mom Z0 (f := fun x => gs (x + w - E)) (by fun_prop))
        (integrable_finsetSum _ i)]
      --> ⊢ … = ∫ (a : ℝ), out a * gs (a⁻¹ + w - E) * tw (T.H E) (1 + ζ) a - ∑ i ∈ range N, gsd i (w - E) * (out a * a⁻¹ ^ i * tw (T.H E) (1 + ζ) a)
      simp only [mul_sub, sub_mul, mul_sum, sum_mul]
      --> ⊢ ∫ (u : ℝ), out u * gs (u⁻¹ + w - E) * tw (T.H E) (1 + ζ) u - ∑ i ∈ range N, out u * (u⁻¹ ^ i * gsd i (w - E)) * tw (T.H E) (1 + ζ) u = …
      congr! 4
      --> a✝ : x✝ ∈ range N
      --> ⊢ out x✝¹ * (x✝¹⁻¹ ^ x✝ * gsd x✝ (w - E)) * tw (T.H E) (1 + ζ) x✝¹ = gsd x✝ (w - E) * (out x✝¹ * x✝¹⁻¹ ^ x✝ * tw (T.H E) (1 + ζ) x✝¹)
      ring
    refine abs_le_of_eq (abs_add_le_of h2 (abs_sub_le_of h1 h3)) ?_ (le_of_eq ?_)
    --> ⊢ … = ∑ i ∈ range N, gsd i (w - E) * (Mom (T.H E) (fun x => x ^ i) (1 + ζ) - T.sumA fun x y => x ^ i * ((1 + ζ) / (1 + ζ + y))) + (Mom (T.H E) (fun x => gs (x + w - E) - ∑ m ∈ range N, x ^ m * gsd m (w - E)) (1 + ζ) - ((T.sumA fun x y => gs (x + w - E) * ((1 + ζ) / (1 + ζ + y))) - T.sumA fun x y => (∑ m ∈ range N, x ^ m * gsd m (w - E)) * ((1 + ζ) / (1 + ζ + y))))
    · rw [e1]
      --> ⊢ … = … + (Mom (T.H E) (fun x => gs (x + w - E)) (1 + ζ) - ∑ m ∈ range N, gsd m (w - E) * Mom (T.H E) (fun x => x ^ m) (1 + ζ) - …)
      simp only [HA_apply, mul_sub, sum_sub_distrib, mul_sumA, sumA_sum, sum_mul, add_comm w,
        mul_comm (_ ^ _) (gsd _ _), mul_assoc]
      ring
    --> ⊢ ∑ i ∈ range N, cm i * env (w - E) * eA i + (2 * cm N * env (w - E) * (T.nA0 + T.nB3 * 5) + T.nA0 * (2 * cm N * env (w - E))) = env (w - E) * c
    · simp only [mul_right_comm (cm _), ← sum_mul, c]
      --> ⊢ (∑ i ∈ range N, cm i * eA i) * env (w - E) + … = env (w - E) * (∑ m ∈ range N, cm m * eA m + 2 * cm N * (2 * T.nA0 + 5 * T.nB3))
      ring
  have iB : Itg fun u => ind u * eB := ⟨by fun_prop, integrable_ind.mul_const _⟩
  have partB (w ζ : ℝ) (hζ : 0 ≤ ζ) : |(1 + ζ) * Q E (T.H E) w ζ - (1 + ζ) * Q E T.HB w ζ -
      Mom (T.H E) (fun x => gs (x + w - E)) (1 + ζ)| ≤ T0 E (fun u => ind u * eB) w := by
    have Z0 : 0 ≤ 1 + ζ := by positivity
    refine abs_le_of_eq (abs_T0_le iB (abs_tw_le (H := fun w ζ => ind w * (T.H E w ζ - T.HB w ζ))
      (fun w ζ hζ => by rw [mul_left_comm]; exact abs_ind_mul (hB w ζ hζ)) Z0) w) ?_ le_rfl
    --> ⊢ … = T0 E (tw (fun w ζ => ind w * (T.H E w ζ - T.HB w ζ)) (1 + ζ)) w
    have i1 := (h.good.tw Z0).ker E w
    --> i1 : Integrable (fun u => gs (w + u⁻¹ - E) * tw (T.H E) (1 + ζ) u) volume
    have i2 := (b.good.tw Z0).ker E w
    --> i2 : Integrable (fun u => gs (w + u⁻¹ - E) * tw T.HB (1 + ζ) u) volume
    rw [mul_Q w hζ, mul_Q w hζ, T0, T0, T0, Mom, ← integral_sub i1 i2,
      ← integral_sub (by exact i1.sub i2) (h.good.mom Z0 (f := fun x => gs (x + w - E)) (by fun_prop))]
    --> ⊢ ∫ (a : ℝ), gs (w + a⁻¹ - E) * tw (T.H E) (1 + ζ) a - gs (w + a⁻¹ - E) * tw T.HB (1 + ζ) a - out a * gs (a⁻¹ + w - E) * tw (T.H E) (1 + ζ) a = ∫ (u : ℝ), gs (w + u⁻¹ - E) * tw … (1 + ζ) u
    congr 1 with u
    --> u : ℝ
    --> ⊢ gs (w + u⁻¹ - E) * tw (T.H E) (1 + ζ) u - gs (w + u⁻¹ - E) * tw T.HB (1 + ζ) u - out u * gs (u⁻¹ + w - E) * tw (T.H E) (1 + ζ) u = …
    simp only [tw, HB_apply, out_eq, ind, add_comm w]
    split_ifs <;> ring
  have c0 : 0 ≤ c := nonneg_of_mul_nonneg_right ((abs_nonneg _).trans (partA 0 0 le_rfl))
    ((gs_pos _).trans_le (gs_le_env _))
  have b0 := (abs_nonneg _).trans (hB 0 0 le_rfl (by simp))
  --> b0 : 0 ≤ eB
  have iA : Itg fun w => env (w - E) * c := ⟨by fun_prop, (integrable_env E).mul_const _⟩
  refine ⟨((h.Q E).sub h).1, _, (iB.T0 E).add iA, ?_, fun w => ?_, fun w ζ hζ =>
    abs_le_of_eq (abs_sub_trans (partB w ζ hζ) (partA w ζ hζ)) ?_ le_rfl⟩
  --> ⊢ ∫ (w : ℝ), ((T0 E fun u => ind u * eB) + fun w => env (w - E) * c) w ≤ e
  · grw [integral_add' (iB.T0 E).2 iA.2, integral_T0 iB, integral_mul_const, integral_mul_const, integral_ind,
      integral_env, show √2 ≤ 1.5 from sqrt_le_iff.2 (by norm_num), he]
  --> w : ℝ  ⊢ ((T0 E fun u => ind u * eB) + fun w => env (w - E) * c) w ≤ 0.3 * e
  · grw [Pi.add_apply, env_le, T0_le iB fun u => mul_nonneg (ind_nonneg u) b0, integral_mul_const, integral_ind, c0_le]
    --> ⊢ 0.283 * (2 * eB) + 0.3 * c ≤ 0.3 * e
    linarith only [he, b0, c0]
  --> w ζ : ℝ;  hζ : 0 ≤ ζ
  --> ⊢ (1 + ζ) * (Q E (T.H E) - T.H E) w ζ = (1 + ζ) * Q E (T.H E) w ζ - (1 + ζ) * Q E T.HB w ζ - (1 + ζ) * T.HA E w ζ
  · simp only [Pi.sub_apply, H, Pi.add_apply]
    --> ⊢ (1 + ζ) * (Q E (T.HA E + Q E T.HB) w ζ - (T.HA E w ζ + Q E T.HB w ζ)) = (1 + ζ) * Q E (T.HA E + Q E T.HB) w ζ - (1 + ζ) * Q E T.HB w ζ - (1 + ζ) * T.HA E w ζ
    ring

lemma Ok.close (ok : T.Ok) (hC : Contr) (h : Env (Q E (T.H E) - T.H E) e (0.3 * e)) {n k : ℕ} (h1 : n ≤ k)
    (h2 : k ≤ n + 1) (hc : c = (n + 1) * e + |1 - T.mass|)
    (hs : s = 6 * (n + 2) * 0.9056 ^ n * (|T.mass| + T.nAz + 10 * T.nBz)) :
    Close (Hn E k - T.H E) (c + s) (0.3 * c + s) := by
  have m1 := (mix_KK (E := E) (x := 0) le_rfl).smul T.mass
  --> m1 : Mix (T.mass • KK E 0 0) (T.mass * 1) (|T.mass| * (1 + 0))
  have m2 := ok.mix hC E
  --> m2 : Mix (T.H E) T.mass (T.nAz + 2 * (T.nBz * 5))
  rw [mul_one] at m1
  --> m1 : Mix (T.mass • KK E 0 0) T.mass (|T.mass| * (1 + 0))
  have m3 := (m1.sub m2).mono (d := |T.mass| + T.nAz + 10 * T.nBz) rfl (by linarith only)
  --> m3 : Mix (T.mass • KK E 0 0 - T.H E) 0 (|T.mass| + T.nAz + 10 * T.nBz)
  have key := ((h.drift m2.1 k).add ((env_Hn E k).smul (1 - T.mass))).close.add (m3.iter hC E k)
  --> key : Close ((Q E)^[k] (T.H E) - T.H E + (1 - T.mass) • Hn E k + (Q E)^[k] (T.mass • KK E 0 0 - T.H E)) (↑k * e + |1 - T.mass| * 1 + 6 * (↑k + 1) * 0.9056 ^ k * (|T.mass| + T.nAz + 10 * T.nBz)) (↑k * (0.3 * e) + |1 - T.mass| * (0.3 * 1) + 6 * (↑k + 1) * 0.9056 ^ k * (|T.mass| + T.nAz + 10 * T.nBz))
  have e0 : 0 ≤ e := by linarith only [(abs_nonneg _).trans (h.sup 0 0 le_rfl)]
  have h3 : (k : ℝ) ≤ n + 1 := by exact_mod_cast h2
  have h4 := mul_le_mul_of_nonneg_right h3 e0
  --> h4 : ↑k * e ≤ (↑n + 1) * e
  obtain ⟨-, -, -, -, -, ⟨h0, -⟩, -⟩ := m3
  --> h0 : 0 ≤ |T.mass| + T.nAz + 10 * T.nBz
  have h5 : 6 * (k + 1) * 0.9056 ^ k * (|T.mass| + T.nAz + 10 * T.nBz) ≤ s := by
    grw [hs, h3, pow_le_pow_of_le_one (by norm_num) (by norm_num) h1, add_assoc, one_add_one_eq_two]
  rw [Q_iter_sub m1.1 m2.1, Q_iter_smul, ← Hn, sub_smul, one_smul,
    show ∀ a b c d : ℝ → ℝ → ℝ, a - b + (c - d) + (d - a) = c - b from fun _ _ _ _ => by abel] at key
  --> key : Close (Hn E k - T.H E) … …
  exact key.mono (by linarith only [hc, h4, h5]) (by linarith only [hc, h4, h5])

lemma Ok.pairing (ok : T.Ok) {k l : ℕ} (hk : Close (Hn E k - T.H E) c s) (hl : Close (Hn E l - T.H E) c s)
    (a : ℕ) (hA : ∀ n < T.NB, T.CondA E (n + a) (eA (n + a))) (hB : T.CondB E eB) :
    |JJ E k l (fun x => ind x * x ^ a) - T.sumB fun n t => T.sumA fun x y => x ^ (n + a) / (1 + t + y)| ≤
      s + eB + ∑ n ∈ range T.NB, T.nBn n * (c + eA (n + a)) := by
  let f (n : ℕ) (t : ℝ) (v : Fin (k + 1) → ℝ) := ind (sx _ E v) * sx _ E v ^ (n + a) / (1 + t + sy _ E v)
  refine abs_sub_trans (b := T.sumB fun n t => ∫ v, f n t v ∂Pr _) ?_ (ok.sumB_sub' fun n hn t ht => ?_)
  --> ⊢ |(JJ E k l fun x => ind x * x ^ a) - T.sumB fun n t => ∫ (v : Fin (k + 1) → ℝ), f n t v ∂Pr (k + 1)| ≤ s + eB
  · have i1 (n j) (hj : j ∈ range T.NR) : Integrable (fun v => T.B n j * f n (T.y j) v) (Pr _) := by
      refine .const_mul (integrable_of_bdd (c := 1) (by fun_prop) fun v => ?_) _
      --> v : Fin (k + 1) → ℝ  ⊢ |f n (T.y j) v| ≤ 1
      exact abs_le_of_eq (abs_mul_le_left (abs_ind_pow _ _) (abs_div_le_one (b := 1 + T.y j + sy _ E v) zero_le_one
        (by linarith only [ok.y j hj, sy_nonneg _ E v]))) (div_eq_mul_one_div _ _) le_rfl
    --> i1 : ∀ (n j : ℕ), j ∈ range T.NR → Integrable (fun v => T.B n j * f n (T.y j) v) (Pr (k + 1))
    have i2 (n) (_ : n ∈ range T.NB) := integrable_finsetSum _ (i1 n)
    --> i2 : ∀ n ∈ range T.NB, Integrable (fun a => ∑ i ∈ range T.NR, T.B n i * f n (T.y i) a) (Pr (k + 1))
    simp only [sumB, ← integral_const_mul, ← integral_finsetSum _ (i1 _)]
    --> ⊢ |(JJ E k l fun x => ind x * x ^ a) - ∑ x ∈ range T.NB, ∫ (a : Fin (k + 1) → ℝ), ∑ i ∈ range T.NR, T.B x i * f x (T.y i) a ∂Pr (k + 1)| ≤ s + eB
    rw [← integral_finsetSum _ i2, JJ,
      ← integral_sub (integrable_Hn (by fun_prop) (abs_ind_pow a)) (integrable_finsetSum _ i2)]
    --> ⊢ |∫ (a_1 : Fin (k + 1) → ℝ), ind (sx (k + 1) E a_1) * sx (k + 1) E a_1 ^ a * Hn E l (sx (k + 1) E a_1) (sy (k + 1) E a_1) - ∑ i ∈ range T.NB, ∑ i_1 ∈ range T.NR, T.B i i_1 * f i (T.y i_1) a_1 ∂Pr (k + 1)| ≤ s + eB
    refine abs_integral_le_const fun v => ?_
    --> v : Fin (k + 1) → ℝ
    --> ⊢ |ind (sx (k + 1) E v) * sx (k + 1) E v ^ a * Hn E l (sx (k + 1) E v) (sy (k + 1) E v) - ∑ i ∈ range T.NB, ∑ i_1 ∈ range T.NR, T.B i i_1 * f i (T.y i_1) v| ≤ s + eB
    have hy := sy_nonneg _ E v
    --> hy : 0 ≤ sy (k + 1) E v
    have h1 := hl.sup (sx _ E v) _ hy
    --> h1 : |(Hn E l - T.H E) (sx (k + 1) E v) (sy (k + 1) E v)| ≤ s
    have h0 := add_nonneg ((abs_nonneg _).trans h1) ((abs_nonneg _).trans (hB 0 0 le_rfl (by simp)))
    --> h0 : 0 ≤ s + eB
    refine abs_le_of_eq (abs_ind_mul' h0 fun hx => abs_mul_le_right (abs_pow_le_one' hx a) (abs_add_le_of h1
      (abs_mul_le_right (abs_div_le_one zero_le_one (le_add_of_nonneg_right hy)) (hB (sx _ E v) _ hy hx)))) ?_ le_rfl
    --> ⊢ … = ind (sx (k + 1) E v) * (sx (k + 1) E v ^ a * ((Hn E l - T.H E) (sx (k + 1) E v) (sy (k + 1) E v) + 1 / (1 + sy (k + 1) E v) * ((1 + sy (k + 1) E v) * (T.H E (sx (k + 1) E v) (sy (k + 1) E v) - T.HB (sx (k + 1) E v) (sy (k + 1) E v)))))
    rw [one_div, inv_mul_cancel_left₀ (by positivity), Pi.sub_apply, Pi.sub_apply, sub_add_sub_cancel, ← mul_assoc,
      mul_sub, HB_apply, mul_sumB, mul_sumB, sumB]
    --> ⊢ … = ind (sx (k + 1) E v) * sx (k + 1) E v ^ a * Hn E l (sx (k + 1) E v) (sy (k + 1) E v) - ∑ n ∈ range T.NB, ∑ k_1 ∈ range T.NR, T.B n k_1 * (ind (sx (k + 1) E v) * sx (k + 1) E v ^ a * (ind (sx (k + 1) E v) * (sx (k + 1) E v ^ n / (1 + sy (k + 1) E v + T.y k_1))))
    congr! 4
    --> a✝¹ : x✝¹ ∈ range T.NB;  a✝ : x✝ ∈ range T.NR
    --> ⊢ f x✝¹ (T.y x✝) v = … * (ind (sx (k + 1) E v) * (sx (k + 1) E v ^ x✝¹ / (1 + sy (k + 1) E v + T.y x✝)))
    simp only [f, ind]
    --> ⊢ (if |sx (k + 1) E v| ≤ 1 then 1 else 0) * sx (k + 1) E v ^ (x✝¹ + a) / (1 + T.y x✝ + sy (k + 1) E v) = (if |sx (k + 1) E v| ≤ 1 then 1 else 0) * sx (k + 1) E v ^ a * ((if |sx (k + 1) E v| ≤ 1 then 1 else 0) * …)
    split_ifs <;> ring
  --> n : ℕ;  hn : n ∈ range T.NB;  t : ℝ;  ht : 0 ≤ t
  --> ⊢ |∫ (v : Fin (k + 1) → ℝ), f n t v ∂Pr (k + 1) - T.sumA fun x y => x ^ (n + a) / (1 + t + y)| ≤ c + eA (n + a)
  · have hZ : 1 ≤ 1 + t := le_add_of_nonneg_right ht
    have g : Good (T.H E) := by simpa using (env_Hn E k).good.sub hk.1
    have e1 := Mom_add hk.1 g (zero_le_one.trans hZ) (continuous_pow (n + a))
    --> e1 : Mom (Hn E k - T.H E + T.H E) (fun a_1 => a_1 ^ (n + a)) (1 + t) = Mom (Hn E k - T.H E) (fun a_1 => a_1 ^ (n + a)) (1 + t) + Mom (T.H E) (fun a_1 => a_1 ^ (n + a)) (1 + t)
    refine abs_le_of_eq (abs_mul_le_right (abs_div_le_one zero_le_one hZ)
      (abs_add_le_of (hk.mom (n + a) _ hZ) (hA n (mem_range.1 hn) _ hZ))) ?_ le_rfl
    --> ⊢ (… - …) = 1 / (1 + t) * (Mom (Hn E k - T.H E) (fun x => x ^ (n + a)) (1 + t) + (Mom (T.H E) (fun x => x ^ (n + a)) (1 + t) - T.sumA fun x y => x ^ (n + a) * ((1 + t) / (1 + t + y))))
    rw [← add_sub_assoc, ← e1, sub_add_cancel, mul_sub, mul_sumA, one_div_mul_eq_div, ← dual_mom _ hZ]
    --> ⊢ … = ∫ (v : Fin (k + 1) → ℝ), ind (sx (k + 1) E v) * sx (k + 1) E v ^ (n + a) / (1 + t + sy (k + 1) E v) ∂Pr (k + 1) - T.sumA fun x y => 1 / (1 + t) * (x ^ (n + a) * ((1 + t) / (1 + t + y)))
    congr! 4
    --> ⊢ x✝¹ ^ (n + a) / (1 + t + x✝) = 1 / (1 + t) * (x✝¹ ^ (n + a) * ((1 + t) / (1 + t + x✝)))
    field_simp

theorem Ok.II_close (ok : T.Ok) (hC : Contr) {N n : ℕ} (hN : T.NB + 4 ≤ N) (hA : ∀ m < N, T.CondA E m (eA m))
    (hB : T.CondB E eB)
    (hc : c = (n + 1) * (2 * eB + 1.5 * (∑ m ∈ range N, cm m * eA m + 2 * cm N * (2 * T.nA0 + 5 * T.nB3))) +
      |1 - T.mass|) (hs : s = 6 * (n + 2) * 0.9056 ^ n * (|T.mass| + T.nAz + 10 * T.nBz)) :
    |II E (n + 1) (n + 1) - T.val| ≤
      2 * (0.3 * c + s + eB) + ∑ m ∈ range T.NB, T.nBn m * (2 * (c + s) + eA m + eA (m + 4)) := by
  have r := ok.residual (by omega) hA hB rfl
  --> r : Env (Q E (T.H E) - T.H E) (2 * eB + 1.5 * (∑ m ∈ range N, cm m * eA m + 2 * cm N * (2 * T.nA0 + 5 * T.nB3))) (0.3 * (2 * eB + 1.5 * (∑ m ∈ range N, cm m * eA m + 2 * cm N * (2 * T.nA0 + 5 * T.nB3))))
  have c0 := ok.close hC r le_rfl n.le_succ hc hs
  --> c0 : Close (Hn E n - T.H E) (c + s) (0.3 * c + s)
  have c1 := ok.close hC r n.le_succ le_rfl hc hs
  --> c1 : Close (Hn E n.succ - T.H E) (c + s) (0.3 * c + s)
  refine abs_le_of_eq (abs_add_sub_le (ok.pairing c0 c1 0 (fun m _ => hA _ (by omega)) hB)
    (ok.pairing c1 c0 4 (fun m _ => hA _ (by omega)) hB)) (congrArg₂ _ II_split ?_) (le_of_eq ?_)
  --> ⊢ T.val = (T.sumB fun n t => T.sumA fun x y => x ^ (n + 0) / (1 + t + y)) + T.sumB fun n t => T.sumA fun x y => x ^ (n + 4) / (1 + t + y)
  · simp only [val, sumB, sumA, sum_mul, ← sum_add_distrib]
    refine sum_congr rfl fun m _ => sum_comm.trans (sum_congr rfl fun k _ => ?_)
    --> m : ℕ;  x✝¹ : m ∈ range T.NB;  k : ℕ;  x✝ : k ∈ range T.NR
    --> ⊢ ∑ x ∈ range T.NR, T.B m k * (1 / (1 + T.y k + T.y x)) * ∑ j ∈ range T.NX, T.A j x * (T.x j ^ m + T.x j ^ (m + 4)) = T.B m k * ∑ x ∈ range T.NX, ∑ x_1 ∈ range T.NR, T.A x x_1 * (T.x x ^ (m + 0) / (1 + T.y k + T.y x_1)) + T.B m k * ∑ x ∈ range T.NX, ∑ x_1 ∈ range T.NR, T.A x x_1 * (T.x x ^ (m + 4) / (1 + T.y k + T.y x_1))
    simp only [mul_sum, ← sum_add_distrib]
    --> ⊢ ∑ x ∈ range T.NR, ∑ i ∈ range T.NX, T.B m k * (1 / (1 + T.y k + T.y x)) * (T.A i x * (T.x i ^ m + T.x i ^ (m + 4))) = ∑ x ∈ range T.NX, ∑ x_1 ∈ range T.NR, (T.B m k * (T.A x x_1 * …) + T.B m k * (T.A x x_1 * …))
    exact sum_comm.trans (sum_congr rfl fun _ _ => sum_congr rfl fun _ _ => by ring)
  --> ⊢ 0.3 * c + s + eB + ∑ n ∈ range T.NB, T.nBn n * (c + s + eA (n + 0)) + (0.3 * c + s + eB + ∑ n ∈ range T.NB, T.nBn n * (c + s + eA (n + 4))) = …
  · rw [add_add_add_comm, ← two_mul, ← sum_add_distrib]
    --> ⊢ 2 * (0.3 * c + s + eB) + ∑ x ∈ range T.NB, (T.nBn x * (c + s + eA (x + 0)) + T.nBn x * (c + s + eA (x + 4))) = …
    exact congrArg _ (sum_congr rfl fun _ _ => by rw [add_zero]; /-> x✝ : x✝¹ ∈ range T.NB  ⊢ T.nBn x✝¹ * (c + s + eA x✝¹) + T.nBn x✝¹ * (c + s + eA (x✝¹ + 4)) = T.nBn x✝¹ * (2 * (c + s) + eA x✝¹ + eA (x✝¹ + 4)) -/ ring)

end Trial
end IPR

end
end

section -- IPR.Quad


/-! Quadrature rules for analytic functions. -/

noncomputable section
namespace IPR
open Real Finset Metric MeasureTheory

/-- `f` has an extension that is analytic and at most `M` on `S`. -/
def An (S : Set ℂ) (f : ℝ → ℝ) (M : ℝ) : Prop :=
  ∃ F : ℂ → ℂ, (∀ t : ℝ, F t = f t) ∧ ∀ z ∈ S, DifferentiableAt ℂ F z ∧ ‖F z‖ ≤ M

variable {S T : Set ℂ} {f g : ℝ → ℝ} {M N e c l : ℝ} {n : ℕ} {x w : ℕ → ℝ}

lemma An.mono (h : An S f M) (hT : T ⊆ S) (hM : M ≤ N) : An T f N :=
  let ⟨F, h1, h2⟩ := h
  ⟨F, h1, fun z hz => ⟨(h2 z (hT hz)).1, (h2 z (hT hz)).2.trans hM⟩⟩

lemma An.mul : An S f M → An S g N → An S (fun t => f t * g t) (M * N) := fun ⟨F, f1, f2⟩ ⟨G, g1, g2⟩ =>
  ⟨F * G, by simp [f1, g1], fun z hz => ⟨(f2 z hz).1.mul (g2 z hz).1, norm_mul_le_of_le (f2 z hz).2 (g2 z hz).2⟩⟩

lemma An.pow : An S f M → ∀ n : ℕ, An S (fun t => f t ^ n) (M ^ n) := fun ⟨F, f1, f2⟩ n =>
  ⟨fun z => F z ^ n, by simp [f1], fun z hz => ⟨(f2 z hz).1.pow n, by grw [norm_pow, (f2 z hz).2]⟩⟩

lemma An.affine (h : An S f M) (hT : ∀ z ∈ T, c + l * z ∈ S) : An T (fun t => f (c + l * t)) M :=
  let ⟨F, h1, h2⟩ := h
  ⟨fun z => F (c + l * z), by simp [← h1], fun z hz =>
    ⟨(h2 _ (hT z hz)).1.comp z (by fun_prop), (h2 _ (hT z hz)).2⟩⟩

lemma An.real (h : An S f M) {t : ℝ} (ht : ↑t ∈ S) : ContinuousAt f t ∧ |f t| ≤ M := by
  obtain ⟨F, h1, h2⟩ := h
  --> F : ℂ → ℂ;  h1 : ∀ (t : ℝ), F ↑t = ↑(f t);  h2 : ∀ z ∈ S, DifferentiableAt ℂ F z ∧ ‖F z‖ ≤ M
  have := (h2 t ht).1.continuousAt
  --> this : ContinuousAt F ↑t
  have : ContinuousAt (fun t : ℝ => (F t).re) t := by fun_prop
  simpa [h1] using And.intro this (h2 t ht).2

def Rule (n : ℕ) (x w : ℕ → ℝ) (e : ℝ) : Prop :=
  ∀ f M, An (closedBall 0 2) f M → |(∫ t in -1..1, f t) - ∑ j ∈ range n, w j * f (x j)| ≤ e * M

lemma An.intervalIntegrable (h : An (closedBall c (2 * l)) f M) (hl : 0 ≤ l) :
    IntervalIntegrable f volume (c - l) (c + l) := by
  refine ContinuousOn.intervalIntegrable_of_Icc (by linarith) fun t ht => (h.real ?_).1.continuousWithinAt
  --> t : ℝ;  ht : t ∈ Set.Icc (c - l) (c + l)  ⊢ ↑t ∈ closedBall (↑c) (2 * l)
  rw [mem_closedBall_iff_norm, ← Complex.ofReal_sub, Complex.norm_real]
  --> ⊢ ‖t - c‖ ≤ 2 * l
  exact abs_le.2 ⟨by linarith [ht.1], by linarith [ht.2]⟩

lemma rule_of_moments (hx : ∀ j < n, |x j| ≤ 1) (D : ℕ) : Rule n x w
    (∑ k ∈ range D, |(1 - (-1) ^ (k + 1)) / (k + 1) - ∑ j ∈ range n, w j * x j ^ k| / 2 ^ k +
      (2 + ∑ j ∈ range n, |w j|) * (2 / 2 ^ D)) := by
  intro f M h
  --> f : ℝ → ℝ;  M : ℝ;  h : An (closedBall 0 2) f M
  --> ⊢ |(∫ (t : ℝ) in -1..1, f t) - ∑ j ∈ range n, w j * f (x j)| ≤ … * M
  have hi : IntervalIntegrable f volume (-1) 1 := by
    simpa using An.intervalIntegrable (c := 0) (M := M) (f := f) (by simpa) zero_le_one
  obtain ⟨F, h1, h2⟩ := h
  --> F : ℂ → ℂ;  h1 : ∀ (t : ℝ), F ↑t = ↑(f t)
  --> h2 : ∀ z ∈ closedBall 0 2, DifferentiableAt ℂ F z ∧ ‖F z‖ ≤ M
  have r {t : ℝ} (ht : |t| ≤ 1) : |f t - ∑ k ∈ range D, t ^ k * tay F 0 k| ≤ 2 * (M / 2 ^ D) := by
    simpa [h1] using taylor_rem le_rfl h2 ht D
  have a1 := abs_integral_le_of (integrable_ind.mul_const _) fun t => abs_ind_mul r
  --> a1 : |∫ (x : ℝ), ind x * (f x - ∑ k ∈ range D, x ^ k * tay F 0 k)| ≤ ∫ (x : ℝ), ind x * (2 * (M / 2 ^ D))
  have a2 := abs_sum_sub_le fun j hj => abs_mul_sub_le (w j) (r (hx j (mem_range.1 hj)))
  --> a2 : |∑ i ∈ range n, w i * f (x i) - ∑ i ∈ range n, w i * ∑ k ∈ range D, x i ^ k * tay F 0 k| ≤ ∑ i ∈ range n, |w i| * (2 * (M / 2 ^ D))
  have a3 := abs_sum_le_of (s := range D) fun k _ => abs_mul_le_of
    (le_refl |(1 - (-1) ^ (k + 1)) / (k + 1) - ∑ j ∈ range n, w j * x j ^ k|) (abs_tay_le two_pos h2 k)
  --> a3 : |∑ i ∈ range D, ((1 - (-1) ^ (i + 1)) / (↑i + 1) - ∑ j ∈ range n, w j * x j ^ i) * tay F 0 i| ≤ ∑ i ∈ range D, |(1 - (-1) ^ (i + 1)) / (↑i + 1) - ∑ j ∈ range n, w j * x j ^ i| * (M / 2 ^ i)
  rw [integral_mul_const, integral_ind, integral_ind_mul,
    intervalIntegral.integral_sub hi (Continuous.intervalIntegrable (by fun_prop) _ _),
    intervalIntegral.integral_finsetSum fun _ _ => Continuous.intervalIntegrable (by fun_prop) _ _] at a1
  --> a1 : |(∫ (x : ℝ) in -1..1, f x) - ∑ i ∈ range D, ∫ (x : ℝ) in -1..1, x ^ i * tay F 0 i| ≤ 2 * (2 * (M / 2 ^ D))
  refine abs_le_of_eq (abs_add_le_of a3 (abs_sub_le_of a1 a2)) ?_ (le_of_eq ?_)
  --> ⊢ … = ∑ i ∈ range D, ((1 - (-1) ^ (i + 1)) / (↑i + 1) - ∑ j ∈ range n, w j * x j ^ i) * tay F 0 i + (((∫ (x : ℝ) in -1..1, f x) - ∑ i ∈ range D, ∫ (x : ℝ) in -1..1, x ^ i * tay F 0 i) - (∑ i ∈ range n, w i * f (x i) - ∑ i ∈ range n, w i * ∑ k ∈ range D, x i ^ k * tay F 0 k))
  · simp only [intervalIntegral.integral_mul_const, integral_pow, one_pow, sub_mul, sum_sub_distrib, sum_mul,
      mul_sum, mul_assoc]
    --> ⊢ … = ∑ x ∈ range D, (1 - (-1) ^ (x + 1)) / (↑x + 1) * tay F 0 x - ∑ x_1 ∈ range D, ∑ x_2 ∈ range n, w x_2 * (x x_2 ^ x_1 * tay F 0 x_1) + ((∫ (t : ℝ) in -1..1, f t) - ∑ x ∈ range D, (1 - (-1) ^ (x + 1)) / (↑x + 1) * tay F 0 x - (∑ j ∈ range n, w j * f (x j) - ∑ x_1 ∈ range n, ∑ i ∈ range D, w x_1 * (x x_1 ^ i * tay F 0 i)))
    rw [sum_comm]
    --> ⊢ … = … - ∑ y ∈ range n, ∑ x_1 ∈ range D, w y * (x y ^ x_1 * tay F 0 x_1) + …
    ring
  --> ⊢ ∑ i ∈ range D, |(1 - (-1) ^ (i + 1)) / (↑i + 1) - ∑ j ∈ range n, w j * x j ^ i| * (M / 2 ^ i) + (2 * (2 * (M / 2 ^ D)) + ∑ i ∈ range n, |w i| * (2 * (M / 2 ^ D))) = …
  · rw [add_mul, sum_mul, ← sum_mul (range n)]
    --> ⊢ … + (2 * (2 * (M / 2 ^ D)) + (∑ i ∈ range n, |w i|) * (2 * (M / 2 ^ D))) = ∑ i ∈ range D, |(1 - (-1) ^ (i + 1)) / (↑i + 1) - ∑ j ∈ range n, w j * x j ^ i| / 2 ^ i * M + … * M
    exact congrArg₂ _ (sum_congr rfl fun _ _ => (mul_comm_div _ _ _).symm) (by ring)

lemma Rule.panel (R : Rule n x w e) (hl : 0 ≤ l) (h : An (closedBall c (2 * l)) f M) :
    |(∫ t in c - l..c + l, f t) - ∑ j ∈ range n, l * w j * f (c + l * x j)| ≤ e * l * M := by
  refine abs_le_of_eq (abs_mul_sub_le l (R _ _ (h.affine (c := c) (l := l) fun z hz => ?_))) ?_
    (by rw [abs_of_nonneg hl]; /-> ⊢ l * (e * M) ≤ e * l * M -/ linarith)
  --> z : ℂ;  hz : z ∈ closedBall 0 2  ⊢ ↑c + ↑l * z ∈ closedBall (↑c) (2 * l)
  · rw [mem_closedBall_iff_norm, add_sub_cancel_left, norm_mul, Complex.norm_of_nonneg hl, mul_comm]
    --> ⊢ ‖z‖ * l ≤ 2 * l
    grw [mem_closedBall_zero_iff.1 hz]
  --> ⊢ … = (l * ∫ (t : ℝ) in -1..1, f (c + l * t)) - l * ∑ j ∈ range n, w j * f (c + l * x j)
  · simp [mul_sum, mul_assoc, ← sub_eq_add_neg]

/-- Equal panels. -/
lemma Rule.composite (R : Rule n x w e) (hl : 0 ≤ l) {P : ℕ}
    (h : An {z | ‖z‖ ≤ P * l + l ∧ |z.im| ≤ 2 * l} f M) :
    |(∫ t in -(P * l)..P * l, f t) -
      ∑ c ∈ range (P * n), l * w (c % n) * f (l * (2 * (c / n : ℕ) + 1 - P + x (c % n)))| ≤ e * (P * l) * M := by
  have an (a : ℕ) (ha : a < P) : An (closedBall (l * (2 * a + 1 - P) : ℝ) (2 * l)) f M := by
    have : (a + 1 : ℝ) ≤ P := by exact_mod_cast ha
    have hc : |l * (2 * a + 1 - P)| ≤ l * (P - 1) := abs_mul_le_of (abs_of_nonneg hl).le
      (abs_le.2 ⟨by linarith [a.cast_nonneg (α := ℝ)], by linarith⟩)
    generalize l * (2 * a + 1 - P) = c at hc
    --> c : ℝ;  hc : |c| ≤ l * (↑P - 1)  ⊢ An (closedBall (↑c) (2 * l)) f M
    refine h.mono (fun z hz => ⟨?_, ?_⟩) le_rfl
    --> z : ℂ;  hz : z ∈ closedBall (↑c) (2 * l)  ⊢ ‖z‖ ≤ ↑P * l + l
    · grw [norm_le_of_mem_closedBall hz, Complex.norm_real, norm_eq_abs]
      --> ⊢ |c| + 2 * l ≤ ↑P * l + l
      linarith
    --> z : ℂ;  hz : z ∈ closedBall (↑c) (2 * l)  ⊢ |z.im| ≤ 2 * l
    · simpa using (Complex.abs_im_le_norm _).trans (mem_closedBall_iff_norm.1 hz)
  have s1 (G : ℕ → ℕ → ℝ) (P : ℕ) : ∑ c ∈ range (P * n), G (c / n) (c % n) = ∑ a ∈ range P, ∑ j ∈ range n, G a j := by
    simp only [sum_range, ← Fintype.sum_prod_type']
    --> ⊢ ∑ i, G (↑i / n) (↑i % n) = ∑ x, G ↑x.1 ↑x.2
    exact Fintype.sum_equiv finProdFinEquiv.symm _ _ fun _ => rfl
  have e1 (a : ℕ) : l * (2 * (a + 1 : ℕ) + 1 - P) - l = l * (2 * a + 1 - P) + l := by push_cast; /-> ⊢ l * (2 * (↑a + 1) + 1 - ↑P) - l = l * (2 * ↑a + 1 - ↑P) + l -/ ring
  have s2 := intervalIntegral.sum_integral_adjacent_intervals (a := fun a => l * (2 * a + 1 - P) - l)
    fun a ha => (e1 a).symm ▸ (an a ha).intervalIntegrable hl
  --> s2 : ∑ k ∈ range P, ∫ (x : ℝ) in l * (2 * ↑k + 1 - ↑P) - l..l * (2 * ↑(k + 1) + 1 - ↑P) - l, f x = ∫ (x : ℝ) in l * (2 * ↑0 + 1 - ↑P) - l..l * (2 * ↑P + 1 - ↑P) - l, f x
  simp only [e1] at s2
  --> s2 : ∑ x ∈ range P, ∫ (x : ℝ) in l * (2 * ↑x + 1 - ↑P) - l..l * (2 * ↑x + 1 - ↑P) + l, f x = …
  refine abs_le_of_eq (abs_sum_sub_le fun a ha => R.panel hl (an a (mem_range.1 ha))) ?_ ?_
  --> ⊢ … = (∑ i ∈ range P, ∫ (t : ℝ) in l * (2 * ↑i + 1 - ↑P) - l..l * (2 * ↑i + 1 - ↑P) + l, f t) - ∑ i ∈ range P, ∑ j ∈ range n, l * w j * f (l * (2 * ↑i + 1 - ↑P) + l * x j)
  · rw [s1 fun a j => l * w j * f (l * (2 * a + 1 - P + x j)), s2]
    --> ⊢ … - ∑ a ∈ range P, ∑ j ∈ range n, l * w j * f (l * (2 * ↑a + 1 - ↑P + x j)) = (∫ (x : ℝ) in l * (2 * ↑0 + 1 - ↑P) - l..l * (2 * ↑P + 1 - ↑P) - l, f x) - …
    simp only [mul_add]
    --> ⊢ … - ∑ x_1 ∈ range P, ∑ x_2 ∈ range n, l * w x_2 * f (l * (2 * ↑x_1 + 1 - ↑P) + l * x x_2) = (∫ (t : ℝ) in l * (2 * ↑0 + 1 - ↑P) - l..l * (2 * ↑P + 1 - ↑P) - l, f t) - ∑ x_1 ∈ range P, ∑ x_2 ∈ range n, l * w x_2 * f (l * (2 * ↑x_1 + 1 - ↑P) + l * x x_2)
    congr 2 <;> push_cast <;> ring
  --> ⊢ ∑ i ∈ range P, e * l * M ≤ e * (↑P * l) * M
  · rw [sum_const, card_range, nsmul_eq_mul]
    --> ⊢ ↑P * (e * l * M) ≤ e * (↑P * l) * M
    linarith

/-! ### The rule on `[1, ∞)` -/

def Sec : Set ℂ := {z | 1 / 2 ≤ z.re ∧ 5 * z.im ^ 2 ≤ 4 * z.re ^ 2}

lemma mem_Sec {t : ℝ} (h : 1 < t) : ↑t ∈ Sec := ⟨by simpa using by linarith, by simp [sq_nonneg]⟩

lemma ball_subset_Sec (h1 : 1 ≤ c - l) (h2 : 3 * l ≤ c) : closedBall (c : ℂ) (2 * l) ⊆ Sec := by
  intro z hz
  --> z : ℂ;  hz : z ∈ closedBall (↑c) (2 * l)  ⊢ z ∈ Sec
  rw [mem_closedBall_iff_norm] at hz
  --> hz : ‖z - ↑c‖ ≤ 2 * l
  have a := neg_le_of_abs_le ((Complex.abs_re_le_norm _).trans hz)
  --> a : -(2 * l) ≤ (z - ↑c).re
  have b := pow_le_pow_left₀ (norm_nonneg _) (hz.trans (by linarith : _ ≤ 2 / 3 * c)) 2
  --> b : ‖z - ↑c‖ ^ 2 ≤ (2 / 3 * c) ^ 2
  simp only [Complex.sq_norm, Complex.normSq_apply, Complex.sub_re, Complex.sub_im, Complex.ofReal_re,
    Complex.ofReal_im] at a b
  --> a : -(2 * l) ≤ z.re - c;  b : (z.re - c) * (z.re - c) + (z.im - 0) * (z.im - 0) ≤ (2 / 3 * c) ^ 2
  exact ⟨by linarith, by linarith [sq_nonneg (9 * z.re - 5 * c)]⟩

lemma an_gs {μ μ0 : ℝ} (h : |μ| ≤ μ0) (c l : ℝ) :
    An (closedBall c (2 * l)) (fun t => gs (t - μ)) (env (max (c - μ0) 0) * exp (l ^ 2)) := by
  refine ⟨fun z => gsC (z - μ), by simp [← gsC_ofReal], fun z hz => ⟨by fun_prop, ?_⟩⟩
  --> z : ℂ;  hz : z ∈ closedBall (↑c) (2 * l)
  --> ⊢ ‖(fun z => gsC (z - ↑μ)) z‖ ≤ env (max (c - μ0) 0) * rexp (l ^ 2)
  refine (gsC_ball (c - μ) (2 * l) _ (by simpa using hz)).2.trans ?_
  --> ⊢ rexp ((2 * l) ^ 2 / 4) * env (c - μ) ≤ env (max (c - μ0) 0) * rexp (l ^ 2)
  have := c0_pos
  --> this : 0 < c0
  rw [mul_comm, show (2 * l) ^ 2 / 4 = l ^ 2 by ring, env, env, ← sq_abs (c - μ)]
  --> ⊢ c0 * rexp (-|c - μ| ^ 2 / 8) * rexp (l ^ 2) ≤ c0 * rexp (-max (c - μ0) 0 ^ 2 / 8) * rexp (l ^ 2)
  gcongr
  --> ⊢ max (c - μ0) 0 ≤ |c - μ|
  exact max_le (by linarith [le_abs_self (c - μ), le_abs_self μ]) (abs_nonneg _)

lemma An.gs_le (h : An Sec f M) (μ : ℝ) {t : ℝ} (ht : 1 < t) : ‖gs (t - μ) * f t‖ ≤ gs (t - μ) * M :=
  abs_mul_le_of (abs_gs _).le (h.real (mem_Sec ht)).2

lemma integrable_gs' (μ : ℝ) : Integrable fun t => gs (t - μ) := by simpa using integrable_gs 0 μ

lemma An.integrableOn (h : An Sec f M) (μ : ℝ) : IntegrableOn (fun t => gs (t - μ) * f t) (Set.Ioi 1) :=
  ((integrable_gs' μ).mul_const M).integrableOn.mono'
    ((ContinuousOn.mul (by fun_prop) fun t ht => (h.real (mem_Sec ht)).1.continuousWithinAt).aestronglyMeasurable
      measurableSet_Ioi) (ae_restrict_of_forall_mem measurableSet_Ioi fun _ => h.gs_le μ)

lemma An.tail (h : An Sec f M) {μ μ0 : ℝ} (hμ : |μ| ≤ μ0) (hc : 1 ≤ c) :
    |∫ t in Set.Ioi c, gs (t - μ) * f t| ≤ exp (-(max (c - μ0) 0 ^ 2) / 4) * M := by
  set d := max (c - μ0) 0
  --> ⊢ |∫ (t : ℝ) in Set.Ioi c, gs (t - μ) * f t| ≤ rexp (-d ^ 2 / 4) * M
  have M0 := (abs_nonneg _).trans (h.real (mem_Sec one_lt_two)).2
  --> M0 : 0 ≤ M
  have := c0_pos
  --> this : 0 < c0
  have hi := ((integrable_gs (-d) μ).mul_const (exp (-(d ^ 2) / 4))).mul_const M
  --> hi : Integrable (fun x => gs (x + -d - μ) * rexp (-d ^ 2 / 4) * M) volume
  rw [← norm_eq_abs]
  --> ⊢ ‖∫ (t : ℝ) in Set.Ioi c, gs (t - μ) * f t‖ ≤ rexp (-d ^ 2 / 4) * M
  refine (norm_integral_le_of_norm_le hi.integrableOn (ae_restrict_of_forall_mem measurableSet_Ioi
    fun t (ht : c < t) => (h.gs_le μ (hc.trans_lt ht)).trans ?_)).trans
    ((setIntegral_le_integral hi (.of_forall fun _ => by unfold gs; positivity)).trans ?_)
  --> t : ℝ;  ht : c < t  ⊢ gs (t - μ) * M ≤ gs (t + -d - μ) * rexp (-d ^ 2 / 4) * M
  · have : 0 ≤ d * (t - μ - d) := by
      rcases max_cases (c - μ0) 0 with e | e <;> simp only [d, e.1, zero_mul, le_rfl]
      --> e : max (c - μ0) 0 = c - μ0 ∧ 0 ≤ c - μ0  ⊢ 0 ≤ (c - μ0) * (t - μ - (c - μ0))
      exact mul_nonneg e.2 (by linarith [le_abs_self μ])
    simp only [gs, mul_assoc c0 _ (exp _), ← exp_add]
    --> ⊢ c0 * rexp (-(t - μ) ^ 2 / 4) * M ≤ c0 * rexp (-(t + -d - μ) ^ 2 / 4 + -d ^ 2 / 4) * M
    gcongr
    --> ⊢ -(t - μ) ^ 2 / 4 ≤ -(t + -d - μ) ^ 2 / 4 + -d ^ 2 / 4
    linarith
  --> ⊢ ∫ (x : ℝ), gs (x + -d - μ) * rexp (-d ^ 2 / 4) * M ≤ rexp (-d ^ 2 / 4) * M
  · rw [integral_mul_const, integral_mul_const, integral_gs, one_mul]

def Outer (n : ℕ) (p om : ℕ → ℝ) (μ0 e : ℝ) : Prop := ∀ μ, |μ| ≤ μ0 → ∀ f M, An Sec f M →
  |(∫ t in Set.Ioi 1, gs (t - μ) * f t) - ∑ i ∈ range n, om i * gs (p i - μ) * f (p i)| ≤ e * M

lemma outer_of_panels {P : ℕ} {pe pc pl ge p om : ℕ → ℝ} {pn st : ℕ → ℕ} {gx gw : ℕ → ℕ → ℝ}
    (hc : ∀ a, pc a = (pe (a + 1) + pe a) / 2) (hl : ∀ a, pl a = (pe (a + 1) - pe a) / 2)
    (e0 : pe 0 = 1) (s0 : st 0 = 0)
    (h : ∀ a < P, pe a < pe (a + 1) ∧ pe (a + 1) ≤ 2 * pe a ∧ Rule (pn a) (gx (pn a)) (gw (pn a)) (ge (pn a)) ∧
      st (a + 1) = st a + pn a ∧
      ∀ j < pn a, p (st a + j) = pc a + pl a * gx (pn a) j ∧ om (st a + j) = pl a * gw (pn a) j) (μ0 : ℝ) :
    Outer (st P) p om μ0 (∑ a ∈ range P, ge (pn a) * pl a * (env (max (pc a - μ0) 0) * exp (pl a ^ 2)) +
      exp (-(max (pe P - μ0) 0 ^ 2) / 4)) := by
  intro μ hμ f M hf
  --> μ : ℝ;  hμ : |μ| ≤ μ0;  f : ℝ → ℝ;  M : ℝ;  hf : An Sec f M
  --> ⊢ |(∫ (t : ℝ) in Set.Ioi 1, gs (t - μ) * f t) - ∑ i ∈ range (st P), om i * gs (p i - μ) * f (p i)| ≤ … * M
  have hi := hf.integrableOn μ
  --> hi : IntegrableOn (fun t => gs (t - μ) * f t) (Set.Ioi 1) volume
  suffices 1 ≤ pe P ∧ |(∫ t in 1..pe P, gs (t - μ) * f t) - ∑ i ∈ range (st P), om i * gs (p i - μ) * f (p i)| ≤
      (∑ a ∈ range P, ge (pn a) * pl a * (env (max (pc a - μ0) 0) * exp (pl a ^ 2))) * M by
    --> this : 1 ≤ pe P ∧ |(∫ (t : ℝ) in 1..pe P, gs (t - μ) * f t) - ∑ i ∈ range (st P), om i * gs (p i - μ) * f (p i)| ≤ (∑ a ∈ range P, ge (pn a) * pl a * (env (max (pc a - μ0) 0) * rexp (pl a ^ 2))) * M
    rw [← intervalIntegral.integral_interval_add_Ioi hi (hi.mono_set (Set.Ioi_subset_Ioi this.1)), add_mul,
      add_sub_right_comm]
    --> ⊢ |(∫ (x : ℝ) in 1..pe P, gs (x - μ) * f x) - … + ∫ (x : ℝ) in Set.Ioi (pe P), gs (x - μ) * f x ∂volume| ≤ (∑ a ∈ range P, …) * M + rexp (-max (pe P - μ0) 0 ^ 2 / 4) * M
    exact abs_add_le_of this.2 (hf.tail hμ this.1)
  induction P with
  --> h : ∀ a < 0, pe a < pe (a + 1) ∧ pe (a + 1) ≤ 2 * pe a ∧ Rule (pn a) (gx (pn a)) (gw (pn a)) (ge (pn a)) ∧ st (a + 1) = st a + pn a ∧ ∀ j < pn a, p (st a + j) = pc a + pl a * gx (pn a) j ∧ om (st a + j) = pl a * gw (pn a) j
  --> ⊢ 1 ≤ pe 0 ∧ |(∫ (t : ℝ) in 1..pe 0, gs (t - μ) * f t) - ∑ i ∈ range (st 0), om i * gs (p i - μ) * f (p i)| ≤ (∑ a ∈ range 0, …) * M
  | zero => simp [e0, s0]
  | succ a ih =>
    --> a : ℕ
    --> h : ∀ a_1 < a + 1, pe a_1 < pe (a_1 + 1) ∧ pe (a_1 + 1) ≤ 2 * pe a_1 ∧ Rule (pn a_1) (gx (pn a_1)) (gw (pn a_1)) (ge (pn a_1)) ∧ st (a_1 + 1) = st a_1 + pn a_1 ∧ ∀ j < pn a_1, p (st a_1 + j) = pc a_1 + pl a_1 * gx (pn a_1) j ∧ om (st a_1 + j) = pl a_1 * gw (pn a_1) j
    --> ⊢ 1 ≤ pe (a + 1) ∧ |(∫ (t : ℝ) in 1..pe (a + 1), gs (t - μ) * f t) - ∑ i ∈ range (st (a + 1)), om i * gs (p i - μ) * f (p i)| ≤ (∑ a ∈ range (a + 1), …) * M
    obtain ⟨i1, i2⟩ := ih fun b hb => h b (by omega)
    --> i1 : 1 ≤ pe a
    --> i2 : |(∫ (t : ℝ) in 1..pe a, gs (t - μ) * f t) - ∑ i ∈ range (st a), om i * gs (p i - μ) * f (p i)| ≤ (∑ a ∈ range a, ge (pn a) * pl a * (env (max (pc a - μ0) 0) * rexp (pl a ^ 2))) * M
    obtain ⟨h1, h2, h3, h4, h5⟩ := h a (by omega)
    --> h1 : pe a < pe (a + 1);  h2 : pe (a + 1) ≤ 2 * pe a
    --> h3 : Rule (pn a) (gx (pn a)) (gw (pn a)) (ge (pn a));  h4 : st (a + 1) = st a + pn a
    --> h5 : ∀ j < pn a, p (st a + j) = pc a + pl a * gx (pn a) j ∧ om (st a + j) = pl a * gw (pn a) j
    have e1 : pc a - pl a = pe a := by rw [hc, hl]; /-> ⊢ (pe (a + 1) + pe a) / 2 - (pe (a + 1) - pe a) / 2 = pe a -/ ring
    have e2 : pc a + pl a = pe (a + 1) := by rw [hc, hl]; /-> ⊢ (pe (a + 1) + pe a) / 2 + (pe (a + 1) - pe a) / 2 = pe (a + 1) -/ ring
    have l0 : 0 ≤ pl a := by linarith only [e1, e2, h1]
    have an := (an_gs hμ (pc a) (pl a)).mul
      (hf.mono (ball_subset_Sec (e1 ▸ i1) (by linarith only [e1, e2, h2])) le_rfl)
    --> an : An (closedBall (↑(pc a)) (2 * pl a)) (fun t => gs (t - μ) * f t) (env (max (pc a - μ0) 0) * rexp (pl a ^ 2) * M)
    have a1 := an.intervalIntegrable l0
    --> a1 : IntervalIntegrable (fun t => gs (t - μ) * f t) volume (pc a - pl a) (pc a + pl a)
    have a2 := h3.panel l0 an
    --> a2 : |(∫ (t : ℝ) in pc a - pl a..pc a + pl a, gs (t - μ) * f t) - ∑ j ∈ range (pn a), pl a * gw (pn a) j * (gs (pc a + pl a * gx (pn a) j - μ) * f (pc a + pl a * gx (pn a) j))| ≤ ge (pn a) * pl a * (env (max (pc a - μ0) 0) * rexp (pl a ^ 2) * M)
    rw [e1, e2] at a1 a2
    --> a1 : IntervalIntegrable (fun t => gs (t - μ) * f t) volume (pe a) (pe (a + 1))
    --> a2 : |(∫ (t : ℝ) in pe a..pe (a + 1), gs (t - μ) * f t) - …| ≤ …
    rw [h4, sum_range_add, sum_range_succ, ← intervalIntegral.integral_add_adjacent_intervals
      ((intervalIntegrable_iff_integrableOn_Ioc_of_le i1).2 (hi.mono_set Set.Ioc_subset_Ioi_self)) a1]
    --> ⊢ 1 ≤ pe (a + 1) ∧ |((∫ (x : ℝ) in 1..pe a, gs (x - μ) * f x) + ∫ (x : ℝ) in pe a..pe (a + 1), gs (x - μ) * f x) - (∑ x ∈ range (st a), om x * gs (p x - μ) * f (p x) + ∑ x ∈ range (pn a), om (st a + x) * gs (p (st a + x) - μ) * f (p (st a + x)))| ≤ (∑ x ∈ range a, ge (pn x) * pl x * (env (max (pc x - μ0) 0) * rexp (pl x ^ 2)) + …) * M
    refine ⟨i1.trans h1.le, abs_le_of_eq (abs_add_sub_le i2 a2) ?_ (by linarith only)⟩
    --> ⊢ … = ((∫ (t : ℝ) in 1..pe a, gs (t - μ) * f t) + ∫ (t : ℝ) in pe a..pe (a + 1), gs (t - μ) * f t) - (∑ i ∈ range (st a), om i * gs (p i - μ) * f (p i) + ∑ j ∈ range (pn a), pl a * gw (pn a) j * (gs (pc a + pl a * gx (pn a) j - μ) * f (pc a + pl a * gx (pn a) j)))
    congr! 3 with j hj
    --> j : ℕ;  hj : j ∈ range (pn a)  ⊢ om (st a + j) * gs (p (st a + j) - μ) * f (p (st a + j)) = …
    simp only [h5 j (mem_range.1 hj), mul_assoc]

lemma integral_two_sided {c : ℝ} (hc : 0 ≤ c) (h : ∀ t, IntegrableOn (fun u => f (sg t * u)) (Set.Ioi c)) :
    ∫ u, (if c < |u| then f u else 0) = ∑ t ∈ range 2, ∫ u in Set.Ioi c, f (sg t * u) := by
  have i (t : ℕ) := (h t).integrable_indicator measurableSet_Ioi
  --> i : ∀ (t : ℕ), Integrable ((Set.Ioi c).indicator fun u => f (sg t * u)) volume
  simp only [← integral_indicator measurableSet_Ioi]
  --> ⊢ … = ∑ x ∈ range 2, ∫ (x_1 : ℝ), (Set.Ioi c).indicator (fun u => f (sg x * u)) x_1
  rw [sum_range_succ, ← integral_neg_eq_self (Set.indicator _ _), sum_range_one, ← integral_add (i 0) (i 1).comp_neg]
  --> ⊢ … = ∫ (a : ℝ), (Set.Ioi c).indicator (fun u => f (sg 0 * u)) a + (Set.Ioi c).indicator (fun u => f (sg 1 * u)) (-a) ∂volume
  congr 1 with u
  --> u : ℝ
  --> ⊢ (if c < |u| then f u else 0) = (Set.Ioi c).indicator (fun u => f (sg 0 * u)) u + (Set.Ioi c).indicator (fun u => f (sg 1 * u)) (-u)
  simp only [Set.indicator_apply, Set.mem_Ioi, lt_abs, sg]
  --> ⊢ (if c < u ∨ c < -u then f u else 0) = (if c < u then f ((-1) ^ 0 * u) else 0) + if c < -u then f ((-1) ^ 1 * -u) else 0
  grind

lemma gs_sg (t : ℕ) (u μ : ℝ) : gs (sg t * u - μ) = gs (u - sg t * μ) :=
  gs_congr (by linear_combination (u ^ 2 - μ ^ 2) * sg_sq t)

lemma Outer.two_sided {p om : ℕ → ℝ} {μ μ0 : ℝ} (R : Outer n p om μ0 e) (hμ : |μ| ≤ μ0)
    (h : ∀ t, An Sec (fun u => f (sg t * u)) M) : |(∫ u, out u * (gs (u - μ) * f u)) -
      ∑ t ∈ range 2, ∑ i ∈ range n, om i * gs (sg t * p i - μ) * f (sg t * p i)| ≤ 2 * (e * M) := by
  simp only [out, ite_mul, one_mul, zero_mul]
  --> ⊢ |(∫ (u : ℝ), if 1 < |u| then gs (u - μ) * f u else 0) - …| ≤ 2 * (e * M)
  rw [integral_two_sided zero_le_one] <;> simp only [gs_sg]
  --> ⊢ |(∑ x ∈ range 2, ∫ (u : ℝ) in Set.Ioi 1, gs (u - sg x * μ) * f (sg x * u)) - ∑ x ∈ range 2, ∑ x_1 ∈ range n, om x_1 * gs (p x_1 - sg x * μ) * f (sg x * p x_1)| ≤ 2 * (e * M)
  · exact (abs_sum_sub_le fun t _ => R (sg t * μ) (by simpa) _ _ (h t)).trans (by simp)
  --> ⊢ ∀ (t : ℕ), IntegrableOn (fun u => gs (u - sg t * μ) * f (sg t * u)) (Set.Ioi 1) volume
  · exact fun t => (h t).integrableOn _

end IPR

end
end

section -- IPR.Inner


/-! The integrands of the matrix elements are analytic, and the double integral over `1 < |x|, |u|`. -/

noncomputable section
namespace IPR
open Real MeasureTheory Set

/-- The integrand, with `X = 1 / x` and `a = u / x`. -/
def Th (m n : ℕ) (z Z X a : ℝ) : ℝ := (X / a) ^ m * X ^ n * (Z * a ^ 2 / (Z * a ^ 2 + (X ^ 2 + z)))

variable {S : Set ℂ} {m n : ℕ} {z Z τ : ℝ}

lemma an_rad {a t : ℂ → ℂ} {a' t' : ℝ → ℝ} (hZ : 1 ≤ Z) (ea : ∀ x : ℝ, a x = a' x) (et : ∀ x : ℝ, t x = t' x)
    (h : ∀ p ∈ S, DifferentiableAt ℂ a p ∧ DifferentiableAt ℂ t p ∧ a p ≠ 0 ∧
      ‖Z * a p ^ 2‖ ≤ 9 * ‖Z * a p ^ 2 + t p‖) : An S (fun x => Z * a' x ^ 2 / (Z * a' x ^ 2 + t' x)) 9 := by
  refine ⟨fun p => Z * a p ^ 2 / (Z * a p ^ 2 + t p), by simp [ea, et], fun p hp => ?_⟩
  --> p : ℂ;  hp : p ∈ S
  --> ⊢ DifferentiableAt ℂ (fun p => ↑Z * a p ^ 2 / (↑Z * a p ^ 2 + t p)) p ∧ ‖(fun p => ↑Z * a p ^ 2 / (↑Z * a p ^ 2 + t p)) p‖ ≤ 9
  obtain ⟨h1, h2, h3, h4⟩ := h p hp
  --> h1 : DifferentiableAt ℂ a p;  h2 : DifferentiableAt ℂ t p;  h3 : a p ≠ 0
  --> h4 : ‖↑Z * a p ^ 2‖ ≤ 9 * ‖↑Z * a p ^ 2 + t p‖
  have h5 := norm_pos_iff.2 (mul_ne_zero (Complex.ofReal_ne_zero.2 (one_pos.trans_le hZ).ne') (pow_ne_zero 2 h3))
  --> h5 : 0 < ‖↑Z * a p ^ 2‖
  have h6 : 0 < ‖Z * a p ^ 2 + t p‖ := by linarith
  exact ⟨.div (by fun_prop) (by fun_prop) (norm_pos_iff.1 h6), by rwa [norm_div, div_le_iff₀ h6]⟩

lemma an_Th {X a : ℂ → ℂ} {X' a' : ℝ → ℝ} (hZ : 1 ≤ Z) (s : ℕ) (eX : ∀ x : ℝ, X x = X' x)
    (ea : ∀ x : ℝ, a x = a' x)
    (h : ∀ p ∈ S, DifferentiableAt ℂ X p ∧ DifferentiableAt ℂ a p ∧ a p ≠ 0 ∧ ‖X p‖ ≤ 3 ∧ ‖X p / a p‖ ≤ 3 ∧
      ‖Z * a p ^ 2‖ ≤ 9 * ‖Z * a p ^ 2 + (X p ^ 2 + z)‖) :
    An S (fun x => Th m n z Z (X' x) (sg s * a' x)) (3 ^ m * 3 ^ n * 9) := by
  simp only [Th, mul_pow, sg_sq, one_mul]
  --> ⊢ An S (fun x => (X' x / (sg s * a' x)) ^ m * X' x ^ n * (Z * a' x ^ 2 / (Z * a' x ^ 2 + (X' x ^ 2 + z)))) (3 ^ m * 3 ^ n * 9)
  refine ((An.pow ⟨fun p => X p / a p / sg s, by simp [eX, ea, div_div, mul_comm], fun p hp => ?_⟩ m).mul
    (.pow ⟨X, eX, fun p hp => ?_⟩ n)).mul (an_rad (t := fun p => X p ^ 2 + z) hZ ea (by simp [eX]) fun p hp => ?_)
  --> p : ℂ;  hp : p ∈ S
  --> ⊢ DifferentiableAt ℂ (fun p => X p / a p / ↑(sg s)) p ∧ ‖(fun p => X p / a p / ↑(sg s)) p‖ ≤ 3
  all_goals obtain ⟨h1, h2, h3, h4, h5, h6⟩ := h p hp
  --> h1 : DifferentiableAt ℂ X p;  h2 : DifferentiableAt ℂ a p;  h3 : a p ≠ 0;  h4 : ‖X p‖ ≤ 3
  --> h5 : ‖X p / a p‖ ≤ 3;  h6 : ‖↑Z * a p ^ 2‖ ≤ 9 * ‖↑Z * a p ^ 2 + (X p ^ 2 + ↑z)‖
  · exact ⟨(h1.div h2 h3).div_const _, by simpa using h5⟩
  --> h1 : DifferentiableAt ℂ X p;  h2 : DifferentiableAt ℂ a p;  h3 : a p ≠ 0;  h4 : ‖X p‖ ≤ 3
  --> h5 : ‖X p / a p‖ ≤ 3;  h6 : ‖↑Z * a p ^ 2‖ ≤ 9 * ‖↑Z * a p ^ 2 + (X p ^ 2 + ↑z)‖
  --> ⊢ DifferentiableAt ℂ X p ∧ ‖X p‖ ≤ 3
  · exact ⟨h1, h4⟩
  --> h1 : DifferentiableAt ℂ X p;  h2 : DifferentiableAt ℂ a p;  h3 : a p ≠ 0;  h4 : ‖X p‖ ≤ 3
  --> h5 : ‖X p / a p‖ ≤ 3;  h6 : ‖↑Z * a p ^ 2‖ ≤ 9 * ‖↑Z * a p ^ 2 + (X p ^ 2 + ↑z)‖
  --> ⊢ DifferentiableAt ℂ a p ∧ DifferentiableAt ℂ (fun p => X p ^ 2 + ↑z) p ∧ a p ≠ 0 ∧ ‖↑Z * a p ^ 2‖ ≤ 9 * ‖↑Z * a p ^ 2 + (X p ^ 2 + ↑z)‖
  · exact ⟨h2, by fun_prop, h3, h6⟩

/-! ### In the outer variable -/

lemma Sec_norm {p : ℂ} (hp : p ∈ Sec) : p ≠ 0 ∧ ‖p⁻¹‖ ≤ 2 := by
  have := hp.1.trans (Complex.re_le_norm p)
  --> this : 1 / 2 ≤ ‖p‖
  exact ⟨norm_pos_iff.1 (by linarith), by rw [norm_inv]; /-> ⊢ ‖p‖⁻¹ ≤ 2 -/ exact inv_le_of_inv_le₀ two_pos (by linarith)⟩

lemma Sec_cone {p t : ℂ} (hp : p ∈ Sec) (h0 : 0 ≤ τ) (h1 : τ ≤ 1) (hZ : 1 ≤ Z) (ht : 0 ≤ t.re) {a : ℂ}
    (ha : a = τ * p + (1 - τ : ℝ) * p⁻¹) :
    a ≠ 0 ∧ ‖Z * a ^ 2‖ ≤ 9 * ‖Z * a ^ 2 + t‖ ∧ τ + (1 - τ) * ‖p⁻¹‖ ≤ 3 * ‖a‖ := by
  have p0 := norm_pos_iff.2 (Sec_norm hp).1
  --> p0 : 0 < ‖p‖
  obtain ⟨p1, p2⟩ := hp
  --> p1 : 1 / 2 ≤ p.re;  p2 : 5 * p.im ^ 2 ≤ 4 * p.re ^ 2
  obtain ⟨β, b0, hb⟩ : ∃ β, 0 ≤ β ∧ 1 - τ = β * ‖p‖ ^ 2 :=
    ⟨(1 - τ) / ‖p‖ ^ 2, div_nonneg (by linarith) (sq_nonneg _), by field_simp⟩
  have re : a.re = (τ + β) * p.re := by
    rw [ha, Complex.add_re, Complex.re_ofReal_mul, Complex.re_ofReal_mul, Complex.inv_re, ← Complex.sq_norm, hb]
    --> ⊢ τ * p.re + β * ‖p‖ ^ 2 * (p.re / ‖p‖ ^ 2) = (τ + β) * p.re
    field_simp
  have im : a.im = (τ - β) * p.im := by
    rw [ha, Complex.add_im, Complex.im_ofReal_mul, Complex.im_ofReal_mul, Complex.inv_im, ← Complex.sq_norm, hb]
    --> ⊢ τ * p.im + β * ‖p‖ ^ 2 * (-p.im / ‖p‖ ^ 2) = (τ - β) * p.im
    field_simp
    --> ⊢ p.im * (τ + -β) = p.im * (τ - β)
    ring
  have c : 5 * a.im ^ 2 ≤ 4 * a.re ^ 2 := by
    rw [re, im, mul_pow, mul_pow, mul_left_comm, mul_left_comm 4]
    --> ⊢ (τ - β) ^ 2 * (5 * p.im ^ 2) ≤ (τ + β) ^ 2 * (4 * p.re ^ 2)
    exact mul_le_mul (by linarith only [mul_nonneg h0 b0]) p2 (by positivity) (sq_nonneg _)
  have p3 : ‖p‖ ≤ 3 * p.re := le_of_sq_le_sq (by
    --> ⊢ ‖p‖ ^ 2 ≤ (3 * p.re) ^ 2
    rw [Complex.sq_norm, Complex.normSq_apply]
    --> ⊢ p.re * p.re + p.im * p.im ≤ (3 * p.re) ^ 2
    linarith only [p2, sq_nonneg p.re]) (by linarith only [p1])
  refine ⟨Complex.ne_zero_of_re_pos (re ▸ mul_pos ?_ (by linarith only [p1])), ?_, ?_⟩
  --> ⊢ 0 < τ + β
  · rcases b0.eq_or_lt with rfl | b0
    --> b0 : 0 ≤ 0;  hb : 1 - τ = 0 * ‖p‖ ^ 2;  re : a.re = (τ + 0) * p.re;  im : a.im = (τ - 0) * p.im
    --> ⊢ 0 < τ + 0
    · linarith only [hb]
    --> b0 : 0 < β
    · positivity
  --> ⊢ ‖↑Z * a ^ 2‖ ≤ 9 * ‖↑Z * a ^ 2 + t‖
  · have Z0 : 0 ≤ Z := by positivity
    grw [← Complex.re_le_norm (_ + t)]
    --> ⊢ ‖↑Z * a ^ 2‖ ≤ 9 * (↑Z * a ^ 2 + t).re
    rw [norm_mul, Complex.norm_of_nonneg Z0, norm_pow, Complex.sq_norm, Complex.normSq_apply, Complex.add_re,
      Complex.re_ofReal_mul, sq, Complex.mul_re]
    --> ⊢ Z * (a.re * a.re + a.im * a.im) ≤ 9 * (Z * (a.re * a.re - a.im * a.im) + t.re)
    linarith only [mul_le_mul_of_nonneg_left c Z0, ht]
  --> ⊢ τ + (1 - τ) * ‖p⁻¹‖ ≤ 3 * ‖a‖
  · grw [← Complex.re_le_norm a, hb, norm_inv, mul_assoc, sq, mul_self_mul_inv, p3, re]
    --> ⊢ τ + β * (3 * p.re) ≤ 3 * ((τ + β) * p.re)
    linarith only [mul_le_mul_of_nonneg_left p1 h0, h0]

lemma an_inv (t : ℕ) : An Sec (fun u => (sg t * u)⁻¹) 2 := by
  refine ⟨fun p => p⁻¹ * (sg t : ℂ)⁻¹, by simp, fun p hp => ?_⟩
  --> p : ℂ;  hp : p ∈ Sec
  --> ⊢ DifferentiableAt ℂ (fun p => p⁻¹ * (↑(sg t))⁻¹) p ∧ ‖(fun p => p⁻¹ * (↑(sg t))⁻¹) p‖ ≤ 2
  obtain ⟨h1, h2⟩ := Sec_norm hp
  --> h1 : p ≠ 0;  h2 : ‖p⁻¹‖ ≤ 2
  exact ⟨by fun_prop (disch := exact h1), by simpa using h2⟩

lemma an_cone (h0 : 0 ≤ τ) (h1 : τ ≤ 1) (hZ : 1 ≤ Z) (hz : 0 ≤ z) :
    An Sec (fun u => Z * (τ * u + (1 - τ) * u⁻¹) ^ 2 / (Z * (τ * u + (1 - τ) * u⁻¹) ^ 2 + z)) 9 :=
  an_rad (a := fun p => τ * p + (1 - τ : ℝ) * p⁻¹) (t := fun _ => z) hZ (by simp) (fun _ => rfl) fun p hp =>
    have h := Sec_cone (t := z) hp h0 h1 hZ hz rfl
    ⟨by fun_prop (disch := exact (Sec_norm hp).1), by fun_prop, h.1, h.2.1⟩

lemma an_aa (hZ : 1 ≤ Z) (hz : 0 ≤ z) (m t : ℕ) :
    An Sec (fun u => (sg t * u)⁻¹ ^ m * (Z * (sg t * u) ^ 2 / (Z * (sg t * u) ^ 2 + z))) (2 ^ m * 9) :=
  ((an_inv t).pow m).mul (by simpa [mul_pow] using an_cone zero_le_one le_rfl hZ hz)

lemma an_bb (hZ : 1 ≤ Z) (hz : 0 ≤ z) (m t : ℕ) :
    An Sec (fun u => (sg t * u)⁻¹ ^ m * (Z * (sg t * u)⁻¹ ^ 2 / (Z * (sg t * u)⁻¹ ^ 2 + z))) (2 ^ m * 9) :=
  ((an_inv t).pow m).mul (by simpa [mul_pow] using an_cone le_rfl zero_le_one hZ hz)

def Fp (m n : ℕ) (z Z s τ p : ℝ) : ℝ :=
  (1 - s * p⁻¹) * Th m n z Z (s * τ + (1 - τ) * p⁻¹) (s * (τ * p + (1 - τ) * p⁻¹))

lemma an_Fp (hZ : 1 ≤ Z) (hz : 1 ≤ z) (s : ℕ) (h0 : 0 ≤ τ) (h1 : τ ≤ 1) :
    An Sec (Fp m n z Z (sg s) τ) (3 * (3 ^ m * 3 ^ n * 9)) := by
  refine .mul ⟨fun p => 1 - sg s * p⁻¹, by simp, fun p hp => ?_⟩ (an_Th
    (X := fun p => sg s * τ + (1 - τ : ℝ) * p⁻¹) (a := fun p => τ * p + (1 - τ : ℝ) * p⁻¹) hZ s (by simp) (by simp)
    fun p hp => ?_)
  --> p : ℂ;  hp : p ∈ Sec
  --> ⊢ DifferentiableAt ℂ (fun p => 1 - ↑(sg s) * p⁻¹) p ∧ ‖(fun p => 1 - ↑(sg s) * p⁻¹) p‖ ≤ 3
  all_goals obtain ⟨p0, p1⟩ := Sec_norm hp
  --> p0 : p ≠ 0;  p1 : ‖p⁻¹‖ ≤ 2
  · refine ⟨by fun_prop (disch := exact p0), ?_⟩
    --> ⊢ ‖(fun p => 1 - ↑(sg s) * p⁻¹) p‖ ≤ 3
    grw [norm_sub_le, norm_mul, p1]
    --> ⊢ ‖1‖ + ‖↑(sg s)‖ * 2 ≤ 3
    norm_num
  --> p0 : p ≠ 0;  p1 : ‖p⁻¹‖ ≤ 2
  --> ⊢ DifferentiableAt ℂ (fun p => ↑(sg s) * ↑τ + ↑(1 - τ) * p⁻¹) p ∧ DifferentiableAt ℂ (fun p => ↑τ * p + ↑(1 - τ) * p⁻¹) p ∧ ↑τ * p + ↑(1 - τ) * p⁻¹ ≠ 0 ∧ ‖↑(sg s) * ↑τ + ↑(1 - τ) * p⁻¹‖ ≤ 3 ∧ ‖(↑(sg s) * ↑τ + ↑(1 - τ) * p⁻¹) / (↑τ * p + ↑(1 - τ) * p⁻¹)‖ ≤ 3 ∧ ‖↑Z * (↑τ * p + ↑(1 - τ) * p⁻¹) ^ 2‖ ≤ 9 * ‖↑Z * (↑τ * p + ↑(1 - τ) * p⁻¹) ^ 2 + ((↑(sg s) * ↑τ + ↑(1 - τ) * p⁻¹) ^ 2 + ↑z)‖
  have h2 := sub_nonneg.2 h1
  --> h2 : 0 ≤ 1 - τ
  have nX : ‖sg s * τ + (1 - τ : ℝ) * p⁻¹‖ ≤ τ + (1 - τ) * ‖p⁻¹‖ :=
    norm_add_le_of_le (by simp [abs_of_nonneg h0]) (by rw [norm_mul, Complex.norm_of_nonneg h2])
  have iX : |(sg s * τ + (1 - τ : ℝ) * p⁻¹).im| ≤ 1 := by
    rw [← Complex.ofReal_mul, Complex.add_im, Complex.ofReal_im, zero_add, Complex.im_ofReal_mul]
    --> ⊢ |(1 - τ) * p⁻¹.im| ≤ 1
    refine abs_mul_le_left (by rw [abs_of_nonneg h2]; linarith only [h0]) ?_
    --> ⊢ |p⁻¹.im| ≤ 1
    rw [Complex.inv_im, abs_div, abs_neg, Complex.normSq_apply, ← abs_mul_abs_self p.im]
    --> ⊢ |p.im| / |p.re * p.re + |p.im| * |p.im|| ≤ 1
    exact div_le_one_of_le₀ (le_abs.2 (.inl (by
      --> ⊢ |p.im| ≤ p.re * p.re + |p.im| * |p.im|
      linarith only [hp.1, sq_nonneg (|p.im| - 1 / 2), sq_nonneg (p.re - 1 / 2)]))) (abs_nonneg _)
  refine ⟨by fun_prop (disch := exact p0), by fun_prop (disch := exact p0), ?_⟩
  --> ⊢ ↑τ * p + ↑(1 - τ) * p⁻¹ ≠ 0 ∧ ‖↑(sg s) * ↑τ + ↑(1 - τ) * p⁻¹‖ ≤ 3 ∧ ‖(↑(sg s) * ↑τ + ↑(1 - τ) * p⁻¹) / (↑τ * p + ↑(1 - τ) * p⁻¹)‖ ≤ 3 ∧ ‖↑Z * (↑τ * p + ↑(1 - τ) * p⁻¹) ^ 2‖ ≤ 9 * ‖↑Z * (↑τ * p + ↑(1 - τ) * p⁻¹) ^ 2 + ((↑(sg s) * ↑τ + ↑(1 - τ) * p⁻¹) ^ 2 + ↑z)‖
  generalize sg s * τ + (1 - τ : ℝ) * p⁻¹ = X at nX iX
  --> X : ℂ;  nX : ‖X‖ ≤ τ + (1 - τ) * ‖p⁻¹‖;  iX : |X.im| ≤ 1
  --> ⊢ ↑τ * p + ↑(1 - τ) * p⁻¹ ≠ 0 ∧ ‖X‖ ≤ 3 ∧ ‖X / (↑τ * p + ↑(1 - τ) * p⁻¹)‖ ≤ 3 ∧ … ≤ 9 * ‖↑Z * (↑τ * p + ↑(1 - τ) * p⁻¹) ^ 2 + (X ^ 2 + ↑z)‖
  obtain ⟨c1, c2, c3⟩ := Sec_cone (t := X ^ 2 + z) hp h0 h1 hZ (by
    --> ⊢ 0 ≤ (X ^ 2 + ↑z).re
    rw [sq, Complex.add_re, Complex.mul_re, Complex.ofReal_re]
    --> ⊢ 0 ≤ X.re * X.re - X.im * X.im + z
    linarith only [hz, abs_le_one_iff_mul_self_le_one.1 iX, sq_nonneg X.re]) rfl
  --> c1 : ↑τ * p + ↑(1 - τ) * p⁻¹ ≠ 0
  --> c2 : ‖↑Z * (↑τ * p + ↑(1 - τ) * p⁻¹) ^ 2‖ ≤ 9 * ‖↑Z * (↑τ * p + ↑(1 - τ) * p⁻¹) ^ 2 + (X ^ 2 + ↑z)‖
  --> c3 : τ + (1 - τ) * ‖p⁻¹‖ ≤ 3 * ‖↑τ * p + ↑(1 - τ) * p⁻¹‖
  refine ⟨c1, by grw [nX, p1]; linarith only [h0], ?_, c2⟩
  --> ⊢ ‖X / (↑τ * p + ↑(1 - τ) * p⁻¹)‖ ≤ 3
  rw [norm_div, div_le_iff₀ (norm_pos_iff.2 c1)]
  --> ⊢ ‖X‖ ≤ 3 * ‖↑τ * p + ↑(1 - τ) * p⁻¹‖
  exact nX.trans c3

/-- The integral along a piece of the line `x + u = p + s`. -/
def Dd (m n : ℕ) (z Z s p : ℝ) : ℝ := s * ∫ X in p⁻¹..s, Th m n z Z X ((p + s) * X - 1)

lemma Dd_eq (s : ℕ) {p : ℝ} (hp : 1 < p) : Dd m n z Z (sg s) p = ∫ τ in Ioc 0 1, Fp m n z Z (sg s) τ p := by
  have := intervalIntegral.smul_integral_comp_add_mul (a := 0) (b := 1)
    (fun X => Th m n z Z X ((p + sg s) * X - 1)) (sg s - p⁻¹) p⁻¹
  --> this : (sg s - p⁻¹) • ∫ (x : ℝ) in 0..1, Th m n z Z (p⁻¹ + (sg s - p⁻¹) * x) ((p + sg s) * (p⁻¹ + (sg s - p⁻¹) * x) - 1) = ∫ (x : ℝ) in p⁻¹ + (sg s - p⁻¹) * 0..p⁻¹ + (sg s - p⁻¹) * 1, Th m n z Z x ((p + sg s) * x - 1)
  rw [mul_zero, add_zero, mul_one, add_sub_cancel] at this
  --> this : … = ∫ (x : ℝ) in p⁻¹..sg s, Th m n z Z x ((p + sg s) * x - 1)
  rw [Dd, ← this, intervalIntegral.integral_of_le zero_le_one, smul_eq_mul, ← mul_assoc, ← integral_const_mul]
  --> ⊢ ∫ (a : ℝ) in Ioc 0 1, sg s * (sg s - p⁻¹) * Th m n z Z (p⁻¹ + (sg s - p⁻¹) * a) ((p + sg s) * (p⁻¹ + (sg s - p⁻¹) * a) - 1) ∂volume = …
  congr 1 with τ
  --> τ : ℝ
  --> ⊢ sg s * (sg s - p⁻¹) * Th m n z Z (p⁻¹ + (sg s - p⁻¹) * τ) ((p + sg s) * (p⁻¹ + (sg s - p⁻¹) * τ) - 1) = Fp m n z Z (sg s) τ p
  have e : p * p⁻¹ = 1 := mul_inv_cancel₀ (by positivity)
  exact congrArg₂ _ (by linear_combination sg_sq s)
    (congrArg₂ _ (by ring) (by linear_combination τ * sg_sq s + (1 - τ) * e))

lemma Outer.param {N : ℕ} {p om : ℕ → ℝ} {μ μ0 e M : ℝ} {F : ℝ → ℝ → ℝ} {D : ℝ → ℝ} (R : Outer N p om μ0 e)
    (hμ : |μ| ≤ μ0) (hp : ∀ i < N, 1 < p i) (hF : Measurable (Function.uncurry F))
    (h : ∀ τ ∈ Ioc 0 1, An Sec (F τ) M) (hD : ∀ t, 1 < t → D t = ∫ τ in Ioc 0 1, F τ t) :
    IntegrableOn (fun t => gs (t - μ) * D t) (Ioi 1) ∧
      |(∫ t in Ioi 1, gs (t - μ) * D t) - ∑ i ∈ Finset.range N, om i * gs (p i - μ) * D (p i)| ≤ e * M := by
  have i1 : Integrable (Function.uncurry fun t τ => gs (t - μ) * F τ t)
      ((volume.restrict (Ioi 1)).prod (volume.restrict (Ioc 0 1))) := by
    refine ((integrable_gs' μ).restrict.mul_prod (integrable_const M)).mono' (by fun_prop) ?_
    --> ⊢ ∀ᵐ (a : ℝ × ℝ) ∂(volume.restrict (Ioi 1)).prod (volume.restrict (Ioc 0 1)), ‖Function.uncurry (fun t τ => gs (t - μ) * F τ t) a‖ ≤ gs (a.1 - μ) * M
    rw [Measure.prod_restrict]
    --> ⊢ ∀ᵐ (a : ℝ × ℝ) ∂(volume.prod volume).restrict (Ioi 1 ×ˢ Ioc 0 1), …
    exact ae_restrict_of_forall_mem (measurableSet_Ioi.prod measurableSet_Ioc) fun x hx => (h _ hx.2).gs_le μ hx.1
  have i2 (i) (hi : i ∈ Finset.range N) : IntegrableOn (fun τ => om i * gs (p i - μ) * F τ (p i)) (Ioc 0 1) :=
    .const_mul (.of_bound (by fun_prop) M (ae_restrict_of_forall_mem measurableSet_Ioc fun τ hτ =>
      ((h τ hτ).real (mem_Sec (hp i (Finset.mem_range.1 hi)))).2)) _
  have e1 : EqOn (fun t => ∫ τ in Ioc 0 1, gs (t - μ) * F τ t) (fun t => gs (t - μ) * D t) (Ioi 1) :=
    fun t ht => by simp only [integral_const_mul, hD t ht]
  refine ⟨IntegrableOn.congr_fun i1.integral_prod_left e1 measurableSet_Ioi, ?_⟩
  --> ⊢ |(∫ (t : ℝ) in Ioi 1, gs (t - μ) * D t) - ∑ i ∈ Finset.range N, om i * gs (p i - μ) * D (p i)| ≤ e * M
  have := norm_setIntegral_le_of_norm_le_const (μ := volume) measure_Ioc_lt_top fun τ hτ =>
    (norm_eq_abs _).trans_le (R μ hμ _ _ (h τ hτ))
  --> this : ‖∫ (x : ℝ) in Ioc 0 1, (∫ (t : ℝ) in Ioi 1, gs (t - μ) * F x t) - ∑ i ∈ Finset.range N, om i * gs (p i - μ) * F x (p i)‖ ≤ e * M * volume.real (Ioc 0 1)
  refine abs_le_of_eq this ?_ (by simp)
  --> ⊢ … = ∫ (x : ℝ) in Ioc 0 1, (∫ (t : ℝ) in Ioi 1, gs (t - μ) * F x t) - ∑ i ∈ Finset.range N, om i * gs (p i - μ) * F x (p i)
  rw [← setIntegral_congr_fun measurableSet_Ioi e1, integral_integral_swap i1,
    integral_sub (by exact i1.integral_prod_right) (integrable_finsetSum _ i2), integral_finsetSum _ i2]
  --> ⊢ (∫ (y : ℝ) in Ioc 0 1, ∫ (x : ℝ) in Ioi 1, gs (x - μ) * F y x) - … = (∫ (a : ℝ) in Ioc 0 1, ∫ (t : ℝ) in Ioi 1, gs (t - μ) * F a t) - ∑ i ∈ Finset.range N, ∫ (a : ℝ) in Ioc 0 1, om i * gs (p i - μ) * F a (p i)
  exact congrArg _ (Finset.sum_congr rfl fun i hi => by rw [integral_const_mul, hD _ (hp i (Finset.mem_range.1 hi))])

/-! ### In the inner variable -/

def InnerOK (p s : ℝ) (N : ℕ) (X w : ℕ → ℝ) (e : ℝ) : Prop := ∀ m n z Z, 1 ≤ z → 1 ≤ Z →
  |Dd m n z Z s p - ∑ c ∈ Finset.range N, w c * Th m n z Z (X c) ((p + s) * X c - 1)| ≤ e * (3 ^ m * 3 ^ n)

lemma norm_one_add_exp (s : ℕ) (t : ℂ) : ‖1 + sg s * Complex.exp t‖ ≤ exp ‖t‖ + sg s := by
  rcases sg_cases s with h | h <;> rw [h]
  --> h : sg s = 1  ⊢ ‖1 + ↑1 * Complex.exp t‖ ≤ rexp ‖t‖ + 1
  · grw [norm_add_le, ← Complex.norm_exp_le_exp_norm]
    --> ⊢ ‖1‖ + ‖↑1 * Complex.exp t‖ ≤ ‖Complex.exp t‖ + 1
    simp [add_comm]
  --> h : sg s = -1  ⊢ ‖1 + ↑(-1) * Complex.exp t‖ ≤ rexp ‖t‖ + -1
  · simpa [← sub_eq_add_neg, norm_sub_rev] using Complex.norm_exp_sub_sum_le_exp_norm_sub_sum t 1

lemma inner_rad (hZ : 1 ≤ Z) (hz : 1 ≤ z) (s : ℕ) {σ : ℝ} (hσ : 0 < σ) {t : ℂ} (h1 : 1 / 9 ≤ cos t.im)
    (h2 : 0 ≤ (cos t.im - 1 / 9) * σ ^ 2 + cos t.im + sg s) :
    ‖Z * Complex.exp t ^ 2‖ ≤ 9 * ‖Z * Complex.exp t ^ 2 + (((1 + sg s * Complex.exp t) / σ) ^ 2 + z)‖ := by
  obtain ⟨k, k0, hk⟩ : ∃ k, 0 < k ∧ σ = k⁻¹ := ⟨σ⁻¹, inv_pos.2 hσ, (inv_inv σ).symm⟩
  have e : Z * Complex.exp t ^ 2 + (((1 + sg s * Complex.exp t) / σ) ^ 2 + z) = Complex.exp t *
      ((Z + k ^ 2 : ℝ) * Complex.exp t + (z + k ^ 2 : ℝ) * Complex.exp (-t) + (2 * sg s * k ^ 2 : ℝ)) := by
    have a : (sg s : ℂ) ^ 2 = 1 := by exact_mod_cast sg_sq s
    have b : Complex.exp t * Complex.exp (-t) = 1 := by simp [← Complex.exp_add]
    push_cast [hk, div_inv_eq_mul]
    --> ⊢ ↑Z * Complex.exp t ^ 2 + (((1 + ↑(sg s) * Complex.exp t) * ↑k) ^ 2 + ↑z) = Complex.exp t * ((↑Z + ↑k ^ 2) * Complex.exp t + (↑z + ↑k ^ 2) * Complex.exp (-t) + 2 * ↑(sg s) * ↑k ^ 2)
    linear_combination (k * Complex.exp t) ^ 2 * a - (z + k ^ 2) * b
  rw [e, norm_mul, norm_mul]
  --> ⊢ ‖↑Z‖ * ‖Complex.exp t ^ 2‖ ≤ 9 * (‖Complex.exp t‖ * ‖↑(Z + k ^ 2) * Complex.exp t + ↑(z + k ^ 2) * Complex.exp (-t) + ↑(2 * sg s * k ^ 2)‖)
  grw [← Complex.re_le_norm (_ + _)]
  --> ⊢ ‖↑Z‖ * ‖Complex.exp t ^ 2‖ ≤ 9 * (‖Complex.exp t‖ * (… + ↑(2 * sg s * k ^ 2)).re)
  simp only [Complex.norm_of_nonneg (zero_le_one.trans hZ), norm_pow, Complex.norm_exp, Complex.add_re,
    Complex.re_ofReal_mul, Complex.ofReal_re, Complex.exp_re, Complex.neg_im, Complex.neg_re, cos_neg]
  --> ⊢ Z * rexp t.re ^ 2 ≤ 9 * (rexp t.re * ((Z + k ^ 2) * (rexp t.re * cos t.im) + (z + k ^ 2) * (rexp (-t.re) * cos t.im) + 2 * sg s * k ^ 2))
  have c : 0 ≤ exp t.re + exp (-t.re) - 2 := by linarith only [add_one_le_exp t.re, add_one_le_exp (-t.re)]
  have h3 : 0 ≤ cos t.im - 1 / 9 + (cos t.im + sg s) * k ^ 2 :=
    (mul_nonneg h2 (sq_nonneg k)).trans_eq (by rw [hk]; field_simp; /-> ⊢ cos t.im * 9 - 1 + cos t.im * 9 * k ^ 2 + 9 * k ^ 2 * sg s = cos t.im * 9 - 1 + 9 * k ^ 2 * (cos t.im + sg s) -/ ring)
  have h4 : 0 ≤ cos t.im := by linarith only [h1]
  rw [← sub_nonneg] at h1 hz hZ
  --> hZ : 0 ≤ Z - 1;  hz : 0 ≤ z - 1;  h1 : 0 ≤ cos t.im - 1 / 9
  have : 0 ≤ exp t.re * ((cos t.im - 1 / 9) * (Z - 1) * exp t.re + (cos t.im * (z - 1) + 1 / 9) * exp (-t.re) +
    (cos t.im - 1 / 9 + cos t.im * k ^ 2) * (exp t.re + exp (-t.re) - 2) +
    2 * (cos t.im - 1 / 9 + (cos t.im + sg s) * k ^ 2)) := by positivity
  linarith only [this]

lemma inner_of_rule {P N s : ℕ} {x gw X w : ℕ → ℝ} {p l e : ℝ} (R : Rule N x gw e) (hp : 1 < p) (hP : 0 < P)
    (hl : l = log p / P) (h1 : p * exp l + sg s ≤ 3 * (p + sg s)) (h2 : 2 * l ≤ π) (h3 : 1 / 9 ≤ cos (2 * l))
    (h4 : 0 ≤ (cos (2 * l) - 1 / 9) * (p + sg s) ^ 2 + cos (2 * l) + sg s)
    (hX : ∀ c < P * N, X c = (1 + sg s * exp (l * (2 * (c / N : ℕ) + 1 - P + x (c % N)))) / (p + sg s))
    (hw : ∀ c < P * N, w c = l * gw (c % N) * (exp (l * (2 * (c / N : ℕ) + 1 - P + x (c % N))) / (p + sg s))) :
    InnerOK p (sg s) (P * N) X w (e * log p * (p * exp l / (p + sg s) * 9)) := by
  intro m n z Z hz hZ
  --> m n : ℕ;  z Z : ℝ;  hz : 1 ≤ z;  hZ : 1 ≤ Z
  --> ⊢ |Dd m n z Z (sg s) p - ∑ c ∈ Finset.range (P * N), w c * Th m n z Z (X c) ((p + sg s) * X c - 1)| ≤ e * log p * (p * rexp l / (p + sg s) * 9) * (3 ^ m * 3 ^ n)
  have p0 : 0 < p := by positivity
  have σ0 : 0 < p + sg s := by rcases sg_cases s with h | h <;> linarith only [h, hp]
  have l0 : 0 ≤ l := hl ▸ div_nonneg (log_pos hp).le P.cast_nonneg
  have hT : P * l = log p := by rw [hl]; /-> ⊢ ↑P * (log p / ↑P) = log p -/ field_simp
  have ex {t : ℂ} (ht : ‖t‖ ≤ P * l + l) : exp ‖t‖ ≤ p * exp l := by grw [ht, hT, exp_add, exp_log p0]
  have bX {t : ℂ} (ht : ‖t‖ ≤ P * l + l) : ‖(1 + sg s * Complex.exp t) / (p + sg s : ℝ)‖ ≤ 3 := by
    grw [norm_div, Complex.norm_of_nonneg σ0.le, div_le_iff₀ σ0, norm_one_add_exp, ex ht, h1]
  have an : An {z | ‖z‖ ≤ P * l + l ∧ |z.im| ≤ 2 * l}
      (fun t => exp t / (p + sg s) * Th m n z Z ((1 + sg s * exp t) / (p + sg s)) (sg s * exp t))
      (p * exp l / (p + sg s) * (3 ^ m * 3 ^ n * 9)) := by
    refine .mul ⟨fun t => Complex.exp t / (p + sg s : ℝ), by simp, fun t ht => ⟨by fun_prop, ?_⟩⟩
      (an_Th (X := fun t => (1 + sg s * Complex.exp t) / (p + sg s : ℝ)) (a := Complex.exp) hZ s (by simp) (by simp)
        fun t ht => ⟨by fun_prop, by fun_prop, Complex.exp_ne_zero t, bX ht.1, ?_, ?_⟩)
    --> t : ℂ;  ht : t ∈ {z | ‖z‖ ≤ ↑P * l + l ∧ |z.im| ≤ 2 * l}
    --> ⊢ ‖(fun t => Complex.exp t / ↑(p + sg s)) t‖ ≤ p * rexp l / (p + sg s)
    · grw [norm_div, Complex.norm_of_nonneg σ0.le, Complex.norm_exp_le_exp_norm, ex ht.1]
    --> t : ℂ;  ht : t ∈ {z | ‖z‖ ≤ ↑P * l + l ∧ |z.im| ≤ 2 * l}
    --> ⊢ ‖(1 + ↑(sg s) * Complex.exp t) / ↑(p + sg s) / Complex.exp t‖ ≤ 3
    · have a : (sg s : ℂ) ^ 2 = 1 := by exact_mod_cast sg_sq s
      have : (1 + sg s * Complex.exp t) / Complex.exp t = sg s * (1 + sg s * Complex.exp (-t)) := by
        rw [Complex.exp_neg, add_div, mul_div_cancel_right₀ _ (Complex.exp_ne_zero t)]
        --> ⊢ 1 / Complex.exp t + ↑(sg s) = ↑(sg s) * (1 + ↑(sg s) * (Complex.exp t)⁻¹)
        linear_combination -a / Complex.exp t
      rw [div_right_comm, this, mul_div_assoc, norm_mul, Complex.norm_real, norm_eq_abs, abs_sg, one_mul]
      --> ⊢ ‖(1 + ↑(sg s) * Complex.exp (-t)) / ↑(p + sg s)‖ ≤ 3
      exact bX ((norm_neg t).trans_le ht.1)
    --> t : ℂ;  ht : t ∈ {z | ‖z‖ ≤ ↑P * l + l ∧ |z.im| ≤ 2 * l}
    --> ⊢ ‖↑Z * Complex.exp t ^ 2‖ ≤ 9 * ‖↑Z * Complex.exp t ^ 2 + (((1 + ↑(sg s) * Complex.exp t) / ↑(p + sg s)) ^ 2 + ↑z)‖
    · have : cos (2 * l) ≤ cos t.im := cos_abs t.im ▸ cos_le_cos_of_nonneg_of_le_pi (abs_nonneg _) h2 ht.2
      exact inner_rad hZ hz s σ0 (h3.trans this) (by grw [← this]; /-> ⊢ 0 ≤ (cos (2 * l) - 1 / 9) * (p + sg s) ^ 2 + cos (2 * l) + sg s -/ exact h4)
  have e1 (a : ℝ) : (p + sg s) * ((1 + sg s * a) / (p + sg s)) - 1 = sg s * a := by
    rw [mul_div_cancel₀ _ σ0.ne', add_sub_cancel_left]
  refine abs_le_of_eq (R.composite l0 an) (congrArg₂ _ ?_ (Finset.sum_congr rfl fun c hc => ?_))
    (le_of_eq (by rw [hT]; /-> ⊢ e * log p * (p * rexp l / (p + sg s) * (3 ^ m * 3 ^ n * 9)) = … -/ ring))
  --> ⊢ Dd m n z Z (sg s) p = ∫ (t : ℝ) in -(↑P * l)..↑P * l, rexp t / (p + sg s) * Th m n z Z ((1 + sg s * rexp t) / (p + sg s)) (sg s * rexp t)
  · have a := intervalIntegral.smul_integral_comp_add_mul (a := p⁻¹) (b := p)
      (fun X => Th m n z Z X ((p + sg s) * X - 1)) (sg s / (p + sg s)) (1 / (p + sg s))
    --> a : (sg s / (p + sg s)) • ∫ (x : ℝ) in p⁻¹..p, Th m n z Z (1 / (p + sg s) + sg s / (p + sg s) * x) ((p + sg s) * (1 / (p + sg s) + sg s / (p + sg s) * x) - 1) = ∫ (x : ℝ) in 1 / (p + sg s) + sg s / (p + sg s) * p⁻¹..1 / (p + sg s) + sg s / (p + sg s) * p, Th m n z Z x ((p + sg s) * x - 1)
    have b := intervalIntegral.integral_comp_mul_deriv_of_deriv_nonneg (a := -log p) (b := log p)
      (g := fun a => Th m n z Z ((1 + sg s * a) / (p + sg s)) (sg s * a)) continuousOn_exp
      (fun t _ => hasDerivAt_exp t) fun t _ => exp_nonneg t
    --> b : ∫ (x : ℝ) in -log p..log p, ((fun a => Th m n z Z ((1 + sg s * a) / (p + sg s)) (sg s * a)) ∘ rexp) x * rexp x = ∫ (u : ℝ) in rexp (-log p)..rexp (log p), Th m n z Z ((1 + sg s * u) / (p + sg s)) (sg s * u)
    simp only [div_mul_eq_mul_div, ← add_div, e1] at a
    --> a : (sg s / (p + sg s)) • ∫ (x : ℝ) in p⁻¹..p, Th m n z Z ((1 + sg s * x) / (p + sg s)) (sg s * x) = ∫ (x : ℝ) in (1 + sg s * p⁻¹) / (p + sg s)..(1 + sg s * p) / (p + sg s), Th m n z Z x ((p + sg s) * x - 1)
    rw [show (1 + sg s * p⁻¹) / (p + sg s) = p⁻¹ by field_simp,
      div_eq_of_eq_mul σ0.ne' (by linear_combination -sg_sq s : 1 + sg s * p = sg s * _)] at a
    --> a : … = ∫ (x : ℝ) in p⁻¹..sg s, Th m n z Z x ((p + sg s) * x - 1)
    rw [exp_neg, exp_log p0] at b
    --> b : … = ∫ (u : ℝ) in p⁻¹..p, …
    rw [Dd, ← a, ← b, hT, smul_eq_mul, ← mul_assoc, ← mul_div_assoc, ← sq, sg_sq, ← intervalIntegral.integral_const_mul]
    --> ⊢ ∫ (x : ℝ) in -log p..log p, 1 / (p + sg s) * (((fun a => Th m n z Z ((1 + sg s * a) / (p + sg s)) (sg s * a)) ∘ rexp) x * rexp x) = ∫ (t : ℝ) in -log p..log p, …
    exact intervalIntegral.integral_congr fun t _ => by simp only [Function.comp]; /-> t : ℝ;  x✝ : t ∈ uIcc (-log p) (log p)  ⊢ 1 / (p + sg s) * (… * rexp t) = rexp t / (p + sg s) * Th m n z Z ((1 + sg s * rexp t) / (p + sg s)) (sg s * rexp t) -/ ring
  --> c : ℕ;  hc : c ∈ Finset.range (P * N)
  --> ⊢ … = l * gw (c % N) * (rexp (l * (2 * ↑(c / N) + 1 - ↑P + x (c % N))) / (p + sg s) * Th m n z Z ((1 + sg s * rexp (l * (2 * ↑(c / N) + 1 - ↑P + x (c % N)))) / (p + sg s)) (sg s * rexp (l * (2 * ↑(c / N) + 1 - ↑P + x (c % N)))))
  · rw [Finset.mem_range] at hc
    --> hc : c < P * N
    rw [hX c hc, hw c hc, e1, mul_assoc]

/-! ### The double integral, by lines `x + u = σ` -/

def WW (m n : ℕ) (z Z σ X : ℝ) : ℝ := ind X * if |X| < |σ * X - 1| then Th m n z Z X (σ * X - 1) else 0

@[fun_prop] lemma measurable_WW : Measurable fun p : ℝ × ℝ => WW m n z Z p.1 p.2 :=
  .mul (by fun_prop) (.ite (measurableSet_lt (by fun_prop) (by fun_prop)) (by unfold Th; fun_prop) measurable_const)

lemma abs_WW_le (hZ : 1 ≤ Z) (hz : 1 ≤ z) (σ X : ℝ) : |WW m n z Z σ X| ≤ ind X := by
  refine (abs_ind_mul fun hX => ?_).trans (mul_one _).le
  --> hX : |X| ≤ 1  ⊢ |if |X| < |σ * X - 1| then Th m n z Z X (σ * X - 1) else 0| ≤ 1
  split_ifs with h
  --> h : |X| < |σ * X - 1|  ⊢ |Th m n z Z X (σ * X - 1)| ≤ 1
  · refine abs_mul_le_left (abs_mul_le_left (abs_pow_le_one' ?_ m) (abs_pow_le_one' hX n))
      (abs_div_le_one (by positivity) (le_add_of_nonneg_right (by positivity)))
    --> ⊢ |X / (σ * X - 1)| ≤ 1
    rw [abs_div]
    --> ⊢ |X| / |σ * X - 1| ≤ 1
    exact div_le_one_of_le₀ h.le (abs_nonneg _)
  --> h : ¬|X| < |σ * X - 1|  ⊢ |0| ≤ 1
  · simp

lemma integral_WW_sg (t : ℕ) (σ : ℝ) : ∫ X, WW m n z Z (sg t * σ) X = sg t ^ (m + n) * ∫ X, WW m n z Z σ X := by
  rcases sg_cases t with h | h <;> rw [h]
  --> h : sg t = 1  ⊢ ∫ (X : ℝ), WW m n z Z (1 * σ) X = 1 ^ (m + n) * ∫ (X : ℝ), WW m n z Z σ X
  · simp
  --> h : sg t = -1  ⊢ ∫ (X : ℝ), WW m n z Z (-1 * σ) X = (-1) ^ (m + n) * ∫ (X : ℝ), WW m n z Z σ X
  rw [← integral_neg_eq_self, ← integral_const_mul]
  --> ⊢ ∫ (x : ℝ), WW m n z Z (-1 * σ) (-x) = ∫ (a : ℝ), (-1) ^ (m + n) * WW m n z Z σ a
  congr 1 with X
  --> X : ℝ  ⊢ WW m n z Z (-1 * σ) (-X) = (-1) ^ (m + n) * WW m n z Z σ X
  simp only [WW, ind, Th, abs_neg, neg_one_mul, neg_mul_neg, neg_div, neg_pow X, neg_pow (X / _)]
  --> ⊢ ((if |X| ≤ 1 then 1 else 0) * if |X| < |σ * X - 1| then (-1) ^ m * (X / (σ * X - 1)) ^ m * ((-1) ^ n * X ^ n) * (Z * (σ * X - 1) ^ 2 / (Z * (σ * X - 1) ^ 2 + ((-1) ^ 2 * X ^ 2 + z))) else 0) = (-1) ^ (m + n) * ((if |X| ≤ 1 then 1 else 0) * if |X| < |σ * X - 1| then (X / (σ * X - 1)) ^ m * X ^ n * (Z * (σ * X - 1) ^ 2 / (Z * (σ * X - 1) ^ 2 + (X ^ 2 + z))) else 0)
  split_ifs <;> ring

lemma region_iff {σ X : ℝ} (hσ : 0 < σ) (h1 : X ≠ -1) (h2 : X ≠ 1) :
    |X| ≤ 1 ∧ |X| < |σ * X - 1| ↔ X ∈ Ioo (-1) (σ + 1)⁻¹ ∨ 1 < σ - 1 ∧ X ∈ Ioo (σ - 1)⁻¹ 1 := by
  have e : 1 < σ - 1 ∧ X ∈ Ioo (σ - 1)⁻¹ 1 ↔ 1 < σ - 1 ∧ 1 < X * (σ - 1) ∧ X < 1 :=
    and_congr_right fun h => by rw [mem_Ioo, inv_lt_iff_one_lt_mul₀ (by linarith)]
  rw [e, mem_Ioo, ← one_div, lt_div_iff₀ (by linarith), mul_add, mul_sub, mul_comm X]
  --> ⊢ |X| ≤ 1 ∧ |X| < |σ * X - 1| ↔ -1 < X ∧ σ * X + X * 1 < 1 ∨ 1 < σ - 1 ∧ 1 < σ * X - X * 1 ∧ X < 1
  have a (h : 0 ≤ X) (g : σ ≤ 2) : σ * X ≤ 2 * X := mul_le_mul_of_nonneg_right g h
  have b (h : X < 0) : σ * X < 0 := mul_neg_of_pos_of_neg hσ h
  have c (h : X < 0) (g : 1 < σ) : σ * X < X := by linarith only [mul_lt_mul_of_neg_left g h]
  have d (h : 0 < X) : 0 < σ * X := mul_pos hσ h
  generalize σ * X = u at a b c d
  --> u : ℝ;  a : 0 ≤ X → σ ≤ 2 → u ≤ 2 * X;  b : X < 0 → u < 0;  c : X < 0 → 1 < σ → u < X
  --> d : 0 < X → 0 < u
  --> ⊢ |X| ≤ 1 ∧ |X| < |u - 1| ↔ -1 < X ∧ u + X * 1 < 1 ∨ 1 < σ - 1 ∧ 1 < u - X * 1 ∧ X < 1
  rw [abs_le, h1.symm.le_iff_lt, h2.le_iff_lt, lt_abs, abs_lt, abs_lt]
  --> ⊢ (-1 < X ∧ X < 1) ∧ (-(u - 1) < X ∧ X < u - 1 ∨ - -(u - 1) < X ∧ X < -(u - 1)) ↔ …
  clear * - a b c d
  grind

lemma integral_WW (hZ : 1 ≤ Z) (hz : 1 ≤ z) (σ : ℝ) : (Ioi 0).indicator (fun σ => ∫ X, WW m n z Z σ X) σ =
    ∑ s ∈ Finset.range 2, (Ioi 1).indicator (Dd m n z Z (sg s)) (σ - sg s) := by
  simp only [Finset.sum_range_succ, Finset.sum_range_zero, zero_add, sg, pow_zero, pow_one, indicator_apply,
    mem_Ioi, Dd, sub_add_cancel]
  --> ⊢ (if 0 < σ then ∫ (X : ℝ), WW m n z Z σ X else 0) = (if 1 < σ - 1 then 1 * ∫ (X : ℝ) in (σ - 1)⁻¹..1, Th m n z Z X (σ * X - 1) else 0) + if 1 < σ - -1 then -1 * ∫ (X : ℝ) in (σ - -1)⁻¹..-1, Th m n z Z X (σ * X - 1) else 0
  rcases le_or_gt σ 0 with hσ | hσ
  --> hσ : σ ≤ 0
  · rw [if_neg hσ.not_gt, if_neg (by linarith), if_neg (by linarith), add_zero]
  --> hσ : 0 < σ
  let A := {_X | 1 < σ - 1} ∩ Ioo (σ - 1)⁻¹ 1
  have mA : MeasurableSet A := .inter (.const _) measurableSet_Ioo
  have e : WW m n z Z σ =ᵐ[volume] (Ioo (-1) (σ + 1)⁻¹ ∪ A).indicator fun X => Th m n z Z X (σ * X - 1) := by
    filter_upwards [ae_ne_real (-1), ae_ne_real 1] with X h1 h2
    --> X : ℝ;  h1 : X ≠ -1;  h2 : X ≠ 1
    --> ⊢ WW m n z Z σ X = (Ioo (-1) (σ + 1)⁻¹ ∪ A).indicator (fun X => Th m n z Z X (σ * X - 1)) X
    classical
    rw [WW, ind, ite_zero_mul_ite_zero, one_mul, indicator_apply]
    --> ⊢ (if |X| ≤ 1 ∧ |X| < |σ * X - 1| then Th m n z Z X (σ * X - 1) else 0) = if X ∈ Ioo (-1) (σ + 1)⁻¹ ∪ A then Th m n z Z X (σ * X - 1) else 0
    exact if_congr (region_iff hσ h1 h2) rfl rfl
  have i := (integrable_of_abs_le integrable_ind (by fun_prop) (abs_WW_le hZ hz σ)).congr e
  --> i : Integrable ((Ioo (-1) (σ + 1)⁻¹ ∪ A).indicator fun X => Th m n z Z X (σ * X - 1)) volume
  rw [integrable_indicator_iff (measurableSet_Ioo.union mA), integrableOn_union] at i
  --> i : IntegrableOn (fun X => Th m n z Z X (σ * X - 1)) (Ioo (-1) (σ + 1)⁻¹) volume ∧ IntegrableOn (fun X => Th m n z Z X (σ * X - 1)) A volume
  have dj : Disjoint (Ioo (-1) (σ + 1)⁻¹) A := disjoint_left.2 fun X h ⟨(g1 : 1 < σ - 1), g2⟩ =>
    (g2.1.trans h.2).not_ge (inv_anti₀ (one_pos.trans g1) (by linarith only))
  rw [if_pos hσ, integral_congr_ae e, integral_indicator (measurableSet_Ioo.union mA), setIntegral_union dj mA i.1 i.2,
    add_comm]
  --> ⊢ ∫ (x : ℝ) in A, Th m n z Z x (σ * x - 1) ∂volume + ∫ (x : ℝ) in Ioo (-1) (σ + 1)⁻¹, Th m n z Z x (σ * x - 1) ∂volume = …
  congr 1
  --> ⊢ … = if 1 < σ - 1 then … else 0
  · split_ifs with h
    --> h : 1 < σ - 1
    --> ⊢ ∫ (x : ℝ) in A, Th m n z Z x (σ * x - 1) ∂volume = 1 * ∫ (x : ℝ) in (σ - 1)⁻¹..1, Th m n z Z x (σ * x - 1)
    · rw [intervalIntegral.integral_of_le (inv_le_one_of_one_le₀ h.le), integral_Ioc_eq_integral_Ioo]
      --> ⊢ … = 1 * ∫ (t : ℝ) in Ioo (σ - 1)⁻¹ 1, Th m n z Z t (σ * t - 1) ∂volume
      simp [A, h]
    --> h : ¬1 < σ - 1  ⊢ ∫ (x : ℝ) in A, Th m n z Z x (σ * x - 1) ∂volume = 0
    · simp [A, h]
  --> ⊢ ∫ (x : ℝ) in Ioo (-1) (σ + 1)⁻¹, Th m n z Z x (σ * x - 1) ∂volume = if 1 < σ - -1 then -1 * ∫ (X : ℝ) in (σ - -1)⁻¹..-1, Th m n z Z X (σ * X - 1) else 0
  · rw [if_pos (by linarith), neg_one_mul, ← intervalIntegral.integral_symm, sub_neg_eq_add,
      intervalIntegral.integral_of_le (neg_one_lt_zero.le.trans (by positivity)), integral_Ioc_eq_integral_Ioo]

theorem double_quad {N : ℕ} {p om : ℕ → ℝ} {E e : ℝ} (R : Outer N p om (|E| + 1) e) (hp : ∀ i < N, 1 < p i)
    (hZ : 1 ≤ Z) (hz : 1 ≤ z) (m n : ℕ) :
    |(∫ u, ∫ X, gs (u + X⁻¹ - E) * WW m n z Z (u + X⁻¹) X) - ∑ s ∈ Finset.range 2, ∑ t ∈ Finset.range 2,
      ∑ i ∈ Finset.range N, om i * gs (sg t * (p i + sg s) - E) * (sg t ^ (m + n) * Dd m n z Z (sg s) (p i))| ≤
      108 * e * (3 ^ m * 3 ^ n) := by
  have i1 (a : ℝ → ℝ) (ha : Measurable a) := integrable_slide (integrable_gs' E) integrable_ind a
    (F := fun X u => gs (u + a X - E) * WW m n z Z (u + a X) X) (by fun_prop)
    fun X u => abs_mul_le_of (abs_gs _).le (abs_WW_le hZ hz _ _)
  --> i1 : ∀ (a : ℝ → ℝ), Measurable a → Integrable (Function.uncurry fun X u => gs (u + a X - E) * WW m n z Z (u + a X) X) (volume.prod volume)
  have i2 := i1 (fun _ => 0) measurable_const
  --> i2 : Integrable (Function.uncurry fun X u => gs (u + 0 - E) * WW m n z Z (u + 0) X) (volume.prod volume)
  simp only [add_zero] at i2
  --> i2 : Integrable (Function.uncurry fun X u => gs (u - E) * WW m n z Z u X) (volume.prod volume)
  have i3 : Integrable fun σ => ∫ X, gs (σ - E) * WW m n z Z σ X := i2.integral_prod_right
  have key (s t : ℕ) := R.param (μ := sg t * E - sg s) (abs_sub_le_of (by simp) (by simp)) hp
    (F := Fp m n z Z (sg s)) (by unfold Fp Th; fun_prop) (fun τ h => an_Fp hZ hz s h.1.le h.2) fun _ => Dd_eq s
  --> key : ∀ (s t : ℕ), IntegrableOn (fun t_1 => gs (t_1 - (sg t * E - sg s)) * Dd m n z Z (sg s) t_1) (Ioi 1) volume ∧ |(∫ (t_1 : ℝ) in Ioi 1, gs (t_1 - (sg t * E - sg s)) * Dd m n z Z (sg s) t_1) - ∑ i ∈ Finset.range N, om i * gs (p i - (sg t * E - sg s)) * Dd m n z Z (sg s) (p i)| ≤ e * (3 * (3 ^ m * 3 ^ n * 9))
  refine abs_le_of_eq (abs_sum_sub_le (s := .range 2) fun s _ => abs_sum_sub_le (s := .range 2) fun t _ =>
    abs_mul_sub_le (sg t ^ (m + n)) (key s t).2) (congrArg₂ _ ?_ ?_) (by simp; /-> ⊢ 2 * (2 * (e * (3 * (3 ^ m * 3 ^ n * 9)))) ≤ 108 * e * (3 ^ m * 3 ^ n) -/ linarith only)
  swap
  --> ⊢ … = ∑ i ∈ Finset.range 2, ∑ i_1 ∈ Finset.range 2, sg i_1 ^ (m + n) * ∑ i_2 ∈ Finset.range N, om i_2 * gs (p i_2 - (sg i_1 * E - sg i)) * Dd m n z Z (sg i) (p i_2)
  · simp only [Finset.mul_sum, gs_sg, sub_sub_eq_add_sub, mul_left_comm (sg _ ^ _)]
  --> ⊢ ∫ (u : ℝ) (X : ℝ), … = ∑ i ∈ Finset.range 2, ∑ i_1 ∈ Finset.range 2, sg i_1 ^ (m + n) * ∫ (t : ℝ) in Ioi 1, gs (t - (sg i_1 * E - sg i)) * Dd m n z Z (sg i) t
  rw [← integral_integral_swap (i1 _ measurable_inv), integral_congr_ae (.of_forall fun X =>
    integral_add_right_eq_self (fun σ => gs (σ - E) * WW m n z Z σ X) X⁻¹), integral_integral_swap i2, Finset.sum_comm]
  --> ⊢ ∫ (y : ℝ) (x : ℝ), gs (y - E) * WW m n z Z y x = ∑ y ∈ Finset.range 2, ∑ x ∈ Finset.range 2, sg y ^ (m + n) * ∫ (t : ℝ) in Ioi 1, gs (t - (sg y * E - sg x)) * Dd m n z Z (sg x) t
  refine .trans (integral_congr_ae ((ae_ne_real 0).mono fun σ h => (if_pos (abs_pos.2 h)).symm))
    ((integral_two_sided (f := fun σ => ∫ X, gs (σ - E) * WW m n z Z σ X) le_rfl fun t =>
      (i3.comp_mul_left' (by simp [sg])).integrableOn).trans (Finset.sum_congr rfl fun t _ => ?_))
  --> t : ℕ;  x✝ : t ∈ Finset.range 2
  --> ⊢ ∫ (u : ℝ) in Ioi 0, ∫ (X : ℝ), gs (sg t * u - E) * WW m n z Z (sg t * u) X = ∑ x ∈ Finset.range 2, sg t ^ (m + n) * ∫ (t_1 : ℝ) in Ioi 1, gs (t_1 - (sg t * E - sg x)) * Dd m n z Z (sg x) t_1
  simp only [← integral_indicator measurableSet_Ioi]
  --> ⊢ ∫ (x : ℝ), (Ioi 0).indicator (fun u => …) x = ∑ x ∈ Finset.range 2, sg t ^ (m + n) * ∫ (x_1 : ℝ), (Ioi 1).indicator (fun t_1 => …) x_1
  rw [← Finset.mul_sum, ← Finset.sum_congr rfl fun s _ => integral_sub_right_eq_self _ (sg s),
    ← integral_finsetSum _ fun s _ => ((key s t).1.integrable_indicator measurableSet_Ioi).comp_sub_right _,
    ← integral_const_mul]
  --> ⊢ … = ∫ (a : ℝ), sg t ^ (m + n) * ∑ i ∈ Finset.range 2, (Ioi 1).indicator (fun t_1 => gs (t_1 - (sg t * E - sg i)) * Dd m n z Z (sg i) t_1) (a - sg i)
  congr 1 with σ
  --> σ : ℝ
  --> ⊢ (Ioi 0).indicator … σ = sg t ^ (m + n) * ∑ i ∈ Finset.range 2, (Ioi 1).indicator … (σ - sg i)
  simp only [integral_const_mul, integral_WW_sg, indicator_mul_right, integral_WW hZ hz, gs_sg,
    sub_sub_sub_cancel_right, ← Finset.mul_sum]
  --> ⊢ gs (σ - sg t * E) * (sg t ^ (m + n) * ∑ s ∈ Finset.range 2, (Ioi 1).indicator (Dd m n z Z (sg s)) (σ - sg s)) = sg t ^ (m + n) * (gs (σ - sg t * E) * ∑ i ∈ Finset.range 2, (Ioi 1).indicator (Dd m n z Z (sg i)) (σ - sg i))
  exact mul_left_comm _ _ _

end IPR

end
end

section -- IPR.Rat


/-! Rational interpolation: every `Z / (Z + t)` is nearly a combination of finitely many. -/

noncomputable section
namespace IPR
open Real Finset

section
variable (n : ℕ) (y : ℕ → ℝ)

def psi (l : ℕ) (t : ℝ) : ℝ := if l < n then t / (t + (1 + y l)) else 1

def Interp (leb er : ℝ) : Prop := ∀ Z, 1 ≤ Z → ∃ L : ℕ → ℝ, ∑ l ∈ range (n + 1), |L l| ≤ 1 + leb ∧
  ∀ t, 0 ≤ t → |Z / (Z + t) - ∑ l ∈ range (n + 1), L l * psi n y l t| ≤ er * t

def bf (l : ℕ) (t : ℝ) : ℝ := (t - y l) / (t + (1 + y l))

def kap (l : ℕ) : ℝ := (y l + (1 + y l)) / ∏ j ∈ range n, if j = l then 1 else bf y j (y l)

def lag (l : ℕ) (t : ℝ) : ℝ := kap n y l / (t + (1 + y l)) * ∏ j ∈ (range n).erase l, bf y j t

def BOk (leb er t : ℝ) : Prop :=
  (∏ l ∈ range n, bf y l t) ^ 2 ≤ er * (1 + 2 * t) ∧ ∑ l ∈ range n, |lag n y l t| ≤ leb

end

variable {n : ℕ} {y : ℕ → ℝ} {leb er t ζ : ℝ}

open Lagrange Polynomial in
lemma partial_fractions (h0 : ∀ l ∈ range n, 0 ≤ y l) (hi : Set.InjOn y (range n)) (t : ℝ) :
    ∏ j ∈ range n, (t + (1 + y j)) - ∏ j ∈ range n, (t - y j) =
      ∑ l ∈ range n, kap n y l * ∏ j ∈ (range n).erase l, (t - y j) := by
  have := congrArg (eval t) <| eq_interpolate (f := nodal (range n) (fun j => -(1 + y j)) - nodal (range n) y) hi
    ((degree_sub_lt_left (by simp) nodal_ne_zero (by simp [nodal_monic])).trans_eq degree_nodal)
  --> this : eval t ((nodal (range n) fun j => -(1 + y j)) - nodal (range n) y) = eval t ((interpolate (range n) y) fun i => eval (y i) ((nodal (range n) fun j => -(1 + y j)) - nodal (range n) y))
  simp only [eval_sub, eval_nodal, sub_neg_eq_add, interpolate_apply, eval_finsetSum, eval_mul, eval_C,
    Lagrange.basis, eval_prod, basisDivisor, eval_X] at this
  --> this : ∏ x ∈ range n, (t + (1 + y x)) - ∏ i ∈ range n, (t - y i) = ∑ x ∈ range n, (∏ x_1 ∈ range n, (y x + (1 + y x_1)) - ∏ i ∈ range n, (y x - y i)) * ∏ x_1 ∈ (range n).erase x, (y x - y x_1)⁻¹ * (t - y x_1)
  refine this.trans (sum_congr rfl fun l hl => ?_)
  --> l : ℕ;  hl : l ∈ range n
  --> ⊢ (∏ x ∈ range n, (y l + (1 + y x)) - ∏ i ∈ range n, (y l - y i)) * ∏ x ∈ (range n).erase l, (y l - y x)⁻¹ * (t - y x) = …
  rw [prod_eq_zero (f := fun j => y l - y j) hl (sub_self _), kap, ← mul_prod_erase _ _ hl, ← mul_prod_erase _ _ hl,
    if_pos rfl, prod_ite_of_false fun j => ne_of_mem_erase]
  --> ⊢ ((y l + (1 + y l)) * ∏ x ∈ (range n).erase l, (y l + (1 + y x)) - 0) * … = (y l + (1 + y l)) / (1 * ∏ x ∈ (range n).erase l, bf y x (y l)) * ∏ j ∈ (range n).erase l, (t - y j)
  simp only [bf, prod_div_distrib, prod_mul_distrib, prod_inv_distrib, one_mul, div_div_eq_mul_div]
  --> ⊢ … * ((∏ x ∈ (range n).erase l, (y l - y x))⁻¹ * ∏ x ∈ (range n).erase l, (t - y x)) = (((y l + (1 + y l)) * ∏ x ∈ (range n).erase l, (y l + (1 + y x))) / ∏ x ∈ (range n).erase l, (y l - y x)) * ∏ j ∈ (range n).erase l, (t - y j)
  ring

lemma skeleton (h0 : ∀ l ∈ range n, 0 ≤ y l) (hi : Set.InjOn y (range n)) (hζ : 0 ≤ ζ) (ht : 0 ≤ t) :
    (∑ l ∈ range n, lag n y l ζ / (t + (1 + y l))) * (1 + ζ + t) =
      1 - (∏ l ∈ range n, bf y l ζ) * ∏ l ∈ range n, bf y l t := by
  have ne {t : ℝ} (ht : 0 ≤ t) (l) (hl : l ∈ range n) : t + (1 + y l) ≠ 0 := by linarith [h0 l hl]
  have a : 1 - ∏ l ∈ range n, bf y l ζ = ∑ l ∈ range n, lag n y l ζ := by
    simp only [bf, lag, prod_div_distrib]
    --> ⊢ 1 - (∏ x ∈ range n, (ζ - y x)) / ∏ x ∈ range n, (ζ + (1 + y x)) = ∑ l ∈ range n, kap n y l / (ζ + (1 + y l)) * ((∏ x ∈ (range n).erase l, (ζ - y x)) / ∏ x ∈ (range n).erase l, (ζ + (1 + y x)))
    rw [one_sub_div (prod_ne_zero_iff.2 (ne hζ)), partial_fractions h0 hi, sum_div]
    --> ⊢ ∑ i ∈ range n, (kap n y i * ∏ j ∈ (range n).erase i, (ζ - y j)) / ∏ x ∈ range n, (ζ + (1 + y x)) = …
    exact sum_congr rfl fun l hl => by rw [← mul_prod_erase _ _ hl, mul_div_mul_comm]
  have b : 1 - ∏ l ∈ range n, bf y l t = ∑ l ∈ range n, kap n y l / (t + (1 + y l)) := by
    have e (l : ℕ) : bf y l t = (-1 - t + (1 + y l)) / (-1 - t - y l) := by
      rw [bf, ← neg_div_neg_eq]
      --> ⊢ -(t - y l) / -(t + (1 + y l)) = (-1 - t + (1 + y l)) / (-1 - t - y l)
      congr 1 <;> ring
    have ne' (l) (hl : l ∈ range n) : -1 - t - y l ≠ 0 := by linarith [h0 l hl]
    simp only [e, prod_div_distrib]
    --> ⊢ 1 - (∏ x ∈ range n, (-1 - t + (1 + y x))) / ∏ x ∈ range n, (-1 - t - y x) = …
    rw [one_sub_div (prod_ne_zero_iff.2 ne'), ← neg_sub, partial_fractions h0 hi, ← sum_neg_distrib, sum_div]
    --> ⊢ ∑ i ∈ range n, -(kap n y i * ∏ j ∈ (range n).erase i, (-1 - t - y j)) / ∏ x ∈ range n, (-1 - t - y x) = …
    refine sum_congr rfl fun l hl => ?_
    --> l : ℕ;  hl : l ∈ range n
    --> ⊢ -(kap n y l * ∏ j ∈ (range n).erase l, (-1 - t - y j)) / ∏ x ∈ range n, (-1 - t - y x) = kap n y l / (t + (1 + y l))
    rw [div_eq_div_iff (prod_ne_zero_iff.2 ne') (ne ht l hl), ← mul_prod_erase _ _ hl]
    --> ⊢ … * (t + (1 + y l)) = kap n y l * ((-1 - t - y l) * ∏ x ∈ (range n).erase l, (-1 - t - y x))
    ring
  have c : (∑ l ∈ range n, lag n y l ζ / (t + (1 + y l))) * (1 + ζ + t) =
      ∑ l ∈ range n, lag n y l ζ + (∏ l ∈ range n, bf y l ζ) * ∑ l ∈ range n, kap n y l / (t + (1 + y l)) := by
    rw [sum_mul, mul_sum, ← sum_add_distrib]
    --> ⊢ ∑ i ∈ range n, lag n y i ζ / (t + (1 + y i)) * (1 + ζ + t) = ∑ x ∈ range n, (lag n y x ζ + (∏ l ∈ range n, bf y l ζ) * (kap n y x / (t + (1 + y x))))
    refine sum_congr rfl fun l hl => ?_
    --> l : ℕ;  hl : l ∈ range n
    --> ⊢ lag n y l ζ / (t + (1 + y l)) * (1 + ζ + t) = lag n y l ζ + (∏ l ∈ range n, bf y l ζ) * (kap n y l / (t + (1 + y l)))
    rw [← mul_prod_erase _ _ hl, lag, bf]
    --> ⊢ (kap n y l / (ζ + (1 + y l)) * ∏ j ∈ (range n).erase l, bf y j ζ) / (t + (1 + y l)) * (1 + ζ + t) = kap n y l / (ζ + (1 + y l)) * ∏ j ∈ (range n).erase l, bf y j ζ + ((ζ - y l) / (ζ + (1 + y l)) * ∏ x ∈ (range n).erase l, bf y x ζ) * (kap n y l / (t + (1 + y l)))
    have := ne ht l hl
    --> this : t + (1 + y l) ≠ 0
    have := ne hζ l hl
    --> this : ζ + (1 + y l) ≠ 0
    generalize ∏ j ∈ (range n).erase l, bf y j ζ = p
    --> p : ℝ
    --> ⊢ kap n y l / (ζ + (1 + y l)) * p / (t + (1 + y l)) * (1 + ζ + t) = kap n y l / (ζ + (1 + y l)) * p + (ζ - y l) / (ζ + (1 + y l)) * p * (kap n y l / (t + (1 + y l)))
    field_simp
    --> ⊢ kap n y l * p * (1 + ζ + t) = kap n y l * p * (t + (1 + y l) + (ζ - y l))
    ring
  rw [c, ← a, ← b]
  --> ⊢ 1 - ∏ l ∈ range n, bf y l ζ + (∏ l ∈ range n, bf y l ζ) * (1 - ∏ l ∈ range n, bf y l t) = …
  ring

lemma sum_psi (g : ℕ → ℝ) (t : ℝ) :
    ∑ l ∈ range (n + 1), g l * psi n y l t = t * ∑ l ∈ range n, g l / (t + (1 + y l)) + g n := by
  rw [sum_range_succ, mul_sum, psi, if_neg n.lt_irrefl, mul_one]
  --> ⊢ ∑ x ∈ range n, g x * psi n y x t + g n = ∑ i ∈ range n, t * (g i / (t + (1 + y i))) + g n
  congr 1
  --> ⊢ ∑ x ∈ range n, g x * psi n y x t = ∑ i ∈ range n, t * (g i / (t + (1 + y i)))
  exact sum_congr rfl fun l hl => by rw [psi, if_pos (mem_range.1 hl), mul_div_left_comm]

lemma interp_of_ok (h0 : ∀ l ∈ range n, 0 ≤ y l) (hi : Set.InjOn y (range n))
    (h : ∀ t, 0 ≤ t → BOk n y leb er t) : Interp n y leb er := by
  intro Z hZ
  --> Z : ℝ;  hZ : 1 ≤ Z
  --> ⊢ ∃ L, ∑ l ∈ range (n + 1), |L l| ≤ 1 + leb ∧ ∀ (t : ℝ), 0 ≤ t → |Z / (Z + t) - ∑ l ∈ range (n + 1), L l * psi n y l t| ≤ er * t
  obtain ⟨ζ, hζ, rfl⟩ := exists_nonneg_add_of_le hZ
  --> ζ : ℝ;  hζ : 0 ≤ ζ;  hZ : 1 ≤ 1 + ζ
  --> ⊢ ∃ L, … ∧ ∀ (t : ℝ), 0 ≤ t → |(1 + ζ) / (1 + ζ + t) - …| ≤ er * t
  refine ⟨fun l => if l ∈ range n then -lag n y l ζ else 1, ?_, fun t ht => ?_⟩
  --> ⊢ ∑ l ∈ range (n + 1), |(fun l => if l ∈ range n then -lag n y l ζ else 1) l| ≤ 1 + leb
  · dsimp only
    --> ⊢ ∑ l ∈ range (n + 1), |if l ∈ range n then -lag n y l ζ else 1| ≤ 1 + leb
    rw [sum_range_succ_comm, if_neg notMem_range_self, sum_apply_ite_of_true _ _ _ fun _ => id]
    --> ⊢ |1| + ∑ x ∈ range n, |(-lag n y x ζ)| ≤ 1 + leb
    simpa using (h ζ hζ).2
  --> t : ℝ;  ht : 0 ≤ t
  --> ⊢ |(1 + ζ) / (1 + ζ + t) - ∑ l ∈ range (n + 1), (fun l => if l ∈ range n then -lag n y l ζ else 1) l * psi n y l t| ≤ er * t
  have pos : 0 < 1 + ζ + t := by linarith
  rw [sum_psi, if_neg notMem_range_self]
  --> ⊢ |(1 + ζ) / (1 + ζ + t) - (t * ∑ l ∈ range n, (if l ∈ range n then -lag n y l ζ else 1) / (t + (1 + y l)) + 1)| ≤ er * t
  simp only [ite_div, neg_div]
  --> ⊢ |(1 + ζ) / (1 + ζ + t) - ((t * ∑ x ∈ range n, if x ∈ range n then -(lag n y x ζ / (t + (1 + y x))) else 1 / (t + (1 + y x))) + 1)| ≤ er * t
  rw [sum_ite_of_true fun _ => id, sum_neg_distrib, eq_div_of_mul_eq pos.ne' (skeleton h0 hi hζ ht)]
  --> ⊢ |(1 + ζ) / (1 + ζ + t) - (t * -((1 - (∏ l ∈ range n, bf y l ζ) * ∏ l ∈ range n, bf y l t) / (1 + ζ + t)) + 1)| ≤ er * t
  have a := (h ζ hζ).1
  --> a : (∏ l ∈ range n, bf y l ζ) ^ 2 ≤ er * (1 + 2 * ζ)
  have b := (h t ht).1
  --> b : (∏ l ∈ range n, bf y l t) ^ 2 ≤ er * (1 + 2 * t)
  generalize ∏ l ∈ range n, bf y l ζ = p at a
  --> p : ℝ;  a : p ^ 2 ≤ er * (1 + 2 * ζ)
  --> ⊢ |(1 + ζ) / (1 + ζ + t) - (t * -((1 - p * ∏ l ∈ range n, bf y l t) / (1 + ζ + t)) + 1)| ≤ er * t
  generalize ∏ l ∈ range n, bf y l t = q at b
  --> q : ℝ;  b : q ^ 2 ≤ er * (1 + 2 * t)
  --> ⊢ |(1 + ζ) / (1 + ζ + t) - (t * -((1 - p * q) / (1 + ζ + t)) + 1)| ≤ er * t
  have c : |-(p * q) / (1 + ζ + t)| ≤ er := by
    rw [abs_div, abs_of_pos pos, div_le_iff₀ pos]
    --> ⊢ |(-(p * q))| ≤ er * (1 + ζ + t)
    exact abs_le.2 ⟨by linarith [sq_nonneg (p - q)], by linarith [sq_nonneg (p + q)]⟩
  exact abs_le_of_eq (abs_mul_le_of c (abs_of_nonneg ht).le) (by field_simp; ring) le_rfl

lemma ok_of_bounds {a : ℝ} {m : ℕ → ℝ} (h0 : ∀ l ∈ range n, 0 ≤ y l) (ha : 0 ≤ a) (ht : a ≤ t)
    (hm : ∀ l ∈ range n, |bf y l t| ≤ m l) (m0 : ∀ l < n, 0 < m l)
    (h1 : (∏ l ∈ range n, m l) ^ 2 ≤ er * (1 + 2 * a))
    (h2 : ∑ l ∈ range n, |kap n y l| / (a + (1 + y l)) * ((∏ j ∈ range n, m j) / m l) ≤ leb) :
    BOk n y leb er t := by
  have : 0 ≤ er := nonneg_of_mul_nonneg_left ((sq_nonneg _).trans h1) (by linarith)
  constructor
  --> ⊢ (∏ l ∈ range n, bf y l t) ^ 2 ≤ er * (1 + 2 * t)
  · grw [← sq_abs, abs_prod, prod_le_prod (fun _ _ => abs_nonneg _) hm, h1, ht]
  --> ⊢ ∑ l ∈ range n, |lag n y l t| ≤ leb
  · refine le_trans (sum_le_sum fun l hl => ?_) h2
    --> l : ℕ;  hl : l ∈ range n
    --> ⊢ |lag n y l t| ≤ |kap n y l| / (a + (1 + y l)) * ((∏ j ∈ range n, m j) / m l)
    have := h0 l hl
    --> this : 0 ≤ y l
    rw [← mul_prod_erase _ _ hl, mul_div_cancel_left₀ _ (m0 l (mem_range.1 hl)).ne', lag, abs_mul, abs_div,
      abs_prod, abs_of_pos (a := t + _) (by linarith)]
    --> ⊢ |kap n y l| / (t + (1 + y l)) * ∏ x ∈ (range n).erase l, |bf y x t| ≤ |kap n y l| / (a + (1 + y l)) * ∏ x ∈ (range n).erase l, m x
    gcongr with j hj
    --> j : ℕ;  hj : j ∈ (range n).erase l  ⊢ |bf y j t| ≤ m j
    exact hm j (mem_of_mem_erase hj)

lemma interp_of_cells {C : ℕ} {ce : ℕ → ℝ} {mx : ℕ → ℕ → ℝ}
    (hm : ∀ c l, mx c l = max |bf y l (ce c)| |bf y l (ce (c + 1))|)
    (h : (∀ l < n + 1, 0 ≤ y l) ∧ (∀ l < n, ∀ j < l, y l < y j) ∧ ce 0 = 0 ∧ (∀ c < C + 1, 0 ≤ ce c) ∧
      (∀ c < C, (∀ l < n, 0 < mx c l) ∧ (∏ l ∈ range n, mx c l) ^ 2 ≤ er * (1 + 2 * ce c) ∧
        ∑ l ∈ range n, |kap n y l| / (ce c + (1 + y l)) * ((∏ j ∈ range n, mx c j) / mx c l) ≤ leb) ∧
      1 ≤ er * (1 + 2 * ce C) ∧ ∑ l ∈ range n, |kap n y l| / (ce C + (1 + y l)) ≤ leb) :
    Interp n y leb er := by
  obtain ⟨h1, h2, h3, h4, h5, h6, h7⟩ := h
  --> h1 : ∀ l < n + 1, 0 ≤ y l;  h2 : ∀ l < n, ∀ j < l, y l < y j;  h3 : ce 0 = 0
  --> h4 : ∀ c < C + 1, 0 ≤ ce c
  --> h5 : ∀ c < C, (∀ l < n, 0 < mx c l) ∧ (∏ l ∈ range n, mx c l) ^ 2 ≤ er * (1 + 2 * ce c) ∧ ∑ l ∈ range n, |kap n y l| / (ce c + (1 + y l)) * ((∏ j ∈ range n, mx c j) / mx c l) ≤ leb
  --> h6 : 1 ≤ er * (1 + 2 * ce C);  h7 : ∑ l ∈ range n, |kap n y l| / (ce C + (1 + y l)) ≤ leb
  have h0 (l) (hl : l ∈ range n) := h1 l (Nat.lt_succ_of_lt (mem_range.1 hl))
  --> h0 : ∀ l ∈ range n, 0 ≤ y l
  refine interp_of_ok h0 (StrictAntiOn.injOn fun j _ l hl => h2 l (mem_range.1 hl) j) fun t ht => ?_
  --> t : ℝ;  ht : 0 ≤ t  ⊢ BOk n y leb er t
  rcases exists_cell ce (h3.trans_le ht) C with ha | ⟨c, hc, ha, hb⟩
  --> ha : ce C ≤ t
  · refine ok_of_bounds (m := fun _ => 1) h0 (h4 C (by omega)) ha (fun l hl => ?_) (by simp) (by simpa) (by simpa)
    --> l : ℕ;  hl : l ∈ range n  ⊢ |bf y l t| ≤ 1
    have := h0 l hl
    --> this : 0 ≤ y l
    rw [bf, abs_div]
    --> ⊢ |t - y l| / |t + (1 + y l)| ≤ 1
    exact div_le_one_of_le₀ (abs_le_abs (by linarith) (by linarith)) (abs_nonneg _)
  --> c : ℕ;  hc : c < C;  ha : ce c ≤ t;  hb : t ≤ ce (c + 1)
  obtain ⟨c1, c2, c3⟩ := h5 c hc
  --> c1 : ∀ l < n, 0 < mx c l;  c2 : (∏ l ∈ range n, mx c l) ^ 2 ≤ er * (1 + 2 * ce c)
  --> c3 : ∑ l ∈ range n, |kap n y l| / (ce c + (1 + y l)) * ((∏ j ∈ range n, mx c j) / mx c l) ≤ leb
  refine ok_of_bounds h0 (h4 c (by omega)) ha (fun l hl => ?_) c1 c2 c3
  --> l : ℕ;  hl : l ∈ range n  ⊢ |bf y l t| ≤ mx c l
  have := h0 l hl
  --> this : 0 ≤ y l
  have mono {a b : ℝ} (ha : 0 ≤ a) (h : a ≤ b) : bf y l a ≤ bf y l b := by
    rw [bf, bf, div_le_div_iff₀ (by linarith) (by linarith)]
    --> ⊢ (a - y l) * (b + (1 + y l)) ≤ (b - y l) * (a + (1 + y l))
    linarith [mul_le_mul_of_nonneg_left h this]
  rw [hm]
  --> ⊢ |bf y l t| ≤ max |bf y l (ce c)| |bf y l (ce (c + 1))|
  exact abs_le_max_abs_abs (mono (h4 c (by omega)) ha) (mono ht hb)

/-! ### Finite signed measures on `[0, ∞)`, as functionals -/

/-- `Λ` is linear, with first absolute moment at most `c`. -/
structure Fnl (Λ : (ℝ → ℝ) → ℝ) (c : ℝ) : Prop where
  lin : ∀ (a : ℝ) (f g : ℝ → ℝ), (Λ fun t => f t + a * g t) = Λ f + a * Λ g
  le : ∀ (f : ℝ → ℝ) (M : ℝ), 0 ≤ M → (∀ t, 0 ≤ t → |f t| ≤ M * t) → |Λ f| ≤ M * c

variable {Λ Λ' : (ℝ → ℝ) → ℝ} {c d : ℝ}

lemma Fnl.eval (ht : 0 ≤ t) (h : t ≤ c) : Fnl (fun f => f t) c :=
  ⟨fun _ _ _ => rfl, fun f M hM hf => by grw [hf t ht, h]⟩

lemma Fnl.mono (h : Fnl Λ c) (hc : c ≤ d) : Fnl Λ d := ⟨h.1, fun f M hM hf => by grw [h.2 f M hM hf, hc]⟩

lemma Fnl.nonneg (h : Fnl Λ c) : 0 ≤ c := by simpa using (abs_nonneg _).trans (h.2 0 1 zero_le_one (by simp))

lemma Fnl.add (h : Fnl Λ c) (g : Fnl Λ' d) : Fnl (fun f => Λ f + Λ' f) (c + d) :=
  ⟨fun _ _ _ => by rw [h.1, g.1]; /-> ⊢ Λ x✝¹ + x✝² * Λ x✝ + (Λ' x✝¹ + x✝² * Λ' x✝) = Λ x✝¹ + Λ' x✝¹ + x✝² * (Λ x✝ + Λ' x✝) -/ ring,
    fun f M hM hf => (abs_add_le_of (h.2 f M hM hf) (g.2 f M hM hf)).trans (mul_add _ _ _).ge⟩

lemma Fnl.sub (h : Fnl Λ c) (g : Fnl Λ' d) : Fnl (fun f => Λ f - Λ' f) (c + d) :=
  ⟨fun _ _ _ => by rw [h.1, g.1]; /-> ⊢ Λ x✝¹ + x✝² * Λ x✝ - (Λ' x✝¹ + x✝² * Λ' x✝) = Λ x✝¹ - Λ' x✝¹ + x✝² * (Λ x✝ - Λ' x✝) -/ ring,
    fun f M hM hf => (abs_sub_le_of (h.2 f M hM hf) (g.2 f M hM hf)).trans (mul_add _ _ _).ge⟩

lemma Fnl.mul {a : ℝ} (ha : |a| ≤ d) (h : Fnl Λ c) : Fnl (fun f => a * Λ f) (d * c) :=
  ⟨fun _ _ _ => by rw [h.1]; ring, fun f M hM hf => (abs_mul_le_of ha (h.2 f M hM hf)).trans (mul_left_comm _ _ _).le⟩

lemma Fnl.sum {Λ : ℕ → (ℝ → ℝ) → ℝ} {c : ℕ → ℝ} (h : ∀ i < n, Fnl (Λ i) (c i)) :
    Fnl (fun f => ∑ i ∈ range n, Λ i f) (∑ i ∈ range n, c i) := by
  induction n with
  --> h : ∀ i < 0, Fnl (Λ i) (c i)  ⊢ Fnl (fun f => ∑ i ∈ range 0, Λ i f) (∑ i ∈ range 0, c i)
  | zero => constructor <;> simp
  | succ n ih =>
    --> ih : (∀ i < n, Fnl (Λ i) (c i)) → Fnl (fun f => ∑ i ∈ range n, Λ i f) (∑ i ∈ range n, c i)
    --> h : ∀ i < n + 1, Fnl (Λ i) (c i)
    --> ⊢ Fnl (fun f => ∑ i ∈ range (n + 1), Λ i f) (∑ i ∈ range (n + 1), c i)
    simp only [sum_range_succ]
    --> ⊢ Fnl (fun f => ∑ i ∈ range n, Λ i f + Λ n f) (∑ i ∈ range n, c i + c n)
    exact (ih fun i hi => h i (by omega)).add (h n (by omega))

lemma Fnl.interp {ε Z : ℝ} (h : Fnl Λ c) (hI : Interp n y leb er) (hε : ∀ l < n + 1, |Λ (psi n y l)| ≤ ε)
    (hZ : 1 ≤ Z) : |Λ fun t => Z / (Z + t)| ≤ (1 + leb) * ε + er * c := by
  obtain ⟨L, h1, h2⟩ := hI Z hZ
  --> L : ℕ → ℝ;  h1 : ∑ l ∈ range (n + 1), |L l| ≤ 1 + leb
  --> h2 : ∀ (t : ℝ), 0 ≤ t → |Z / (Z + t) - ∑ l ∈ range (n + 1), L l * psi n y l t| ≤ er * t
  have e (N : ℕ) : (Λ fun t => Z / (Z + t) - ∑ l ∈ range N, L l * psi n y l t) =
      (Λ fun t => Z / (Z + t)) - ∑ l ∈ range N, L l * Λ (psi n y l) := by
    induction N with
    --> ⊢ (Λ fun t => Z / (Z + t) - ∑ l ∈ range 0, L l * psi n y l t) = (Λ fun t => Z / (Z + t)) - ∑ l ∈ range 0, L l * Λ (psi n y l)
    | zero => simp
    | succ N ih =>
      --> ih : (Λ fun t => Z / (Z + t) - ∑ l ∈ range N, L l * psi n y l t) = (Λ fun t => Z / (Z + t)) - ∑ l ∈ range N, L l * Λ (psi n y l)
      --> ⊢ (Λ fun t => Z / (Z + t) - ∑ l ∈ range (N + 1), L l * psi n y l t) = (Λ fun t => Z / (Z + t)) - ∑ l ∈ range (N + 1), L l * Λ (psi n y l)
      simp only [sum_range_succ, ← sub_sub, sub_eq_add_neg _ (_ * _), ← neg_mul]
      --> ⊢ (Λ fun t => Z / (Z + t) - ∑ l ∈ range N, L l * psi n y l t + -L N * psi n y N t) = (Λ fun t => Z / (Z + t)) - ∑ l ∈ range N, L l * Λ (psi n y l) + -L N * Λ (psi n y N)
      rw [h.1, ih]
  have a := h.2 _ er (by simpa using (abs_nonneg _).trans (h2 1 zero_le_one)) h2
  --> a : |Λ fun t => Z / (Z + t) - ∑ l ∈ range (n + 1), L l * psi n y l t| ≤ er * c
  have b := abs_sum_le_of fun l hl => abs_mul_le_of (le_refl |L l|) (hε l (mem_range.1 hl))
  --> b : |∑ i ∈ range (n + 1), L i * Λ (psi n y i)| ≤ ∑ i ∈ range (n + 1), |L i| * ε
  have := (abs_nonneg _).trans (hε 0 (by omega))
  --> this : 0 ≤ ε
  exact abs_le_of_eq (abs_add_le_of b a) (by rw [e, add_sub_cancel]) (by grw [← sum_mul, h1])

end IPR

end
end

section -- IPR.Resid




/-! Finitely many discrete residuals control the two conditions on the trial function. -/

noncomputable section
namespace IPR
open Real Finset MeasureTheory

/-- The outer rule `p, om`, and an inner rule `X, w` with error `ie` for each of its nodes and each sign. -/
structure Grid where
  NO : ℕ
  (p om : ℕ → ℝ)
  cnt : ℕ → ℕ → ℕ
  (X w : ℕ → ℕ → ℕ → ℝ)
  ie : ℕ → ℕ → ℝ

namespace Grid
variable (G : Grid) (T : Trial) (E : ℝ)

def a (i s c : ℕ) : ℝ := (G.p i + sg s) * G.X i s c - 1

structure Ok (eo : ℝ) : Prop where
  outer : Outer G.NO G.p G.om (|E| + 1) eo
  p : ∀ i < G.NO, 1 < G.p i
  tv : ∑ i ∈ range G.NO, |G.om i| / G.p i ^ 2 ≤ 1
  inner : ∀ i < G.NO, ∀ s < 2, InnerOK (G.p i) (sg s) (G.cnt i s) (G.X i s) (G.w i s) (G.ie i s)
  node : ∀ i < G.NO, ∀ s < 2, ∀ c < G.cnt i s, |G.X i s c| ≤ 1 ∧ |G.X i s c| < |G.a i s c|

def bb (φ : ℝ → ℝ) (f : ℝ → ℝ) (n : ℕ) (y : ℝ) : ℝ := ∑ t ∈ range 2, ∑ i ∈ range G.NO,
  G.om i * φ (sg t * G.p i) * ((1 / (sg t * G.p i)) ^ (n + 2) * f ((1 + y) * G.p i ^ 2))

def aa (m : ℕ) (F : ℝ → ℝ → ℝ) (x y : ℝ) : ℝ := ∑ t ∈ range 2, ∑ i ∈ range G.NO,
  G.om i * gs (sg t * G.p i + x - E) * ((1 / (sg t * G.p i)) ^ m * F (1 / G.p i) ((1 + y) / G.p i ^ 2))

def line (i s m : ℕ) (F : ℝ → ℝ → ℝ) (n : ℕ) (y : ℝ) : ℝ := ∑ c ∈ range (G.cnt i s),
  G.w i s c * ((G.X i s c / G.a i s c) ^ m * G.X i s c ^ n) *
    F (G.X i s c / G.a i s c) ((G.X i s c ^ 2 + (1 + y)) / G.a i s c ^ 2)

def ba (m : ℕ) (F : ℝ → ℝ → ℝ) (n : ℕ) (y : ℝ) : ℝ := ∑ s ∈ range 2, ∑ t ∈ range 2, ∑ i ∈ range G.NO,
  G.om i * gs (sg t * (G.p i + sg s) - E) * (sg t ^ (m + n) * G.line i s m F n y)

def resA (m : ℕ) (F : ℝ → ℝ → ℝ) : ℝ :=
  (T.sumA fun x y => G.aa E m F x y) + (T.sumB fun n y => G.ba E m F n y) - T.sumA fun x y => x ^ m * F x y

def resB (m : ℕ) (f : ℝ → ℝ) : ℝ :=
  (T.sumA fun x y => gsd m (x - E) * f y) + (T.sumB fun n y => G.bb (fun x => gsd m (x - E)) f n y) -
    ∑ k ∈ range T.NR, T.B m k * f (T.y k)

def avg (e : ℕ → ℕ → ℝ) : ℝ :=
  ∑ s ∈ range 2, ∑ t ∈ range 2, ∑ i ∈ range G.NO, |G.om i| * gs (sg t * (G.p i + sg s) - E) * e i s

def itv (i s : ℕ) : ℝ := ∑ c ∈ range (G.cnt i s), |G.w i s c| * ((G.X i s c ^ 2 + 1) / G.a i s c ^ 2)

def tvO : ℝ := ∑ t ∈ range 2, ∑ i ∈ range G.NO, |G.om i| * env (sg t * G.p i - E)

variable {G T E} {eo x y w ζ Z leb er ε : ℝ} {NY : ℕ} {yn : ℕ → ℝ}

lemma Ok.nonneg (ok : G.Ok E eo) : 0 ≤ eo := by
  linarith only [(abs_nonneg _).trans (ok.outer E (by simp) _ _ (an_inv 0))]

lemma Ok.pos (ok : G.Ok E eo) {i : ℕ} (hi : i ∈ range G.NO) : 0 < G.p i := one_pos.trans (ok.p i (mem_range.1 hi))

lemma Ok.bb_quad (ok : G.Ok E eo) (n : ℕ) (hy : 0 ≤ y) (hζ : 0 ≤ ζ) (hw : |w| ≤ 1) :
    |(1 + ζ) * Q E (EB n y) w ζ - G.bb (fun x => gs (w + x - E)) (fun t => (1 + ζ) / (1 + ζ + t)) n y| ≤
      3 ^ n * (72 * eo) := by
  have := ok.nonneg
  --> this : 0 ≤ eo
  refine abs_le_of_eq (ok.outer.two_sided (abs_sub_le_of le_rfl hw)
    (an_bb (le_add_of_nonneg_right hζ) (add_nonneg zero_le_one hy) (n + 2))
    (f := fun u => u⁻¹ ^ (n + 2) * ((1 + ζ) * u⁻¹ ^ 2 / ((1 + ζ) * u⁻¹ ^ 2 + (1 + y))))) (congrArg₂ _ ?_ ?_)
    (by grw [← show (2 : ℝ) ≤ 3 by norm_num, pow_add]; /-> ⊢ 2 * (eo * (2 ^ n * 2 ^ 2 * 9)) ≤ 2 ^ n * (72 * eo) -/ linarith only)
  --> ⊢ (1 + ζ) * Q E (EB n y) w ζ = ∫ (u : ℝ), out u * (gs (u - (E - w)) * (u⁻¹ ^ (n + 2) * ((1 + ζ) * u⁻¹ ^ 2 / ((1 + ζ) * u⁻¹ ^ 2 + (1 + y)))))
  · rw [mul_Q w hζ, T0, integral_inv_subst]
    --> ⊢ ∫ (x : ℝ), x⁻¹ ^ 2 * (gs (w + x⁻¹⁻¹ - E) * tw (EB n y) (1 + ζ) x⁻¹) = …
    refine integral_congr_ae (ae_ind_inv.mono fun u hu => ?_)
    --> u : ℝ;  hu : u ≠ 0 ∧ ind u⁻¹ = out u ∧ out u⁻¹ = ind u  ⊢ (fun x => …) u = (fun u => …) u
    simp only [tw, EB, elem, hu.2.1, inv_inv, sub_sub_eq_add_sub, add_comm w]
    --> ⊢ u⁻¹ ^ 2 * (gs (u + w - E) * ((1 + ζ) * u⁻¹ ^ 2 * (out u * u⁻¹ ^ n / (1 + (1 + ζ) * u⁻¹ ^ 2 + y)))) = out u * (gs (u + w - E) * …)
    ring
  --> ⊢ … = ∑ t ∈ range 2, ∑ i ∈ range G.NO, G.om i * gs (sg t * G.p i - (E - w)) * ((sg t * G.p i)⁻¹ ^ (n + 2) * ((1 + ζ) * (sg t * G.p i)⁻¹ ^ 2 / ((1 + ζ) * (sg t * G.p i)⁻¹ ^ 2 + (1 + y))))
  · refine sum_congr rfl fun t _ => sum_congr rfl fun i hi => ?_
    --> t : ℕ;  x✝ : t ∈ range 2;  i : ℕ;  hi : i ∈ range G.NO
    --> ⊢ G.om i * (fun x => gs (w + x - E)) (sg t * G.p i) * ((1 / (sg t * G.p i)) ^ (n + 2) * (fun t => (1 + ζ) / (1 + ζ + t)) ((1 + y) * G.p i ^ 2)) = …
    have := ok.pos hi
    --> this : 0 < G.p i
    simp only [sub_sub_eq_add_sub, add_comm w, one_div, inv_pow _ 2, mul_pow, sg_sq]
    --> ⊢ G.om i * gs (sg t * G.p i + w - E) * ((sg t * G.p i)⁻¹ ^ (n + 2) * ((1 + ζ) / (1 + ζ + (1 + y) * G.p i ^ 2))) = G.om i * gs (sg t * G.p i + w - E) * ((sg t * G.p i)⁻¹ ^ (n + 2) * ((1 + ζ) * (1 * G.p i ^ 2)⁻¹ / ((1 + ζ) * (1 * G.p i ^ 2)⁻¹ + (1 + y))))
    congr 2
    --> ⊢ (1 + ζ) / (1 + ζ + (1 + y) * G.p i ^ 2) = (1 + ζ) * (1 * G.p i ^ 2)⁻¹ / …
    field_simp

lemma Ok.abs_pow_le (ok : G.Ok E eo) {i : ℕ} (hi : i < G.NO) (t n : ℕ) : |(1 / (sg t * G.p i)) ^ n| ≤ 1 := by
  rw [one_div]
  --> ⊢ |(sg t * G.p i)⁻¹ ^ n| ≤ 1
  exact abs_pow_le_one' (abs_inv_le_one (by simpa using (ok.p i hi).trans_le (le_abs_self _))) n

lemma Ok.bb_taylor (ok : G.Ok E eo) (n : ℕ) {N : ℕ} (hN : 2 ≤ N) (hy : 0 ≤ y) (hZ : 0 ≤ Z) (hw : |w| ≤ 1) :
    |G.bb (fun x => gs (w + x - E)) (fun t => Z / (Z + t)) n y -
      ∑ m ∈ range N, w ^ m * G.bb (fun x => gsd m (x - E)) (fun t => Z / (Z + t)) n y| ≤ 2 * cm N * G.tvO E := by
  have e (f : ℝ → ℝ) : ∑ m ∈ range N, w ^ m * G.bb (fun x => gsd m (x - E)) f n y =
      G.bb (fun x => ∑ m ∈ range N, w ^ m * gsd m (x - E)) f n y := by
    simp only [bb, mul_sum, sum_mul, mul_assoc, mul_left_comm (w ^ _) (G.om _)]
    --> ⊢ ∑ x ∈ range N, ∑ x_1 ∈ range 2, ∑ x_2 ∈ range G.NO, G.om x_2 * (w ^ x * (gsd x (sg x_1 * G.p x_2 - E) * ((1 / (sg x_1 * G.p x_2)) ^ (n + 2) * f ((1 + y) * G.p x_2 ^ 2)))) = ∑ x ∈ range 2, ∑ x_1 ∈ range G.NO, ∑ x_2 ∈ range N, G.om x_1 * (w ^ x_2 * (gsd x_2 (sg x * G.p x_1 - E) * ((1 / (sg x * G.p x_1)) ^ (n + 2) * f ((1 + y) * G.p x_1 ^ 2))))
    exact sum_comm_cycle.symm
  rw [e]
  --> ⊢ |… - G.bb (fun x => ∑ m ∈ range N, w ^ m * gsd m (x - E)) (fun t => Z / (Z + t)) n y| ≤ 2 * cm N * G.tvO E
  simp only [tvO, mul_sum, mul_left_comm (2 * cm N)]
  --> ⊢ … ≤ ∑ x ∈ range 2, ∑ x_1 ∈ range G.NO, |G.om x_1| * (2 * cm N * env (sg x * G.p x_1 - E))
  refine abs_sum_sub_le fun t _ => abs_sum_sub_le fun i hi => ?_
  --> t : ℕ;  x✝ : t ∈ range 2;  i : ℕ;  hi : i ∈ range G.NO
  --> ⊢ |G.om i * (fun x => gs (w + x - E)) (sg t * G.p i) * ((1 / (sg t * G.p i)) ^ (n + 2) * (fun t => Z / (Z + t)) ((1 + y) * G.p i ^ 2)) - G.om i * … (sg t * G.p i) * ((1 / (sg t * G.p i)) ^ (n + 2) * (fun t => Z / (Z + t)) ((1 + y) * G.p i ^ 2))| ≤ |G.om i| * (2 * cm N * env (sg t * G.p i - E))
  rw [← sub_mul]
  --> ⊢ |(G.om i * (fun x => gs (w + x - E)) (sg t * G.p i) - G.om i * (fun x => ∑ m ∈ range N, w ^ m * gsd m (x - E)) (sg t * G.p i)) * ((1 / (sg t * G.p i)) ^ (n + 2) * (fun t => Z / (Z + t)) ((1 + y) * G.p i ^ 2))| ≤ |G.om i| * (2 * cm N * env (sg t * G.p i - E))
  exact abs_mul_le_left (abs_mul_sub_le _ (gs_taylor hN _ E hw)) (abs_mul_le_left
    (ok.abs_pow_le (mem_range.1 hi) _ _) (abs_div_le_one hZ (le_add_of_nonneg_right (by positivity))))

lemma Ok.aa_quad (ok : G.Ok E eo) (m : ℕ) (hx : |x| ≤ 1) (hy : 0 ≤ y) (hZ : 1 ≤ Z) :
    |Mom (KK E x y) (· ^ m) Z - G.aa E m (fun _ t => Z / (Z + t)) x y| ≤ 3 ^ m * (18 * eo) := by
  have := ok.nonneg
  --> this : 0 ≤ eo
  refine abs_le_of_eq (ok.outer.two_sided (abs_sub_le_of le_rfl hx) (an_aa hZ (add_nonneg zero_le_one hy) m)
    (f := fun u => u⁻¹ ^ m * (Z * u ^ 2 / (Z * u ^ 2 + (1 + y))))) (congrArg₂ _ ?_ ?_)
    (by grw [← show (2 : ℝ) ≤ 3 by norm_num]; /-> ⊢ 2 * (eo * (2 ^ m * 9)) ≤ 2 ^ m * (18 * eo) -/ linarith only)
  --> ⊢ Mom (KK E x y) (fun x => x ^ m) Z = ∫ (u : ℝ), out u * (gs (u - (E - x)) * (u⁻¹ ^ m * (Z * u ^ 2 / (Z * u ^ 2 + (1 + y)))))
  · simp only [Mom, tw, KK, elem, sub_sub_eq_add_sub]
    --> ⊢ ∫ (u : ℝ), out u * u⁻¹ ^ m * (Z * u ^ 2 * (gs (u + x - E) / (1 + Z * u ^ 2 + y))) = ∫ (u : ℝ), out u * (gs (u + x - E) * …)
    congr 1 with u
    --> u : ℝ
    --> ⊢ out u * u⁻¹ ^ m * (Z * u ^ 2 * (gs (u + x - E) / (1 + Z * u ^ 2 + y))) = out u * (gs (u + x - E) * (u⁻¹ ^ m * (Z * u ^ 2 / (Z * u ^ 2 + (1 + y)))))
    ring
  --> ⊢ … = ∑ t ∈ range 2, ∑ i ∈ range G.NO, G.om i * gs (sg t * G.p i - (E - x)) * ((sg t * G.p i)⁻¹ ^ m * (Z * (sg t * G.p i) ^ 2 / (Z * (sg t * G.p i) ^ 2 + (1 + y))))
  · refine sum_congr rfl fun t _ => sum_congr rfl fun i hi => ?_
    --> t : ℕ;  x✝ : t ∈ range 2;  i : ℕ;  hi : i ∈ range G.NO
    --> ⊢ G.om i * gs (sg t * G.p i + x - E) * ((1 / (sg t * G.p i)) ^ m * (fun x t => Z / (Z + t)) (1 / G.p i) ((1 + y) / G.p i ^ 2)) = …
    have := ok.pos hi
    --> this : 0 < G.p i
    simp only [sub_sub_eq_add_sub, one_div, mul_pow, sg_sq]
    --> ⊢ G.om i * gs (sg t * G.p i + x - E) * ((sg t * G.p i)⁻¹ ^ m * (Z / (Z + (1 + y) / G.p i ^ 2))) = G.om i * gs (sg t * G.p i + x - E) * ((sg t * G.p i)⁻¹ ^ m * (Z * (1 * G.p i ^ 2) / (Z * (1 * G.p i ^ 2) + (1 + y))))
    congr 2
    --> ⊢ Z / (Z + (1 + y) / G.p i ^ 2) = Z * (1 * G.p i ^ 2) / (Z * (1 * G.p i ^ 2) + (1 + y))
    field_simp

lemma Ok.ba_quad (ok : G.Ok E eo) (m n : ℕ) (hy : 0 ≤ y) (hZ : 1 ≤ Z) :
    |Mom (Q E (EB n y)) (· ^ m) Z - G.ba E m (fun _ t => Z / (Z + t)) n y| ≤
      3 ^ n * (3 ^ m * (108 * eo + G.avg E G.ie)) := by
  have hz : 1 ≤ 1 + y := le_add_of_nonneg_right hy
  have e : Mom (Q E (EB n y)) (· ^ m) Z = ∫ u, ∫ X, gs (u + X⁻¹ - E) * WW m n (1 + y) Z (u + X⁻¹) X := by
    simp only [Mom, tw, Q, T0, ← integral_const_mul]
    --> ⊢ ∫ (u : ℝ) (a : ℝ), out u * u⁻¹ ^ m * (Z * u ^ 2 * (gs (u + a⁻¹ - E) * (a ^ 2 * EB n y a ((1 + |Z * u ^ 2|) * a ^ 2)))) = …
    congr 1 with u
    --> u : ℝ  ⊢ ∫ (a : ℝ), … = ∫ (X : ℝ), …
    refine integral_congr_ae ((ae_ne_real 0).mono fun X hX => ?_)
    --> X : ℝ;  hX : X ≠ 0  ⊢ (fun a => …) X = (fun X => …) X
    simp only [WW, EB, elem, Th, add_mul u, inv_mul_cancel₀ hX, add_sub_cancel_right, abs_mul u,
      lt_mul_iff_one_lt_left (abs_pos.2 hX), div_mul_cancel_right₀ hX, out]
    --> ⊢ (if 1 < |u| then 1 else 0) * u⁻¹ ^ m * (Z * u ^ 2 * (gs (u + X⁻¹ - E) * (X ^ 2 * (ind X * X ^ n / (1 + (1 + |Z * u ^ 2|) * X ^ 2 + y))))) = gs (u + X⁻¹ - E) * (ind X * if 1 < |u| then u⁻¹ ^ m * X ^ n * (Z * (u * X) ^ 2 / (Z * (u * X) ^ 2 + (X ^ 2 + (1 + y)))) else 0)
    rw [abs_of_nonneg (a := Z * _) (by positivity)]
    --> ⊢ … * (Z * u ^ 2 * (gs (u + X⁻¹ - E) * (X ^ 2 * (ind X * X ^ n / (1 + (1 + Z * u ^ 2) * X ^ 2 + y))))) = …
    split_ifs <;> ring
  rw [e]
  --> ⊢ |(∫ (u : ℝ) (X : ℝ), gs (u + X⁻¹ - E) * WW m n (1 + y) Z (u + X⁻¹) X) - …| ≤ …
  refine (abs_sub_trans (e := G.avg E G.ie * (3 ^ m * 3 ^ n)) (double_quad ok.outer ok.p hZ hz m n) ?_).trans
    (by linarith only)
  --> ⊢ |∑ s ∈ range 2, ∑ t ∈ range 2, ∑ i ∈ range G.NO, G.om i * gs (sg t * (G.p i + sg s) - E) * (sg t ^ (m + n) * Dd m n (1 + y) Z (sg s) (G.p i)) - …| ≤ G.avg E G.ie * (3 ^ m * 3 ^ n)
  simp only [avg, sum_mul]
  --> ⊢ … ≤ ∑ x ∈ range 2, ∑ x_1 ∈ range 2, ∑ i ∈ range G.NO, |G.om i| * gs (sg x_1 * (G.p i + sg x) - E) * G.ie i x * (3 ^ m * 3 ^ n)
  refine abs_sum_sub_le fun s hs => abs_sum_sub_le fun t _ => abs_sum_sub_le fun i hi => ?_
  --> s : ℕ;  hs : s ∈ range 2;  t : ℕ;  x✝ : t ∈ range 2;  i : ℕ;  hi : i ∈ range G.NO
  --> ⊢ |… - G.om i * gs (sg t * (G.p i + sg s) - E) * (sg t ^ (m + n) * G.line i s m (fun x t => Z / (Z + t)) n y)| ≤ |G.om i| * gs (sg t * (G.p i + sg s) - E) * G.ie i s * (3 ^ m * 3 ^ n)
  rw [mem_range] at hs hi
  --> hs : s < 2;  hi : i < G.NO
  refine (abs_mul_sub_le _ (abs_mul_sub_le _ (abs_le_of_eq (ok.inner i hi s hs m n _ Z hz hZ)
    (congrArg _ (sum_congr rfl fun c hc => ?_)) le_rfl))).trans (by simp [mul_assoc])
  --> c : ℕ;  hc : c ∈ range (G.cnt i s)
  --> ⊢ G.w i s c * ((G.X i s c / G.a i s c) ^ m * G.X i s c ^ n) * (fun x t => Z / (Z + t)) (G.X i s c / G.a i s c) ((G.X i s c ^ 2 + (1 + y)) / G.a i s c ^ 2) = G.w i s c * Th m n (1 + y) Z (G.X i s c) ((G.p i + sg s) * G.X i s c - 1)
  have := abs_pos.1 ((abs_nonneg _).trans_lt (ok.node i hi s hs c (mem_range.1 hc)).2)
  --> this : G.a i s c ≠ 0
  rw [← a, Th, mul_assoc]
  --> ⊢ G.w i s c * ((G.X i s c / G.a i s c) ^ m * G.X i s c ^ n * …) = G.w i s c * ((G.X i s c / G.a i s c) ^ m * G.X i s c ^ n * (Z * G.a i s c ^ 2 / (Z * G.a i s c ^ 2 + (G.X i s c ^ 2 + (1 + y)))))
  congr 2
  --> ⊢ … = Z * G.a i s c ^ 2 / …
  field_simp

lemma Ok.fnl_bb (ok : G.Ok E eo) (m n : ℕ) (hy : 0 ≤ y) :
    Fnl (fun f => G.bb (fun x => gsd m (x - E)) f n y) ((1 + y) * (cm m * G.tvO E)) := by
  simp only [tvO, mul_sum]
  --> ⊢ Fnl … (∑ x ∈ range 2, ∑ i ∈ range G.NO, (1 + y) * (cm m * (|G.om i| * env (sg x * G.p i - E))))
  refine .sum fun t _ => .sum fun i hi => ?_
  --> t : ℕ;  x✝ : t < 2;  i : ℕ;  hi : i < G.NO
  --> ⊢ Fnl (fun f => G.om i * (fun x => gsd m (x - E)) (sg t * G.p i) * ((1 / (sg t * G.p i)) ^ (n + 2) * f ((1 + y) * G.p i ^ 2))) ((1 + y) * (cm m * (|G.om i| * env (sg t * G.p i - E))))
  have := ok.pos (mem_range.2 hi)
  --> this : 0 < G.p i
  rw [pow_add]
  --> ⊢ Fnl (fun f => … * ((1 / (sg t * G.p i)) ^ n * (1 / (sg t * G.p i)) ^ 2 * f ((1 + y) * G.p i ^ 2))) …
  refine (Fnl.mul (abs_mul_le_of le_rfl (abs_gsd_le _ _))
    (.mul (abs_mul_le_right (ok.abs_pow_le hi t n) le_rfl) (.eval (by positivity) le_rfl))).mono (le_of_eq ?_)
  --> ⊢ |G.om i| * (cm m * env (sg t * G.p i - E)) * (|(1 / (sg t * G.p i)) ^ 2| * ((1 + y) * G.p i ^ 2)) = (1 + y) * …
  rw [abs_sq, div_pow, mul_pow, sg_sq]
  --> ⊢ … * (1 ^ 2 / (1 * G.p i ^ 2) * ((1 + y) * G.p i ^ 2)) = …
  field_simp

lemma Ok.fnl_aa (ok : G.Ok E eo) (m : ℕ) (hy : 0 ≤ y) :
    Fnl (fun f => G.aa E m (fun _ => f) x y) ((1 + y) * 0.6) := by
  refine (Fnl.sum fun t _ => .sum (c := fun i => (1 + y) * 0.3 * (|G.om i| / G.p i ^ 2)) fun i hi =>
    (Fnl.mul (abs_mul_le_of le_rfl ((abs_gs _).trans_le (gs_le _)))
      (.mul (ok.abs_pow_le hi t m) (.eval (by positivity) le_rfl))).mono (le_of_eq (by ring))).mono ?_
  --> ⊢ ∑ i ∈ range 2, ∑ i ∈ range G.NO, (1 + y) * 0.3 * (|G.om i| / G.p i ^ 2) ≤ (1 + y) * 0.6
  grw [← mul_sum, ok.tv, sum_const, card_range, two_nsmul]
  --> ⊢ (1 + y) * 0.3 * 1 + (1 + y) * 0.3 * 1 ≤ (1 + y) * 0.6
  linarith only

lemma Ok.fnl_ba (ok : G.Ok E eo) (m n : ℕ) (hy : 0 ≤ y) :
    Fnl (fun f => G.ba E m (fun _ => f) n y) ((1 + y) * G.avg E G.itv) := by
  simp only [avg, mul_sum, mul_left_comm (1 + y)]
  --> ⊢ Fnl … (∑ x ∈ range 2, ∑ x_1 ∈ range 2, ∑ x_2 ∈ range G.NO, |G.om x_2| * gs (sg x_1 * (G.p x_2 + sg x) - E) * ((1 + y) * G.itv x_2 x))
  refine .sum fun s hs => .sum fun t _ => .sum fun i hi => .mul (by simp)
    (.mono (.mul (d := 1) (by simp) ?_) (one_mul _).le)
  --> s : ℕ;  hs : s < 2;  t : ℕ;  x✝ : t < 2;  i : ℕ;  hi : i < G.NO
  --> ⊢ Fnl (fun f => G.line i s m (fun x => f) n y) ((1 + y) * G.itv i s)
  simp only [itv, mul_sum, mul_left_comm (1 + y)]
  --> ⊢ Fnl … (∑ x ∈ range (G.cnt i s), |G.w i s x| * ((1 + y) * ((G.X i s x ^ 2 + 1) / G.a i s x ^ 2)))
  refine .sum fun c hc => ?_
  --> c : ℕ;  hc : c < G.cnt i s
  --> ⊢ Fnl (fun f => G.w i s c * ((G.X i s c / G.a i s c) ^ m * G.X i s c ^ n) * (fun x => f) (G.X i s c / G.a i s c) ((G.X i s c ^ 2 + (1 + y)) / G.a i s c ^ 2)) (|G.w i s c| * ((1 + y) * ((G.X i s c ^ 2 + 1) / G.a i s c ^ 2)))
  obtain ⟨h1, h2⟩ := ok.node i hi s hs c hc
  --> h1 : |G.X i s c| ≤ 1;  h2 : |G.X i s c| < |G.a i s c|
  refine .mul (abs_mul_le_left le_rfl (abs_mul_le_left (abs_pow_le_one' ?_ m) (abs_pow_le_one' h1 n)))
    (.eval (by positivity) ?_)
  --> ⊢ |G.X i s c / G.a i s c| ≤ 1
  · rw [abs_div]
    --> ⊢ |G.X i s c| / |G.a i s c| ≤ 1
    exact div_le_one_of_le₀ h2.le (abs_nonneg _)
  --> ⊢ (G.X i s c ^ 2 + (1 + y)) / G.a i s c ^ 2 ≤ (1 + y) * ((G.X i s c ^ 2 + 1) / G.a i s c ^ 2)
  · rw [← mul_div_assoc]
    --> ⊢ (G.X i s c ^ 2 + (1 + y)) / G.a i s c ^ 2 ≤ (1 + y) * (G.X i s c ^ 2 + 1) / G.a i s c ^ 2
    gcongr
    --> ⊢ G.X i s c ^ 2 + (1 + y) ≤ (1 + y) * (G.X i s c ^ 2 + 1)
    linarith only [mul_nonneg hy (sq_nonneg (G.X i s c))]

theorem Ok.condA (ok : G.Ok E eo) (tk : T.Ok) (hI : Interp NY yn leb er) {m : ℕ}
    (h : ∀ l < NY + 1, |G.resA T E m fun _ => psi NY yn l| ≤ ε) :
    T.CondA E m ((1 + leb) * ε + er * (1.6 * T.nAz + G.avg E G.itv * T.nBz) +
      3 ^ m * (18 * eo * T.nA0 + (108 * eo + G.avg E G.ie) * T.nB3)) := by
  intro Z hZ
  --> Z : ℝ;  hZ : 1 ≤ Z
  --> ⊢ |Mom (T.H E) (fun x => x ^ m) Z - T.sumA fun x y => x ^ m * (Z / (Z + y))| ≤ … + …
  have Z0 := zero_le_one.trans hZ
  --> Z0 : 0 ≤ Z
  have fn : Fnl (fun f => G.resA T E m fun _ => f) (T.nAz * 0.6 + T.nBz * G.avg E G.itv + T.nAz) := by
    simp only [Trial.nAz, Trial.nBz, sum_mul, mul_assoc]
    --> ⊢ Fnl (fun f => G.resA T E m fun x => f) (∑ x ∈ range T.NX, ∑ x_1 ∈ range T.NR, |T.A x x_1| * ((1 + T.y x_1) * 0.6) + ∑ x ∈ range T.NB, ∑ x_1 ∈ range T.NR, |T.B x x_1| * ((1 + T.y x_1) * G.avg E G.itv) + ∑ j ∈ range T.NX, ∑ k ∈ range T.NR, |T.A j k| * (1 + T.y k))
    refine .sub (.add ?_ ?_) ?_ <;> refine .sum fun j hj => .sum fun k hk => .mul le_rfl ?_
    --> j : ℕ;  hj : j < T.NX;  k : ℕ;  hk : k < T.NR
    --> ⊢ Fnl (fun f => (fun x y => G.aa E m (fun x => f) x y) (T.x j) (T.y k)) ((1 + T.y k) * 0.6)
    all_goals have hy := tk.y k (mem_range.2 hk)
    --> hy : 0 ≤ T.y k
    · exact ok.fnl_aa m hy
    --> hj : j < T.NB;  hy : 0 ≤ T.y k
    --> ⊢ Fnl (fun f => (fun n y => G.ba E m (fun x => f) n y) j (T.y k)) ((1 + T.y k) * G.avg E G.itv)
    · exact ok.fnl_ba m j hy
    --> hy : 0 ≤ T.y k  ⊢ Fnl (fun f => (fun x y => x ^ m * (fun x => f) x y) (T.x j) (T.y k)) (1 + T.y k)
    · exact (Fnl.mul (abs_pow_le_one' (tk.x j (mem_range.2 hj)) m) (.eval hy le_rfl)).mono (by linarith only)
  --> fn : Fnl (fun f => G.resA T E m fun x => f) (T.nAz * 0.6 + T.nBz * G.avg E G.itv + T.nAz)
  have h1 := fn.interp hI h hZ
  --> h1 : |G.resA T E m fun x t => Z / (Z + t)| ≤ (1 + leb) * ε + er * (T.nAz * 0.6 + T.nBz * G.avg E G.itv + T.nAz)
  have h2 := tk.sumA_sub fun x y hx hy => ok.aa_quad m hx hy hZ
  --> h2 : |(T.sumA fun x y => Mom (KK E x y) (fun x => x ^ m) Z) - T.sumA fun x y => G.aa E m (fun x t => Z / (Z + t)) x y| ≤ T.nA0 * (3 ^ m * (18 * eo))
  have h3 := tk.sumB_sub fun n y hy => ok.ba_quad m n hy hZ
  --> h3 : |(T.sumB fun n y => Mom (Q E (EB n y)) (fun x => x ^ m) Z) - T.sumB fun n y => G.ba E m (fun x t => Z / (Z + t)) n y| ≤ T.nB3 * (3 ^ m * (108 * eo + G.avg E G.ie))
  have e : Mom (T.H E) (· ^ m) Z = (T.sumA fun x y => Mom (KK E x y) (· ^ m) Z) +
      T.sumB fun n y => Mom (Q E (EB n y)) (· ^ m) Z := by
    have a1 (j k hk) := (env_KK (E := E) (x := T.x j) (tk.y k hk)).good.smul (T.A j k)
    --> a1 : ∀ (j k : ℕ), k ∈ range T.NR → Good (T.A j k • KK E (T.x j) (T.y k))
    have b1 (n k hk) := (env_EB n (tk.y k hk)).good.smul (T.B n k)
    --> b1 : ∀ (n k : ℕ), k ∈ range T.NR → Good (T.B n k • EB n (T.y k))
    have a2 (j) (_ : j ∈ range T.NX) := Good.sum _ (a1 j)
    --> a2 : ∀ j ∈ range T.NX, Good (∑ i ∈ range T.NR, T.A j i • KK E (T.x j) (T.y i))
    have b2 (n) (_ : n ∈ range T.NB) := Good.sum _ (b1 n)
    --> b2 : ∀ n ∈ range T.NB, Good (∑ i ∈ range T.NR, T.B n i • EB n (T.y i))
    have c := continuous_pow (M := ℝ) m
    --> c : Continuous fun a => a ^ m
    rw [Trial.H, Trial.HA, Trial.HB, Mom_add (.sum _ a2) (.Q (.sum _ b2) E) Z0 c, Mom_sum _ a2 Z0 c, Q_sum _ b2,
      Mom_sum _ (fun n hn => (b2 n hn).Q E) Z0 c]
    --> ⊢ ∑ i ∈ range T.NX, Mom (∑ i_1 ∈ range T.NR, T.A i i_1 • KK E (T.x i) (T.y i_1)) (fun a => a ^ m) Z + ∑ i ∈ range T.NB, Mom (Q E (∑ i_1 ∈ range T.NR, T.B i i_1 • EB i (T.y i_1))) (fun a => a ^ m) Z = …
    refine congrArg₂ _ (sum_congr rfl fun j _ => ?_) (sum_congr rfl fun n _ => ?_)
    --> j : ℕ;  x✝ : j ∈ range T.NX
    --> ⊢ Mom (∑ i ∈ range T.NR, T.A j i • KK E (T.x j) (T.y i)) (fun a => a ^ m) Z = ∑ k ∈ range T.NR, T.A j k * (fun x y => Mom (KK E x y) (fun x => x ^ m) Z) (T.x j) (T.y k)
    · simp only [Mom_sum _ (a1 j) Z0 c, Mom_smul]
    --> n : ℕ;  x✝ : n ∈ range T.NB
    --> ⊢ Mom (Q E (∑ i ∈ range T.NR, T.B n i • EB n (T.y i))) (fun a => a ^ m) Z = ∑ k ∈ range T.NR, T.B n k * (fun n y => …) n (T.y k)
    · rw [Q_sum _ (b1 n), Mom_sum _ (fun k hk => (b1 n k hk).Q E) Z0 c]
      --> ⊢ ∑ i ∈ range T.NR, Mom (Q E (T.B n i • EB n (T.y i))) (fun a => a ^ m) Z = …
      simp only [Q_smul, Mom_smul]
  exact abs_le_of_eq (abs_add_le_of h1 (abs_add_le_of h2 h3)) (by rw [e, resA]; ring) (by linarith only)

theorem Ok.condB (ok : G.Ok E eo) (tk : T.Ok) (hI : Interp NY yn leb er) (hN : 2 ≤ T.NB) {ε : ℕ → ℝ}
    (h : ∀ m < T.NB, ∀ l < NY + 1, |G.resB T E m (psi NY yn l)| ≤ ε m) :
    T.CondB E (∑ m ∈ range T.NB, ((1 + leb) * ε m + er * (cm m * (0.3 * T.nAz + G.tvO E * T.nBz))) + er * T.nBz +
      2 * cm T.NB * (0.3 * T.nA0 + G.tvO E * T.nB3) + 72 * eo * T.nB3) := by
  intro w ζ hζ hw
  --> w ζ : ℝ;  hζ : 0 ≤ ζ;  hw : |w| ≤ 1  ⊢ |(1 + ζ) * (T.H E w ζ - T.HB w ζ)| ≤ … + 72 * eo * T.nB3
  have Z0 := add_nonneg zero_le_one hζ
  --> Z0 : 0 ≤ 1 + ζ
  have fn (m : ℕ) : Fnl (G.resB T E m) (T.nAz * (cm m * 0.3) + T.nBz * (cm m * G.tvO E) +
      ∑ k ∈ range T.NR, |T.B m k| * (1 + T.y k)) := by
    have ev (k) (hk : k < T.NR) := Fnl.eval (tk.y k (mem_range.2 hk)) (lt_one_add _).le
    --> ev : ∀ k < T.NR, Fnl (fun f => f (T.y k)) (1 + T.y k)
    simp only [Trial.nAz, Trial.nBz, sum_mul, mul_assoc]
    --> ⊢ Fnl (G.resB T E m) (∑ x ∈ range T.NX, ∑ x_1 ∈ range T.NR, |T.A x x_1| * ((1 + T.y x_1) * (cm m * 0.3)) + ∑ x ∈ range T.NB, ∑ x_1 ∈ range T.NR, |T.B x x_1| * ((1 + T.y x_1) * (cm m * G.tvO E)) + …)
    refine .sub (.add ?_ ?_) (.sum fun k hk => .mul le_rfl (ev k hk)) <;>
      refine .sum fun j hj => .sum fun k hk => .mul le_rfl ?_
    --> j : ℕ;  hj : j < T.NX;  k : ℕ;  hk : k < T.NR
    --> ⊢ Fnl (fun f => (fun x y => gsd m (x - E) * f y) (T.x j) (T.y k)) ((1 + T.y k) * (cm m * 0.3))
    · exact (Fnl.mul ((abs_gsd_le m _).trans (mul_le_mul_of_nonneg_left (env_le _) (cm_nonneg m))) (ev k hk)).mono
        (mul_comm _ _).le
    --> j : ℕ;  hj : j < T.NB;  k : ℕ;  hk : k < T.NR
    --> ⊢ Fnl (fun f => (fun n y => G.bb (fun x => gsd m (x - E)) f n y) j (T.y k)) ((1 + T.y k) * (cm m * G.tvO E))
    · exact ok.fnl_bb m j (tk.y k (mem_range.2 hk))
  have h1 := abs_sum_le_of fun m hm => abs_mul_le_right (abs_pow_le_one' hw m)
    ((fn m).interp hI (h m (mem_range.1 hm)) (le_add_of_nonneg_right hζ))
  --> h1 : |∑ i ∈ range T.NB, w ^ i * G.resB T E i fun t => (1 + ζ) / (1 + ζ + t)| ≤ ∑ i ∈ range T.NB, ((1 + leb) * ε i + er * (T.nAz * (cm i * 0.3) + T.nBz * (cm i * G.tvO E) + ∑ k ∈ range T.NR, |T.B i k| * (1 + T.y k)))
  have h2 := tk.sumA_sub fun x y _ hy => sub_mul (α := ℝ) _ _ _ ▸ abs_mul_le_left
    ((gs_taylor hN x E hw).trans (mul_le_mul_of_nonneg_left (env_le _) (mul_nonneg two_pos.le (cm_nonneg _))))
    (abs_div_le_one Z0 (le_add_of_nonneg_right hy))
  --> h2 : |(T.sumA fun x y => gs (w + x - E) * ((1 + ζ) / (1 + ζ + y))) - T.sumA fun x y => (∑ m ∈ range T.NB, w ^ m * gsd m (x - E)) * ((1 + ζ) / (1 + ζ + y))| ≤ T.nA0 * (2 * cm T.NB * 0.3)
  have h3 := tk.sumB_sub fun n y hy =>
    have b := ok.bb_taylor n hN hy Z0 hw
    (abs_sub_trans (ok.bb_quad n hy hζ hw) (b.trans (le_mul_of_one_le_left ((abs_nonneg _).trans b)
      (one_le_pow₀ (a := (3 : ℝ)) (n := n) (by norm_num))))).trans (mul_add _ _ _).ge
  --> h3 : |(T.sumB fun n y => (1 + ζ) * Q E (EB n y) w ζ) - T.sumB fun n y => ∑ m ∈ range T.NB, w ^ m * G.bb (fun x => gsd m (x - E)) (fun t => (1 + ζ) / (1 + ζ + t)) n y| ≤ T.nB3 * (72 * eo + 2 * cm T.NB * G.tvO E)
  have e1 : (1 + ζ) * Q E T.HB w ζ = T.sumB fun n y => (1 + ζ) * Q E (EB n y) w ζ := by
    have b1 (n k hk) := (env_EB n (tk.y k hk)).good.smul (T.B n k)
    --> b1 : ∀ (n k : ℕ), k ∈ range T.NR → Good (T.B n k • EB n (T.y k))
    rw [← T.mul_sumB, Trial.HB, Q_sum _ fun n _ => .sum _ (b1 n)]
    --> ⊢ (1 + ζ) * (∑ i ∈ range T.NB, Q E (∑ i_1 ∈ range T.NR, T.B i i_1 • EB i (T.y i_1))) w ζ = (1 + ζ) * T.sumB fun n y => Q E (EB n y) w ζ
    simp only [Q_sum _ (b1 _), Q_smul, Finset.sum_apply]
    --> ⊢ (1 + ζ) * ∑ x ∈ range T.NB, ∑ c ∈ range T.NR, (T.B x c • Q E (EB x (T.y c))) w ζ = …
    rfl
  have e2 : (1 + ζ) * T.HB w ζ = ∑ m ∈ range T.NB, w ^ m * ∑ k ∈ range T.NR, T.B m k * ((1 + ζ) / (1 + ζ + T.y k)) := by
    simp only [T.HB_apply, ind, if_pos hw, Trial.sumB, mul_sum]
    --> ⊢ ∑ x ∈ range T.NB, ∑ i ∈ range T.NR, (1 + ζ) * (1 * (T.B x i * (w ^ x / (1 + ζ + T.y i)))) = ∑ x ∈ range T.NB, ∑ i ∈ range T.NR, w ^ x * (T.B x i * ((1 + ζ) / (1 + ζ + T.y i)))
    exact sum_congr rfl fun _ _ => sum_congr rfl fun _ _ => by ring
  refine abs_le_of_eq (abs_add_le_of h1 (abs_add_le_of h2 h3)) ?_ ?_
  · rw [Trial.H, Pi.add_apply, Pi.add_apply, mul_sub, mul_add, e1, e2, T.HA_apply]
    simp only [resB, mul_sub, mul_add (w ^ _), sum_sub_distrib, sum_add_distrib, T.mul_sumA, T.mul_sumB, T.sumA_sum,
      T.sumB_sum, sum_mul, mul_assoc]
    ring
  --> ⊢ ∑ i ∈ range T.NB, ((1 + leb) * ε i + er * (T.nAz * (cm i * 0.3) + T.nBz * (cm i * G.tvO E) + ∑ k ∈ range T.NR, |T.B i k| * (1 + T.y k))) + (T.nA0 * (2 * cm T.NB * 0.3) + T.nB3 * (72 * eo + 2 * cm T.NB * G.tvO E)) ≤ …
  · conv_rhs => enter [1, 1, 2]; rw [Trial.nBz]
    --> ⊢ … ≤ … + er * ∑ n ∈ range T.NB, ∑ k ∈ range T.NR, |T.B n k| * (1 + T.y k) + … + 72 * eo * T.nB3
    simp only [sum_add_distrib, ← mul_sum, ← sum_mul]
    --> ⊢ (1 + leb) * ∑ i ∈ range T.NB, ε i + er * (T.nAz * ((∑ i ∈ range T.NB, cm i) * 0.3) + T.nBz * ((∑ i ∈ range T.NB, cm i) * G.tvO E) + ∑ x ∈ range T.NB, ∑ k ∈ range T.NR, |T.B x k| * (1 + T.y k)) + … ≤ (1 + leb) * ∑ i ∈ range T.NB, ε i + er * ((∑ i ∈ range T.NB, cm i) * (0.3 * T.nAz + G.tvO E * T.nBz)) + er * ∑ x ∈ range T.NB, ∑ k ∈ range T.NR, |T.B x k| * (1 + T.y k) + … + 72 * eo * T.nB3
    linarith only

end Grid
end IPR

end
end

section -- IPR.Rand



/-! A random combination of numbers is rarely much smaller than the largest of them. -/

namespace IPR
open Finset MeasureTheory ProbabilityTheory Chance

lemma small_ball {N i : ℕ} {r : ℕ → ℝ} (τ : ℝ) (hi : i ∈ range N) (h : r i ≠ 0) :
    law {d | |∑ j ∈ range N, (2 * uniform d j - 1) * r j| ≤ τ} ≤ .ofReal (τ / |r i|) := by
  let f (j : ℕ) (x : ℝ) := (2 * x - 1) * r j
  let Y (d : Draw) := ∑ j ∈ (range N).erase i, f j (uniform d j)
  have ind : IndepFun Y (f i ∘ (uniform · i)) law := by
    convert (indep_uniform.comp f (by fun_prop)).indepFun_finsetSum_of_notMem (by fun_prop) (notMem_erase i (range N))
    --> ⊢ Y = ∑ j ∈ (range N).erase i, f j ∘ fun d => uniform d j
    ext
    --> x✝ : Draw  ⊢ Y x✝ = (∑ j ∈ (range N).erase i, f j ∘ fun d => uniform d j) x✝
    simp [Y]
  have ms : MeasurableSet {p : ℝ × ℝ | |p.1 + p.2| ≤ τ} := measurableSet_le (by fun_prop) measurable_const
  simp only [← sum_erase_add _ _ hi]
  --> ⊢ law {d | |∑ j ∈ (range N).erase i, (2 * uniform d j - 1) * r j + (2 * uniform d i - 1) * r i| ≤ τ} ≤ ENNReal.ofReal (τ / |r i|)
  refine (Measure.map_apply (f := fun d => (Y d, (f i ∘ (uniform · i)) d)) (by fun_prop) ms).ge.trans ?_
  --> ⊢ (Measure.map (fun d => (Y d, (f i ∘ fun x => uniform x i) d)) law) {p | |p.1 + p.2| ≤ τ} ≤ ENNReal.ofReal (τ / |r i|)
  have := Measure.isProbabilityMeasure_map (μ := law) (f := Y) (by fun_prop)
  --> this : IsProbabilityMeasure (Measure.map Y law)
  rw [(indepFun_iff_map_prod_eq_prod_map_map (by fun_prop) (by fun_prop)).1 ind, Measure.prod_apply ms]
  --> ⊢ ∫⁻ (x : ℝ), (Measure.map (f i ∘ fun x => uniform x i) law) (Prod.mk x ⁻¹' {p | |p.1 + p.2| ≤ τ}) ∂Measure.map Y law ≤ ENNReal.ofReal (τ / |r i|)
  refine lintegral_le_const (.of_forall fun y => ?_)
  --> y : ℝ  ⊢ … (Prod.mk y ⁻¹' {p | |p.1 + p.2| ≤ τ}) ≤ ENNReal.ofReal (τ / |r i|)
  rw [← Measure.map_map (by fun_prop) (by fun_prop), (law_uniform i).map_eq,
    Measure.map_apply (by fun_prop) (measurable_prodMk_left ms), ← mul_div_cancel₀ (τ / _) two_ne_zero,
    ← Real.volume_closedBall ((1 - y / r i) / 2)]
  --> ⊢ (ℙ.restrict (Set.Icc 0 1)) (f i ⁻¹' Prod.mk y ⁻¹' {p | |p.1 + p.2| ≤ τ}) ≤ ℙ (Metric.closedBall ((1 - y / r i) / 2) (τ / |r i| / 2))
  refine (Measure.restrict_apply_le _ _).trans (measure_mono fun x (hx : |y + (2 * x - 1) * r i| ≤ τ) => ?_)
  --> x : ℝ;  hx : |y + (2 * x - 1) * r i| ≤ τ  ⊢ x ∈ Metric.closedBall ((1 - y / r i) / 2) (τ / |r i| / 2)
  refine abs_le_of_eq (abs_mul_le_of (abs_mul_le_of hx (abs_inv (r i)).le) (abs_of_pos (inv_pos.2 two_pos)).le) ?_ le_rfl
  --> ⊢ x - (1 - y / r i) / 2 = (y + (2 * x - 1) * r i) * (r i)⁻¹ * 2⁻¹
  field_simp
  --> ⊢ x * r i * 2 - (r i - y) = y + r i * (x * 2 - 1)
  ring

theorem freivalds {P : Draw → Prop} (hP : (1 : ℝ) / 10 ^ 9 < law.real {d | P d}) {L M l m : ℕ} {r : ℕ → ℕ → ℝ}
    {τ : ℝ} (h : ∀ d, P d → |∑ l ∈ range L, ∑ m ∈ range M, (2 * uniform d (l * M + m) - 1) * r l m| ≤ τ)
    (hl : l < L) (hm : m < M) : |r l m| ≤ 10 ^ 9 * τ := by
  obtain ⟨d, hd⟩ := nonempty_of_measureReal_ne_zero (hP.trans' (by norm_num)).ne'
  --> d : Draw;  hd : d ∈ {d | P d}
  have τ0 := (abs_nonneg _).trans (h d hd)
  --> τ0 : 0 ≤ τ
  rcases eq_or_ne (r l m) 0 with h0 | h0
  --> h0 : r l m = 0
  · simpa [h0]
  --> h0 : r l m ≠ 0
  let q (i : ℕ) := r (i / M) (i % M)
  have e (l) {m} (hm : m < M) : q (l * M + m) = r l m := by
    simp [q, add_comm _ m, Nat.add_mul_div_right _ _ (m.zero_le.trans_lt hm), Nat.mod_eq_of_lt hm, Nat.div_eq_of_lt hm]
  have s (g : ℕ → ℝ) (L : ℕ) : ∑ i ∈ range (L * M), g i * q i = ∑ l ∈ range L, ∑ m ∈ range M, g (l * M + m) * r l m := by
    induction L with
    --> h : ∀ (d : Draw), P d → |∑ l ∈ range L, ∑ m ∈ range M, (2 * uniform d (l * M + m) - 1) * r l m| ≤ τ
    --> hl : l < L  ⊢ ∑ i ∈ range (0 * M), g i * q i = ∑ l ∈ range 0, ∑ m ∈ range M, g (l * M + m) * r l m
    | zero => simp
    | succ L ih =>
      --> ih : ∑ i ∈ range (L * M), g i * q i = ∑ l ∈ range L, ∑ m ∈ range M, g (l * M + m) * r l m
      --> ⊢ ∑ i ∈ range ((L + 1) * M), g i * q i = ∑ l ∈ range (L + 1), ∑ m ∈ range M, g (l * M + m) * r l m
      rw [Nat.succ_mul, sum_range_add, sum_range_succ, ih]
      --> ⊢ ∑ l ∈ range L, … + ∑ x ∈ range M, g (L * M + x) * q (L * M + x) = ∑ x ∈ range L, ∑ m ∈ range M, g (x * M + m) * r x m + ∑ m ∈ range M, g (L * M + m) * r L m
      exact congrArg _ (sum_congr rfl fun m hm => by rw [e L (mem_range.1 hm)])
  have b := small_ball (N := L * M) (i := l * M + m) (r := q) τ
    (mem_range.2 (lt_of_lt_of_le (by rw [Nat.succ_mul]; omega) (Nat.mul_le_mul_right M hl))) (by rwa [e l hm])
  --> b : law {d | |∑ j ∈ range (L * M), (2 * uniform d j - 1) * q j| ≤ τ} ≤ ENNReal.ofReal (τ / |q (l * M + m)|)
  simp only [s, e l hm] at b
  --> b : law {d | |∑ l ∈ range L, ∑ m ∈ range M, (2 * uniform d (l * M + m) - 1) * r l m| ≤ τ} ≤ ENNReal.ofReal (τ / |r l m|)
  have := hP.trans_le (ENNReal.toReal_le_of_le_ofReal (by positivity) ((measure_mono h).trans b))
  --> this : 1 / 10 ^ 9 < τ / |r l m|
  rw [lt_div_iff₀ (abs_pos.2 h0)] at this
  --> this : 1 / 10 ^ 9 * |r l m| < τ
  linarith only [this]

end IPR

end

section -- IPR.Check



/-! The numerical check applies the discrete residuals to one random test function. -/

noncomputable section
namespace IPR
open Real Finset

def testY (NY : ℕ) (y g : ℕ → ℝ) (t : ℝ) : ℝ := t * ∑ l ∈ range NY, g l / (t + (1 + y l)) + g NY

def coin (NH : ℕ) (d : Chance.Draw) (l m : ℕ) : ℝ := 2 * Chance.uniform d (l * NH + m) - 1

namespace Grid
variable (G : Grid) (T : Trial) (E : ℝ)

def fastA (q : ℕ) (F : ℝ → ℝ → ℝ) : ℝ :=
  ∑ t ∈ range 2, ∑ i ∈ range G.NO, G.om i * (1 / (sg t * G.p i)) ^ q * ∑ j ∈ range T.NX,
    gs (sg t * G.p i + T.x j - E) * ∑ k ∈ range T.NR, T.A j k * F (1 / G.p i) ((1 + T.y k) / G.p i ^ 2) +
  ∑ s ∈ range 2, ∑ t ∈ range 2, ∑ i ∈ range G.NO, G.om i * gs (sg t * (G.p i + sg s) - E) * ∑ n ∈ range T.NB,
    sg t ^ (q + n) * (if G.cnt i s = 0 then 0 else ∑ k ∈ range T.NR, T.B n k * ∑ c ∈ range (G.cnt i s),
      G.w i s c * ((G.X i s c / G.a i s c) ^ q * G.X i s c ^ n) *
        if c < G.cnt i s then F (G.X i s c / G.a i s c) ((G.X i s c ^ 2 + (1 + T.y k)) / G.a i s c ^ 2) else 0) -
  ∑ j ∈ range T.NX, T.x j ^ q * ∑ k ∈ range T.NR, T.A j k * F (T.x j) (T.y k)

def fastB (m : ℕ) (f : ℝ → ℝ) : ℝ :=
  ∑ j ∈ range T.NX, gsd m (T.x j - E) * ∑ k ∈ range T.NR, T.A j k * f (T.y k) +
  ∑ t ∈ range 2, ∑ i ∈ range G.NO, G.om i * gsd m (sg t * G.p i - E) * ∑ n ∈ range T.NB,
    (1 / (sg t * G.p i)) ^ (n + 2) * ∑ k ∈ range T.NR, T.B n k * f ((1 + T.y k) * G.p i ^ 2) -
  ∑ k ∈ range T.NR, T.B m k * f (T.y k)

def chkA (NY NH : ℕ) (wA : ℕ → ℝ) (δ : ℝ) (q : ℕ) (g : ℕ → ℕ → ℝ) : ℝ :=
  G.fastA T E q (fun x => testY NY T.y fun l => ∑ m ∈ range NH, wA m * x ^ (2 * m) * g l m) -
    δ * ∑ m ∈ range NH, wA m * g NY m

variable {G T E}

lemma fastA_eq (q : ℕ) (F : ℝ → ℝ → ℝ) : G.fastA T E q F = G.resA T E q F := by
  refine congrArg₂ _ (congrArg₂ _ ?_ ?_) ?_
  --> ⊢ ∑ t ∈ range 2, ∑ i ∈ range G.NO, G.om i * (1 / (sg t * G.p i)) ^ q * ∑ j ∈ range T.NX, gs (sg t * G.p i + T.x j - E) * ∑ k ∈ range T.NR, T.A j k * F (1 / G.p i) ((1 + T.y k) / G.p i ^ 2) = T.sumA fun x y => G.aa E q F x y
  · simp only [aa, ← T.sumA_sum]
    --> ⊢ … = ∑ x ∈ range 2, ∑ m ∈ range G.NO, T.sumA fun x_1 y => G.om m * gs (sg x * G.p m + x_1 - E) * ((1 / (sg x * G.p m)) ^ q * F (1 / G.p m) ((1 + y) / G.p m ^ 2))
    simp only [Trial.sumA, mul_sum]
    --> ⊢ ∑ x ∈ range 2, ∑ x_1 ∈ range G.NO, ∑ x_2 ∈ range T.NX, ∑ i ∈ range T.NR, G.om x_1 * (1 / (sg x * G.p x_1)) ^ q * (gs (sg x * G.p x_1 + T.x x_2 - E) * (T.A x_2 i * F (1 / G.p x_1) ((1 + T.y i) / G.p x_1 ^ 2))) = ∑ x ∈ range 2, ∑ m ∈ range G.NO, ∑ x_1 ∈ range T.NX, ∑ x_2 ∈ range T.NR, T.A x_1 x_2 * (G.om m * gs (sg x * G.p m + T.x x_1 - E) * ((1 / (sg x * G.p m)) ^ q * F (1 / G.p m) ((1 + T.y x_2) / G.p m ^ 2)))
    iterate 4 refine sum_congr rfl fun _ _ => ?_
    --> x✝⁶ : x✝⁷ ∈ range 2;  x✝⁴ : x✝⁵ ∈ range G.NO;  x✝² : x✝³ ∈ range T.NX;  x✝ : x✝¹ ∈ range T.NR
    --> ⊢ G.om x✝⁵ * (1 / (sg x✝⁷ * G.p x✝⁵)) ^ q * (gs (sg x✝⁷ * G.p x✝⁵ + T.x x✝³ - E) * (T.A x✝³ x✝¹ * F (1 / G.p x✝⁵) ((1 + T.y x✝¹) / G.p x✝⁵ ^ 2))) = T.A x✝³ x✝¹ * (G.om x✝⁵ * gs (sg x✝⁷ * G.p x✝⁵ + T.x x✝³ - E) * ((1 / (sg x✝⁷ * G.p x✝⁵)) ^ q * F (1 / G.p x✝⁵) ((1 + T.y x✝¹) / G.p x✝⁵ ^ 2)))
    ring
  --> ⊢ (∑ s ∈ range 2, ∑ t ∈ range 2, ∑ i ∈ range G.NO, G.om i * gs (sg t * (G.p i + sg s) - E) * ∑ n ∈ range T.NB, sg t ^ (q + n) * if G.cnt i s = 0 then 0 else ∑ k ∈ range T.NR, T.B n k * ∑ c ∈ range (G.cnt i s), G.w i s c * ((G.X i s c / G.a i s c) ^ q * G.X i s c ^ n) * if c < G.cnt i s then F (G.X i s c / G.a i s c) ((G.X i s c ^ 2 + (1 + T.y k)) / G.a i s c ^ 2) else 0) = T.sumB fun n y => G.ba E q F n y
  · simp only [ba, ← T.sumB_sum, ← T.mul_sumB]
    --> ⊢ … = ∑ x ∈ range 2, ∑ x_1 ∈ range 2, ∑ x_2 ∈ range G.NO, G.om x_2 * gs (sg x_1 * (G.p x_2 + sg x) - E) * T.sumB fun x_3 y => sg x_1 ^ (q + x_3) * G.line x_2 x q F x_3 y
    iterate 3 refine sum_congr rfl fun _ _ => ?_
    --> x✝⁴ : x✝⁵ ∈ range 2;  x✝² : x✝³ ∈ range 2;  x✝ : x✝¹ ∈ range G.NO  ⊢ (long)
    refine congrArg _ (sum_congr rfl fun n _ => ?_)
    --> x✝⁵ : x✝⁶ ∈ range 2;  x✝³ : x✝⁴ ∈ range 2;  x✝¹ : x✝² ∈ range G.NO;  n : ℕ;  x✝ : n ∈ range T.NB
    --> ⊢ (sg x✝⁴ ^ (q + n) * if G.cnt x✝² x✝⁶ = 0 then 0 else ∑ k ∈ range T.NR, T.B n k * ∑ c ∈ range (G.cnt x✝² x✝⁶), G.w x✝² x✝⁶ c * ((G.X x✝² x✝⁶ c / G.a x✝² x✝⁶ c) ^ q * G.X x✝² x✝⁶ c ^ n) * if c < G.cnt x✝² x✝⁶ then F (G.X x✝² x✝⁶ c / G.a x✝² x✝⁶ c) ((G.X x✝² x✝⁶ c ^ 2 + (1 + T.y k)) / G.a x✝² x✝⁶ c ^ 2) else 0) = ∑ k ∈ range T.NR, T.B n k * (fun x y => sg x✝⁴ ^ (q + x) * G.line x✝² x✝⁶ q F x y) n (T.y k)
    rw [ite_eq_right_iff.2 fun h => by simp [h], mul_sum]
    --> ⊢ ∑ i ∈ range T.NR, sg x✝⁴ ^ (q + n) * (T.B n i * ∑ c ∈ range (G.cnt x✝² x✝⁶), … * if c < G.cnt x✝² x✝⁶ then F (G.X x✝² x✝⁶ c / G.a x✝² x✝⁶ c) ((G.X x✝² x✝⁶ c ^ 2 + (1 + T.y i)) / G.a x✝² x✝⁶ c ^ 2) else 0) = …
    refine sum_congr rfl fun k _ => ?_
    --> x✝⁶ : x✝⁷ ∈ range 2;  x✝² : x✝³ ∈ range G.NO;  k : ℕ;  x✝ : k ∈ range T.NR
    --> ⊢ sg x✝⁵ ^ (q + n) * (T.B n k * ∑ c ∈ range (G.cnt x✝³ x✝⁷), G.w x✝³ x✝⁷ c * ((G.X x✝³ x✝⁷ c / G.a x✝³ x✝⁷ c) ^ q * G.X x✝³ x✝⁷ c ^ n) * if c < G.cnt x✝³ x✝⁷ then F (G.X x✝³ x✝⁷ c / G.a x✝³ x✝⁷ c) ((G.X x✝³ x✝⁷ c ^ 2 + (1 + T.y k)) / G.a x✝³ x✝⁷ c ^ 2) else 0) = T.B n k * (fun x y => sg x✝⁵ ^ (q + x) * G.line x✝³ x✝⁷ q F x y) n (T.y k)
    simp only [mul_ite]
    --> ⊢ sg x✝⁵ ^ (q + n) * (T.B n k * ∑ x ∈ range (G.cnt x✝³ x✝⁷), if x < G.cnt x✝³ x✝⁷ then G.w x✝³ x✝⁷ x * ((G.X x✝³ x✝⁷ x / G.a x✝³ x✝⁷ x) ^ q * G.X x✝³ x✝⁷ x ^ n) * F (G.X x✝³ x✝⁷ x / G.a x✝³ x✝⁷ x) ((G.X x✝³ x✝⁷ x ^ 2 + (1 + T.y k)) / G.a x✝³ x✝⁷ x ^ 2) else G.w x✝³ x✝⁷ x * ((G.X x✝³ x✝⁷ x / G.a x✝³ x✝⁷ x) ^ q * G.X x✝³ x✝⁷ x ^ n) * 0) = T.B n k * (sg x✝⁵ ^ (q + n) * G.line x✝³ x✝⁷ q F n (T.y k))
    rw [sum_ite_of_true fun _ => mem_range.1, mul_left_comm, line]
  --> ⊢ ∑ j ∈ range T.NX, T.x j ^ q * ∑ k ∈ range T.NR, T.A j k * F (T.x j) (T.y k) = T.sumA fun x y => x ^ q * F x y
  · simp only [Trial.sumA, mul_sum, mul_left_comm]

lemma fastB_eq (m : ℕ) (f : ℝ → ℝ) : G.fastB T E m f = G.resB T E m f := by
  refine congrArg₂ _ (congrArg₂ _ ?_ ?_) rfl
  --> ⊢ ∑ j ∈ range T.NX, gsd m (T.x j - E) * ∑ k ∈ range T.NR, T.A j k * f (T.y k) = T.sumA fun x y => gsd m (x - E) * f y
  · simp only [Trial.sumA, mul_sum, mul_left_comm]
  --> ⊢ ∑ t ∈ range 2, ∑ i ∈ range G.NO, G.om i * gsd m (sg t * G.p i - E) * ∑ n ∈ range T.NB, (1 / (sg t * G.p i)) ^ (n + 2) * ∑ k ∈ range T.NR, T.B n k * f ((1 + T.y k) * G.p i ^ 2) = T.sumB fun n y => G.bb (fun x => gsd m (x - E)) f n y
  · simp only [bb, ← T.sumB_sum, ← T.mul_sumB]
    --> ⊢ … = ∑ x ∈ range 2, ∑ x_1 ∈ range G.NO, G.om x_1 * gsd m (sg x * G.p x_1 - E) * T.sumB fun x_2 y => (1 / (sg x * G.p x_1)) ^ (x_2 + 2) * f ((1 + y) * G.p x_1 ^ 2)
    simp only [Trial.sumB, mul_sum, mul_left_comm (_ ^ _)]

lemma resA_lin (q : ℕ) (a : ℝ) (F F' : ℝ → ℝ → ℝ) :
    (G.resA T E q fun x y => F x y + a * F' x y) = G.resA T E q F + a * G.resA T E q F' := by
  simp only [resA, Trial.sumA, Trial.sumB, aa, ba, line, mul_add, mul_left_comm _ a, sum_add_distrib, ← mul_sum _ _ a]
  rw [add_add_add_comm, add_sub_add_comm, ← mul_add, ← mul_sub]

lemma resB_lin (m : ℕ) (a : ℝ) (f f' : ℝ → ℝ) :
    (G.resB T E m fun y => f y + a * f' y) = G.resB T E m f + a * G.resB T E m f' := by
  simp only [resB, Trial.sumA, Trial.sumB, bb, mul_add, mul_left_comm _ a, sum_add_distrib, ← mul_sum _ _ a]
  rw [add_add_add_comm, add_sub_add_comm, ← mul_add, ← mul_sub]

lemma resA_sum {ι : Type} (q : ℕ) (t : Finset ι) (a : ι → ℝ) (F : ι → ℝ → ℝ → ℝ) :
    (G.resA T E q fun x y => ∑ i ∈ t, a i * F i x y) = ∑ i ∈ t, a i * G.resA T E q (F i) := by
  induction t using Finset.cons_induction with
  --> ⊢ (G.resA T E q fun x y => ∑ i ∈ ∅, a i * F i x y) = ∑ i ∈ ∅, a i * G.resA T E q (F i)
  | empty => simpa using resA_lin (G := G) (T := T) (E := E) q (-1) 0 0
  --> i : ι;  h✝ : i ∉ t
  --> ih : (G.resA T E q fun x y => ∑ i ∈ t, a i * F i x y) = ∑ i ∈ t, a i * G.resA T E q (F i)
  --> ⊢ (G.resA T E q fun x y => ∑ i ∈ cons i t h✝, a i * F i x y) = ∑ i ∈ cons i t h✝, a i * G.resA T E q (F i)
  | cons i t _ ih => simp only [sum_cons, add_comm (_ * _), resA_lin, ih]

lemma resB_sum (m N : ℕ) (a : ℕ → ℝ) (f : ℕ → ℝ → ℝ) :
    (G.resB T E m fun y => ∑ i ∈ range N, a i * f i y) = ∑ i ∈ range N, a i * G.resB T E m (f i) := by
  induction N with
  --> ⊢ (G.resB T E m fun y => ∑ i ∈ range 0, a i * f i y) = ∑ i ∈ range 0, a i * G.resB T E m (f i)
  | zero => simpa using resB_lin (G := G) (T := T) (E := E) m (-1) 0 0
  --> ih : (G.resB T E m fun y => ∑ i ∈ range N, a i * f i y) = ∑ i ∈ range N, a i * G.resB T E m (f i)
  --> ⊢ (G.resB T E m fun y => ∑ i ∈ range (N + 1), a i * f i y) = ∑ i ∈ range (N + 1), a i * G.resB T E m (f i)
  | succ N ih => simp only [sum_range_succ, resB_lin, ih]

lemma resA_shift (q m : ℕ) (f : ℝ → ℝ) :
    (G.resA T E q fun x y => x ^ (2 * m) * f y) = G.resA T E (q + 2 * m) fun _ => f := by
  have e (t : ℕ) : sg t ^ (2 * m) = 1 := by rw [pow_mul, sg_sq, one_pow]
  simp only [resA, aa, ba, line, pow_add, one_div_pow, mul_pow, e, one_mul, mul_assoc,
    mul_left_comm (G.X _ _ _ ^ _) ((_ / _) ^ _)]

variable {P : Chance.Draw → Prop} {NY NH m l : ℕ} {wA : ℕ → ℝ} {τ δ : ℝ}

theorem resA_small (hP : (1 : ℝ) / 10 ^ 9 < Chance.law.real {d | P d}) (hw : ∀ m < NH, 0 < wA m)
    (h : ∀ d, P d → ∀ q < 2, |G.chkA T E NY NH wA δ q (coin NH d)| ≤ τ) (hm : m < 2 * NH) (hl : l < NY + 1) :
    |G.resA T E m fun _ => psi NY T.y l| ≤ 10 ^ 9 * τ / wA (m / 2) + |δ| := by
  have w0 := hw (m / 2) (by omega)
  --> w0 : 0 < wA (m / 2)
  have key := freivalds hP (M := NH) (m := m / 2) (τ := τ)
    (r := fun l n => wA n * ((G.resA T E (m % 2 + 2 * n) fun _ => psi NY T.y l) - if l = NY then δ else 0))
    (fun d hd => abs_le_of_eq (h d hd (m % 2) (by omega)) (by
      --> d : Chance.Draw;  hd : P d
      --> ⊢ ∑ l ∈ range (NY + 1), ∑ m_1 ∈ range NH, (2 * Chance.uniform d (l * NH + m_1) - 1) * (wA m_1 * ((G.resA T E (m % 2 + 2 * m_1) fun x => psi NY T.y l) - if l = NY then δ else 0)) = G.chkA T E NY NH wA δ (m % 2) (coin NH d)
      simp only [mul_sub, sum_sub_distrib, ← coin.eq_1]
      --> ⊢ ∑ x ∈ range (NY + 1), ∑ x_1 ∈ range NH, coin NH d x x_1 * (wA x_1 * G.resA T E (m % 2 + 2 * x_1) fun x_2 => psi NY T.y x) - ∑ x ∈ range (NY + 1), ∑ x_1 ∈ range NH, coin NH d x x_1 * (wA x_1 * if x = NY then δ else 0) = …
      refine congrArg₂ _ ?_ (by simp [mul_sum, mul_comm, mul_assoc])
      --> ⊢ … = G.fastA T E (m % 2) fun x => testY NY T.y fun l => ∑ m ∈ range NH, wA m * x ^ (2 * m) * coin NH d l m
      simp only [fastA_eq, ← resA_shift, ← mul_assoc]
      --> ⊢ (∑ x ∈ range (NY + 1), ∑ x_1 ∈ range NH, coin NH d x x_1 * wA x_1 * G.resA T E (m % 2) fun x_2 y => x_2 ^ (2 * x_1) * psi NY T.y x y) = G.resA T E (m % 2) …
      rw [← sum_product', ← resA_sum]
      --> ⊢ (G.resA T E (m % 2) fun x y => ∑ i ∈ range (NY + 1) ×ˢ range NH, coin NH d i.1 i.2 * wA i.2 * (x ^ (2 * i.2) * psi NY T.y i.1 y)) = …
      congr 1 with x y
      --> x y : ℝ  ⊢ … = testY NY T.y (fun l => …) y
      simp only [testY, ← sum_psi (g := fun l => ∑ m ∈ range NH, _), sum_product, sum_mul]
      --> ⊢ ∑ x_1 ∈ range (NY + 1), ∑ x_2 ∈ range NH, coin NH d x_1 x_2 * wA x_2 * (x ^ (2 * x_2) * psi NY T.y x_1 y) = ∑ x_1 ∈ range (NY + 1), ∑ i ∈ range NH, wA i * x ^ (2 * i) * coin NH d x_1 i * psi NY T.y x_1 y
      exact sum_congr rfl fun _ _ => sum_congr rfl fun _ _ => by ring) le_rfl) hl (by omega)
  --> key : |wA (m / 2) * ((G.resA T E (m % 2 + 2 * (m / 2)) fun x => psi NY T.y l) - if l = NY then δ else 0)| ≤ 10 ^ 9 * τ
  rw [Nat.mod_add_div, abs_mul, abs_of_pos w0, ← le_div_iff₀' w0] at key
  --> key : |(G.resA T E m fun x => psi NY T.y l) - if l = NY then δ else 0| ≤ 10 ^ 9 * τ / wA (m / 2)
  exact abs_le_of_eq (abs_add_le_of key (by split_ifs <;> simp)) (sub_add_cancel _ _).symm le_rfl

theorem resB_small (hP : (1 : ℝ) / 10 ^ 9 < Chance.law.real {d | P d}) (hH : 0 < NH)
    (h : ∀ d, P d → |G.fastB T E m (testY NY T.y (coin NH d · 0))| ≤ τ) (hl : l < NY + 1) :
    |G.resB T E m (psi NY T.y l)| ≤ 10 ^ 9 * τ := by
  refine freivalds hP (r := fun l n => if n = 0 then G.resB T E m (psi NY T.y l) else 0)
    (fun d hd => abs_le_of_eq (h d hd) ?_ le_rfl) hl hH
  --> d : Chance.Draw;  hd : P d
  --> ⊢ (∑ l ∈ range (NY + 1), ∑ m_1 ∈ range NH, (2 * Chance.uniform d (l * NH + m_1) - 1) * if m_1 = 0 then G.resB T E m (psi NY T.y l) else 0) = G.fastB T E m (testY NY T.y fun x => coin NH d x 0)
  simp only [mul_ite, mul_zero, sum_ite_eq', mem_range, hH, if_true, fastB_eq, ← resB_sum, sum_psi]
  --> ⊢ (G.resB T E m fun y => y * ∑ l ∈ range NY, (2 * Chance.uniform d (l * NH + 0) - 1) / (y + (1 + T.y l)) + (2 * Chance.uniform d (NY * NH + 0) - 1)) = G.resB T E m …
  rfl

end Grid
end IPR

end
end

section -- IPR.Eigen



/-! Eigenvectors by shooting from the first site. -/

noncomputable section
namespace IPR
open Real Finset

/-- `ps v E (i + 1)` is the shooting solution at site `i`. -/
def ps (v : ℕ → ℝ) (E : ℝ) : ℕ → ℝ
  | 0 => 0
  | 1 => 1
  | i + 2 => (E - v i) * ps v E (i + 1) - ps v E i

def pw (p n : ℕ) (v : ℕ → ℝ) (E : ℝ) : ℝ := ∑ i ∈ range n, ps v E (i + 1) ^ p

def ipr (n : ℕ) (v : ℕ → ℝ) (E : ℝ) : ℝ := pw 4 (n + 1) v E / pw 2 (n + 1) v E ^ 2

variable {v w : ℕ → ℝ} {E E' : ℝ} {n p : ℕ}

lemma pw_succ : pw p (n + 1) v E = pw p n v E + ps v E (n + 1) ^ p := sum_range_succ _ _

lemma pw_pos (n : ℕ) (v : ℕ → ℝ) (E : ℝ) : 0 < pw 2 (n + 1) v E := by
  rw [pw, sum_range_succ', ps]
  --> ⊢ 0 < ∑ k ∈ range n, ps v E (k + 1 + 1) ^ 2 + 1 ^ 2
  positivity

lemma ipr_nonneg : 0 ≤ ipr n v E := by unfold ipr pw; /-> ⊢ 0 ≤ (∑ i ∈ range (n + 1), ps v E (i + 1) ^ 4) / (∑ i ∈ range (n + 1), ps v E (i + 1) ^ 2) ^ 2 -/ positivity

lemma ipr_le_one : ipr n v E ≤ 1 := by
  refine div_le_one_of_le₀ (le_trans ?_ (sum_sq_le_sq_sum_of_nonneg fun _ _ => sq_nonneg _)) (sq_nonneg _)
  --> ⊢ pw 4 (n + 1) v E ≤ ∑ i ∈ range (n + 1), (ps v E (i + 1) ^ 2) ^ 2
  simp [pw, ← pow_mul]

lemma ps_congr : ∀ n, (∀ i, i + 1 < n → v i = w i) → ps v E n = ps w E n
  | 0, _ => rfl
  | 1, _ => rfl
  | n + 2, h => by
    --> ⊢ ps v E (n + 2) = ps w E (n + 2)
    rw [ps, ps, h n (by omega), ps_congr n fun i _ => h i (by omega),
      ps_congr (n + 1) fun i _ => h i (by omega)]

lemma ipr_congr (h : ∀ i < n, v i = w i) : ipr n v E = ipr n w E := by
  have (p : ℕ) : pw p (n + 1) v E = pw p (n + 1) w E := sum_congr rfl fun j hj => by
    --> p j : ℕ;  hj : j ∈ range (n + 1)  ⊢ ps v E (j + 1) ^ p = ps w E (j + 1) ^ p
    rw [ps_congr _ fun i _ => h i (by grind)]
  simp only [ipr, this]

@[fun_prop] lemma continuous_ps (n : ℕ) : Continuous fun p : (ℕ → ℝ) × ℝ => ps p.1 p.2 n := by
  induction n using Nat.twoStepInduction <;> simp only [ps] <;> fun_prop

@[fun_prop] lemma continuous_ipr (n : ℕ) : Continuous fun p : (ℕ → ℝ) × ℝ => ipr n p.1 p.2 :=
  .div (by unfold pw; fun_prop) (by unfold pw; fun_prop) fun _ => (pow_pos (pw_pos _ _ _) 2).ne'

lemma christoffel (v : ℕ → ℝ) (E E' : ℝ) (n : ℕ) :
    (E - E') * ∑ i ∈ range n, ps v E (i + 1) * ps v E' (i + 1) =
      ps v E (n + 1) * ps v E' n - ps v E n * ps v E' (n + 1) := by
  induction n with
  --> ⊢ (E - E') * ∑ i ∈ range 0, ps v E (i + 1) * ps v E' (i + 1) = ps v E (0 + 1) * ps v E' 0 - ps v E 0 * ps v E' (0 + 1)
  | zero => simp [ps]
  --> ih : (E - E') * ∑ i ∈ range n, ps v E (i + 1) * ps v E' (i + 1) = ps v E (n + 1) * ps v E' n - ps v E n * ps v E' (n + 1)
  --> ⊢ (E - E') * ∑ i ∈ range (n + 1), ps v E (i + 1) * ps v E' (i + 1) = ps v E (n + 1 + 1) * ps v E' (n + 1) - ps v E (n + 1) * ps v E' (n + 1 + 1)
  | succ n ih => rw [sum_range_succ, mul_add, ih, ps, ps]; /-> ⊢ ps v E (n + 1) * ps v E' n - ps v E n * ps v E' (n + 1) + (E - E') * (ps v E (n + 1) * ps v E' (n + 1)) = ((E - v n) * ps v E (n + 1) - ps v E n) * ps v E' (n + 1) - ps v E (n + 1) * ((E' - v n) * ps v E' (n + 1) - ps v E' n) -/ ring

lemma wronskian (v : ℕ → ℝ) (E : ℝ) (n : ℕ) : ∃ a b, HasDerivAt (ps v · n) a E ∧
    HasDerivAt (ps v · (n + 1)) b E ∧ pw 2 n v E = b * ps v E n - ps v E (n + 1) * a := by
  induction n with
  --> ⊢ ∃ a b, HasDerivAt (fun x => ps v x 0) a E ∧ HasDerivAt (fun x => ps v x (0 + 1)) b E ∧ pw 2 0 v E = b * ps v E 0 - ps v E (0 + 1) * a
  | zero => exact ⟨0, 0, hasDerivAt_const _ _, hasDerivAt_const _ _, by simp [pw]⟩
  | succ n ih =>
    --> ih : ∃ a b, HasDerivAt (fun x => ps v x n) a E ∧ HasDerivAt (fun x => ps v x (n + 1)) b E ∧ pw 2 n v E = b * ps v E n - ps v E (n + 1) * a
    --> ⊢ ∃ a b, HasDerivAt (fun x => ps v x (n + 1)) a E ∧ HasDerivAt (fun x => ps v x (n + 1 + 1)) b E ∧ pw 2 (n + 1) v E = b * ps v E (n + 1) - ps v E (n + 1 + 1) * a
    obtain ⟨a, b, ha, hb, h⟩ := ih
    --> a b : ℝ;  ha : HasDerivAt (fun x => ps v x n) a E;  hb : HasDerivAt (fun x => ps v x (n + 1)) b E
    --> h : pw 2 n v E = b * ps v E n - ps v E (n + 1) * a
    refine ⟨b, _, hb, (((hasDerivAt_id' E).sub_const (v n)).mul hb).sub ha, ?_⟩
    --> ⊢ pw 2 (n + 1) v E = (1 * ps v E (n + 1) + (E - v n) * b - a) * ps v E (n + 1) - ps v E (n + 1 + 1) * b
    rw [pw_succ, h, ps]
    --> ⊢ b * ps v E n - ps v E (n + 1) * a + ps v E (n + 1) ^ 2 = … - ((E - v n) * ps v E (n + 1) - ps v E n) * b
    ring

lemma bessel {R : Finset ℝ} (hR : ∀ E ∈ R, ps v E (n + 2) = 0) {i : ℕ} (hi : i ∈ range (n + 1)) :
    ∑ E ∈ R, ps v E (i + 1) ^ 2 / pw 2 (n + 1) v E ≤ 1 := by
  set u := fun j => ∑ E ∈ R, ps v E (i + 1) / pw 2 (n + 1) v E * ps v E (j + 1)
  have h0 (f : ℕ → ℝ) : ∑ j ∈ range (n + 1), u j * f j =
      ∑ E ∈ R, ps v E (i + 1) / pw 2 (n + 1) v E * ∑ j ∈ range (n + 1), ps v E (j + 1) * f j := by
    simp only [u, sum_mul, mul_sum, mul_assoc]
    --> ⊢ ∑ x ∈ range (n + 1), ∑ x_1 ∈ R, ps v x_1 (i + 1) / pw 2 (n + 1) v x_1 * (ps v x_1 (x + 1) * f x) = ∑ x ∈ R, ∑ i_1 ∈ range (n + 1), ps v x (i + 1) / pw 2 (n + 1) v x * (ps v x (i_1 + 1) * f i_1)
    exact sum_comm
  have h1 (E) (hE : E ∈ R) : ∑ j ∈ range (n + 1), ps v E (j + 1) * u j = ps v E (i + 1) := by
    simp only [mul_comm _ (u _), h0]
    --> ⊢ ∑ E_1 ∈ R, ps v E_1 (i + 1) / pw 2 (n + 1) v E_1 * ∑ j ∈ range (n + 1), ps v E_1 (j + 1) * ps v E (j + 1) = ps v E (i + 1)
    rw [sum_eq_single_of_mem E hE]
    --> ⊢ ps v E (i + 1) / pw 2 (n + 1) v E * ∑ j ∈ range (n + 1), ps v E (j + 1) * ps v E (j + 1) = ps v E (i + 1)
    · simp only [← sq]
      --> ⊢ ps v E (i + 1) / pw 2 (n + 1) v E * ∑ x ∈ range (n + 1), ps v E (x + 1) ^ 2 = ps v E (i + 1)
      exact div_mul_cancel₀ _ (pw_pos _ _ _).ne'
    --> ⊢ ∀ b ∈ R, b ≠ E → ps v b (i + 1) / pw 2 (n + 1) v b * ∑ j ∈ range (n + 1), ps v b (j + 1) * ps v E (j + 1) = 0
    · intro E' hE' hne
      --> E' : ℝ;  hE' : E' ∈ R;  hne : E' ≠ E
      --> ⊢ ps v E' (i + 1) / pw 2 (n + 1) v E' * ∑ j ∈ range (n + 1), ps v E' (j + 1) * ps v E (j + 1) = 0
      refine mul_eq_zero_of_right _ ?_
      --> ⊢ ∑ j ∈ range (n + 1), ps v E' (j + 1) * ps v E (j + 1) = 0
      simpa [hR E hE, hR E' hE', sub_eq_zero, hne] using christoffel v E' E (n + 1)
  have h2 := single_le_sum (f := fun j => u j * u j) (fun _ _ => mul_self_nonneg _) hi
  --> h2 : u i * u i ≤ ∑ x ∈ range (n + 1), u x * u x
  rw [h0, sum_congr rfl fun E hE => congrArg _ (h1 E hE)] at h2
  --> h2 : u i * u i ≤ ∑ E ∈ R, ps v E (i + 1) / pw 2 (n + 1) v E * ps v E (i + 1)
  change u i * u i ≤ u i at h2
  simp only [sq, mul_div_right_comm]
  --> ⊢ ∑ x ∈ R, ps v x (i + 1) / pw 2 (n + 1) v x * ps v x (i + 1) ≤ 1
  change u i ≤ 1
  linarith [sq_nonneg (u i - 1)]

lemma sum_bessel {R : Finset ℝ} (hR : ∀ E ∈ R, ps v E (n + 2) = 0) {f : ℝ → ℝ} {g : ℕ → ℝ}
    (hg : ∀ i, 0 ≤ g i) (h : ∀ E ∈ R, f E * pw 2 (n + 1) v E ≤ ∑ i ∈ range (n + 1), g i * ps v E (i + 1) ^ 2) :
    ∑ E ∈ R, f E ≤ ∑ i ∈ range (n + 1), g i := by
  refine (sum_le_sum fun E hE => (le_div_iff₀ (pw_pos _ _ _)).2 (h E hE)).trans ?_
  --> ⊢ ∑ i ∈ R, (∑ i_1 ∈ range (n + 1), g i_1 * ps v i (i_1 + 1) ^ 2) / pw 2 (n + 1) v i ≤ ∑ i ∈ range (n + 1), g i
  simp only [sum_div, mul_div_assoc]
  --> ⊢ ∑ x ∈ R, ∑ x_1 ∈ range (n + 1), g x_1 * (ps v x (x_1 + 1) ^ 2 / pw 2 (n + 1) v x) ≤ ∑ i ∈ range (n + 1), g i
  rw [sum_comm]
  --> ⊢ ∑ y ∈ range (n + 1), ∑ x ∈ R, g y * (ps v x (y + 1) ^ 2 / pw 2 (n + 1) v x) ≤ ∑ i ∈ range (n + 1), g i
  simp only [← mul_sum]
  --> ⊢ ∑ x ∈ range (n + 1), g x * ∑ i ∈ R, ps v i (x + 1) ^ 2 / pw 2 (n + 1) v i ≤ ∑ i ∈ range (n + 1), g i
  exact sum_le_sum fun i hi => mul_le_of_le_one_right (hg i) (bessel hR hi)

lemma finite_roots (n : ℕ) (v : ℕ → ℝ) : {E | ps v E (n + 2) = 0}.Finite := by
  by_contra h
  --> h : ¬{E | ps v E (n + 2) = 0}.Finite  ⊢ False
  obtain ⟨R, hR, hc⟩ := Set.Infinite.exists_subset_card_eq h (n + 2)
  --> R : Finset ℝ;  hR : ↑R ⊆ {E | ps v E (n + 2) = 0};  hc : #R = n + 2
  have := sum_bessel (f := fun _ => 1) (g := fun _ => 1) (fun E hE => hR hE) (by simp) (by simp [pw])
  --> this : ∑ E ∈ R, 1 ≤ ∑ i ∈ range (n + 1), 1
  simp [hc] at this

/-- The eigenvalues of the chain of length `n + 1`. -/
def roots (n : ℕ) (v : ℕ → ℝ) : Finset ℝ := (finite_roots n v).toFinset

lemma mem_roots : E ∈ roots n v ↔ ps v E (n + 2) = 0 := Set.Finite.mem_toFinset _

lemma rayleigh (v : ℕ → ℝ) (E : ℝ) (n : ℕ) : |∑ i ∈ range n, (E - v i) * ps v E (i + 1) ^ 2| ≤
    2 * pw 2 n v E + (ps v E (n + 1) ^ 2 - ps v E n ^ 2) / 2 := by
  have h (a b : ℝ) : |a * b| ≤ (a ^ 2 + b ^ 2) / 2 :=
    abs_le.2 ⟨by linarith [sq_nonneg (a + b)], by linarith [sq_nonneg (a - b)]⟩
  induction n with
  --> ⊢ |∑ i ∈ range 0, (E - v i) * ps v E (i + 1) ^ 2| ≤ 2 * pw 2 0 v E + (ps v E (0 + 1) ^ 2 - ps v E 0 ^ 2) / 2
  | zero => simp [pw, ps]
  | succ n ih =>
    --> ih : |∑ i ∈ range n, (E - v i) * ps v E (i + 1) ^ 2| ≤ 2 * pw 2 n v E + (ps v E (n + 1) ^ 2 - ps v E n ^ 2) / 2
    --> ⊢ |∑ i ∈ range (n + 1), (E - v i) * ps v E (i + 1) ^ 2| ≤ 2 * pw 2 (n + 1) v E + (ps v E (n + 1 + 1) ^ 2 - ps v E (n + 1) ^ 2) / 2
    rw [sum_range_succ, pw_succ]
    --> ⊢ |∑ x ∈ range n, (E - v x) * ps v E (x + 1) ^ 2 + (E - v n) * ps v E (n + 1) ^ 2| ≤ 2 * (pw 2 n v E + ps v E (n + 1) ^ 2) + …
    exact abs_le_of_eq (abs_add_le_of ih (abs_add_le_of (h (ps v E (n + 2)) (ps v E (n + 1)))
      (h (ps v E n) (ps v E (n + 1))))) (by rw [ps]; ring) (by linarith)

lemma sum_exp_roots (n : ℕ) (v : ℕ → ℝ) (t : ℝ) :
    ∑ E ∈ roots n v, exp (t * E) ≤ ∑ i ∈ range (n + 1), exp (2 * |t|) * exp (t * v i) := by
  refine sum_bessel (fun _ => mem_roots.1) (fun _ => by positivity) fun E hE => ?_
  --> E : ℝ;  hE : E ∈ roots n v
  --> ⊢ rexp (t * E) * pw 2 (n + 1) v E ≤ ∑ i ∈ range (n + 1), rexp (2 * |t|) * rexp (t * v i) * ps v E (i + 1) ^ 2
  have h1 : |∑ i ∈ range (n + 1), (E - v i) * ps v E (i + 1) ^ 2| ≤ 2 * pw 2 (n + 1) v E :=
    (rayleigh v E _).trans (by rw [mem_roots.1 hE]; /-> ⊢ 2 * pw 2 (n + 1) v E + (0 ^ 2 - ps v E (n + 1) ^ 2) / 2 ≤ 2 * pw 2 (n + 1) v E -/ linarith [sq_nonneg (ps v E (n + 1))])
  have h2 := le_of_abs_le (abs_mul_le_of (le_refl |t|) h1)
  --> h2 : t * ∑ i ∈ range (n + 1), (E - v i) * ps v E (i + 1) ^ 2 ≤ |t| * (2 * pw 2 (n + 1) v E)
  calc _ ≤ exp (t * E) * ((2 * |t| + 1) * pw 2 (n + 1) v E -
        t * ∑ i ∈ range (n + 1), (E - v i) * ps v E (i + 1) ^ 2) := by gcongr; /-> ⊢ pw 2 (n + 1) v E ≤ (2 * |t| + 1) * pw 2 (n + 1) v E - t * ∑ i ∈ range (n + 1), (E - v i) * ps v E (i + 1) ^ 2 -/ linarith
    _ = ∑ i ∈ range (n + 1), exp (t * E) * (2 * |t| + t * v i - t * E + 1) * ps v E (i + 1) ^ 2 := by
      simp only [pw, mul_sum, ← sum_sub_distrib]
      --> ⊢ ∑ i ∈ range (n + 1), rexp (t * E) * ((2 * |t| + 1) * ps v E (i + 1) ^ 2 - t * ((E - v i) * ps v E (i + 1) ^ 2)) = …
      exact sum_congr rfl fun _ _ => by ring
    _ ≤ _ := sum_le_sum fun i _ => by grw [add_one_le_exp (_ - _), ← exp_add, add_sub_cancel, exp_add]

/-! ### The matrix -/

/-- A vector as a sequence. -/
def seq {n : ℕ} (ψ : Fin n → ℝ) (i : ℕ) : ℝ := if h : i < n then ψ ⟨i, h⟩ else 0

@[simp] lemma seq_val (ψ : Fin n → ℝ) (i : Fin n) : seq ψ i = ψ i := by simp [seq]

@[fun_prop] lemma continuous_seq : Continuous fun ψ : Fin n → ℝ => seq ψ :=
  continuous_pi fun i => by unfold seq; /-> ⊢ Continuous fun a => if h : i < n then a ⟨i, h⟩ else 0 -/ split_ifs <;> fun_prop

def pad (ψ : Fin n → ℝ) : ℕ → ℝ
  | 0 => 0
  | i + 1 => seq ψ i

lemma pad_eq (ψ : Fin n → ℝ) (i : ℕ) : pad ψ i = ∑ j : Fin n, if j.1 + 1 = i then ψ j else 0 := by
  rcases i with _ | i
  --> ⊢ pad ψ 0 = ∑ j, if ↑j + 1 = 0 then ψ j else 0
  · simp [pad]
  --> ⊢ pad ψ (i + 1) = ∑ j, if ↑j + 1 = i + 1 then ψ j else 0
  rw [pad, seq]
  --> ⊢ (if h : i < n then ψ ⟨i, h⟩ else 0) = ∑ j, if ↑j + 1 = i + 1 then ψ j else 0
  split_ifs with h
  --> h : i < n  ⊢ ψ ⟨i, h⟩ = ∑ j, if ↑j + 1 = i + 1 then ψ j else 0
  · rw [Fintype.sum_eq_single ⟨i, h⟩ fun j hj => if_neg (by grind), if_pos rfl]
  --> h : ¬i < n  ⊢ 0 = ∑ j, if ↑j + 1 = i + 1 then ψ j else 0
  · exact (sum_eq_zero fun j _ => if_neg (by omega)).symm

lemma hamiltonian_mulVec (v ψ : Fin n → ℝ) (i : Fin n) :
    (Problem.hamiltonian v).mulVec ψ i = pad ψ i + v i * pad ψ (i + 1) + pad ψ (i + 2) := by
  simp only [pad_eq, mul_sum, ← sum_add_distrib, Matrix.mulVec, dotProduct]
  --> ⊢ ∑ x, Problem.hamiltonian v i x * ψ x = ∑ x, (((if ↑x + 1 = ↑i then ψ x else 0) + v i * if ↑x + 1 = ↑i + 1 then ψ x else 0) + if ↑x + 1 = ↑i + 2 then ψ x else 0)
  refine sum_congr rfl fun j _ => ?_
  --> j : Fin n;  x✝ : j ∈ univ
  --> ⊢ Problem.hamiltonian v i j * ψ j = ((if ↑j + 1 = ↑i then ψ j else 0) + v i * if ↑j + 1 = ↑i + 1 then ψ j else 0) + if ↑j + 1 = ↑i + 2 then ψ j else 0
  have : Nat.dist i j = 1 ↔ j.1 + 1 = i ∨ j.1 = i + 1 := by unfold Nat.dist; /-> ⊢ ↑i - ↑j + (↑j - ↑i) = 1 ↔ ↑j + 1 = ↑i ∨ ↑j = ↑i + 1 -/ omega
  simp only [Problem.hamiltonian, Matrix.of_apply, this, Fin.ext_iff]
  --> ⊢ (if ↑i = ↑j then v i else if ↑j + 1 = ↑i ∨ ↑j = ↑i + 1 then 1 else 0) * ψ j = …
  clear this
  split_ifs <;> first | omega | simp

lemma eigen_iff (v ψ : Fin (n + 1) → ℝ) : (Problem.hamiltonian v).mulVec ψ = E • ψ ↔
    ∃ c, (ψ = fun i : Fin _ => c * ps (seq v) E (i + 1)) ∧ c * ps (seq v) E (n + 2) = 0 := by
  have e (i : Fin (n + 1)) : ψ i = pad ψ (i + 1) := (seq_val ψ i).symm
  rw [funext (hamiltonian_mulVec v ψ)]
  --> ⊢ (fun x => pad ψ ↑x + v x * pad ψ (↑x + 1) + pad ψ (↑x + 2)) = E • ψ ↔ …
  simp only [funext_iff, Pi.smul_apply, smul_eq_mul, e]
  --> ⊢ (∀ (x : Fin (n + 1)), … = E * pad ψ (↑x + 1)) ↔ ∃ c, (∀ (x : Fin (n + 1)), pad ψ (↑x + 1) = c * ps (seq v) E (↑x + 1)) ∧ c * ps (seq v) E (n + 2) = 0
  constructor
  --> ⊢ (∀ (x : Fin (n + 1)), pad ψ ↑x + v x * pad ψ (↑x + 1) + pad ψ (↑x + 2) = E * pad ψ (↑x + 1)) → ∃ c, (∀ (x : Fin (n + 1)), pad ψ (↑x + 1) = c * ps (seq v) E (↑x + 1)) ∧ c * ps (seq v) E (n + 2) = 0
  · intro h
    --> h : ∀ (x : Fin (n + 1)), pad ψ ↑x + v x * pad ψ (↑x + 1) + pad ψ (↑x + 2) = E * pad ψ (↑x + 1)
    have key (i : ℕ) (hi : i ≤ n + 2) : pad ψ i = pad ψ 1 * ps (seq v) E i := by
      induction i using Nat.twoStepInduction with
      --> hi : 0 ≤ n + 2  ⊢ pad ψ 0 = pad ψ 1 * ps (seq v) E 0
      | zero => simp [pad, ps]
      --> hi : 1 ≤ n + 2  ⊢ pad ψ 1 = pad ψ 1 * ps (seq v) E 1
      | one => simp [ps]
      | more i a b =>
        --> a : i ≤ n + 2 → pad ψ i = pad ψ 1 * ps (seq v) E i
        --> b : i + 1 ≤ n + 2 → pad ψ (i + 1) = pad ψ 1 * ps (seq v) E (i + 1);  hi : i + 2 ≤ n + 2
        --> ⊢ pad ψ (i + 2) = pad ψ 1 * ps (seq v) E (i + 2)
        have := h ⟨i, by omega⟩
        --> this : pad ψ ↑⟨i, ⋯⟩ + v ⟨i, ⋯⟩ * pad ψ (↑⟨i, ⋯⟩ + 1) + pad ψ (↑⟨i, ⋯⟩ + 2) = E * pad ψ (↑⟨i, ⋯⟩ + 1)
        rw [← seq_val v, a (by omega), b (by omega)] at this
        --> this : pad ψ 1 * ps (seq v) E i + seq v ↑⟨i, ⋯⟩ * (pad ψ 1 * ps (seq v) E (i + 1)) + pad ψ (↑⟨i, ⋯⟩ + 2) = E * (pad ψ 1 * ps (seq v) E (i + 1))
        rw [ps]
        --> ⊢ pad ψ (i + 2) = pad ψ 1 * ((E - seq v i) * ps (seq v) E (i + 1) - ps (seq v) E i)
        linear_combination this
    exact ⟨pad ψ 1, fun i => key _ (by omega), by rw [← key _ le_rfl]; /-> ⊢ pad ψ (n + 2) = 0 -/ simp [pad, seq]⟩
  --> ⊢ (∃ c, …) → ∀ (x : Fin (n + 1)), pad ψ ↑x + v x * pad ψ (↑x + 1) + pad ψ (↑x + 2) = E * pad ψ (↑x + 1)
  · rintro ⟨c, h1, h2⟩ i
    --> c : ℝ;  h1 : ∀ (x : Fin (n + 1)), pad ψ (↑x + 1) = c * ps (seq v) E (↑x + 1)
    --> h2 : c * ps (seq v) E (n + 2) = 0;  i : Fin (n + 1)
    --> ⊢ pad ψ ↑i + v i * pad ψ (↑i + 1) + pad ψ (↑i + 2) = E * pad ψ (↑i + 1)
    have key (i : ℕ) (hi : i ≤ n + 2) : pad ψ i = c * ps (seq v) E i := by
      rcases hi.eq_or_lt with rfl | hi
      --> i : Fin (n + 1);  hi : n + 2 ≤ n + 2  ⊢ pad ψ (n + 2) = c * ps (seq v) E (n + 2)
      · simp only [h2, pad, seq, lt_irrefl, dite_false]
      --> hi : i < n + 2
      rcases i with _ | i
      --> i : Fin (n + 1);  hi✝ : 0 ≤ n + 2;  hi : 0 < n + 2  ⊢ pad ψ 0 = c * ps (seq v) E 0
      · simp [pad, ps]
      --> hi✝ : i + 1 ≤ n + 2;  hi : i + 1 < n + 2  ⊢ pad ψ (i + 1) = c * ps (seq v) E (i + 1)
      · exact h1 ⟨i, by omega⟩
    rw [key i (by omega), key (i + 1) (by omega), key (i + 2) (by omega), ps, seq_val]
    --> ⊢ c * ps (seq v) E ↑i + v i * (c * ps (seq v) E (↑i + 1)) + c * ((E - v i) * ps (seq v) E (↑i + 1) - ps (seq v) E ↑i) = E * (c * ps (seq v) E (↑i + 1))
    ring

theorem averageRatio_eq (v : Fin (n + 1) → ℝ) :
    Problem.averageRatio v = (∑ E ∈ roots n (seq v), ipr n (seq v) E) / (n + 1) := by
  let f (p : ℝ × ℝ) (i : Fin (n + 1)) := p.2 / √(pw 2 (n + 1) (seq v) p.1) * ps (seq v) p.1 (i + 1)
  have s (c E : ℝ) (p : ℕ) : ∑ i : Fin (n + 1), (c * ps (seq v) E (i + 1)) ^ p =
      c ^ p * pw p (n + 1) (seq v) E := by simp only [pw, sum_range, mul_pow, mul_sum]
  have pos := pw_pos n (seq v)
  --> pos : ∀ (E : ℝ), 0 < pw 2 (n + 1) (seq v) E
  have ne (E : ℝ) := (sqrt_pos.2 (pos E)).ne'
  --> ne : ∀ (E : ℝ), √(pw 2 (n + 1) (seq v) E) ≠ 0
  have mem (E c : ℝ) : (E, c) ∈ roots n (seq v) ×ˢ {1, -1} ↔ ps (seq v) E (n + 2) = 0 ∧ c ^ 2 = 1 := by
    simp [mem_roots]
  have eig {E : ℝ} (c : ℝ) (h : ps (seq v) E (n + 2) = 0) :=
    (eigen_iff (E := E) v (f (E, c))).2 ⟨_, rfl, by rw [h, mul_zero]⟩
  --> eig : ∀ {E : ℝ} (c : ℝ), ps (seq v) E (n + 2) = 0 → (Problem.hamiltonian v).mulVec (f (E, c)) = E • f (E, c)
  have im : Problem.unitEigenvectors v = f '' ↑(roots n (seq v) ×ˢ ({1, -1} : Finset ℝ)) := by
    ext ψ
    --> ψ : Fin (n + 1) → ℝ  ⊢ ψ ∈ Problem.unitEigenvectors v ↔ ψ ∈ f '' ↑(roots n (seq v) ×ˢ {1, -1})
    simp only [Set.mem_image, Prod.exists, mem_coe, mem]
    --> ⊢ ψ ∈ Problem.unitEigenvectors v ↔ ∃ a b, (ps (seq v) a (n + 2) = 0 ∧ b ^ 2 = 1) ∧ f (a, b) = ψ
    constructor
    --> ⊢ ψ ∈ Problem.unitEigenvectors v → ∃ a b, (ps (seq v) a (n + 2) = 0 ∧ b ^ 2 = 1) ∧ f (a, b) = ψ
    · rintro ⟨h, E, hE⟩
      --> h : ∑ i, ψ i ^ 2 = 1;  E : ℝ;  hE : (Problem.hamiltonian v).mulVec ψ = E • ψ
      obtain ⟨c, rfl, hc⟩ := (eigen_iff v ψ).1 hE
      --> c : ℝ;  hc : c * ps (seq v) E (n + 2) = 0;  h : ∑ i, (fun i => c * ps (seq v) E (↑i + 1)) i ^ 2 = 1
      --> hE : ((Problem.hamiltonian v).mulVec fun i => c * ps (seq v) E (↑i + 1)) = E • fun i => c * ps (seq v) E (↑i + 1)
      --> ⊢ ∃ a b, (ps (seq v) a (n + 2) = 0 ∧ b ^ 2 = 1) ∧ f (a, b) = fun i => c * ps (seq v) E (↑i + 1)
      rw [s] at h
      --> h : c ^ 2 * pw 2 (n + 1) (seq v) E = 1
      refine ⟨E, c * √(pw 2 (n + 1) (seq v) E), ⟨?_, by rwa [mul_pow, sq_sqrt (pos E).le]⟩, by simp [f, ne]⟩
      --> ⊢ ps (seq v) E (n + 2) = 0
      exact (mul_eq_zero.1 hc).resolve_left fun h0 => by simp [h0] at h
    --> ⊢ (∃ a b, (ps (seq v) a (n + 2) = 0 ∧ b ^ 2 = 1) ∧ f (a, b) = ψ) → ψ ∈ Problem.unitEigenvectors v
    · rintro ⟨E, c, ⟨h1, h2⟩, rfl⟩
      --> E c : ℝ;  h1 : ps (seq v) E (n + 2) = 0;  h2 : c ^ 2 = 1  ⊢ f (E, c) ∈ Problem.unitEigenvectors v
      exact ⟨by rw [s, div_pow, sq_sqrt (pos E).le, div_mul_cancel₀ _ (pos E).ne', h2], E, eig c h1⟩
  have inj : Set.InjOn f ↑(roots n (seq v) ×ˢ ({1, -1} : Finset ℝ)) := by
    rintro ⟨E, c⟩ h ⟨E', c'⟩ h' e
    --> E c : ℝ;  h : (E, c) ∈ ↑(roots n (seq v) ×ˢ {1, -1});  E' c' : ℝ
    --> h' : (E', c') ∈ ↑(roots n (seq v) ×ˢ {1, -1});  e : f (E, c) = f (E', c')  ⊢ (E, c) = (E', c')
    rw [mem_coe, mem] at h h'
    --> h : ps (seq v) E (n + 2) = 0 ∧ c ^ 2 = 1;  h' : ps (seq v) E' (n + 2) = 0 ∧ c' ^ 2 = 1
    have h0 : c' ≠ 0 := fun h0 => by simp [h0] at h'
    have := eig c h.1
    --> this : (Problem.hamiltonian v).mulVec (f (E, c)) = E • f (E, c)
    rw [e, eig c' h'.1] at this
    --> this : E' • f (E', c') = E • f (E', c')
    obtain rfl : E' = E := by simpa [f, ps, ne, h0] using congrFun this 0
    --> ⊢ (E', c) = (E', c')
    simpa [f, ps, ne] using congrFun e 0
  rw [Problem.averageRatio, im, finsum_mem_image inj, finsum_mem_coe_finset, sum_product, ← div_div,
    sum_div, Nat.cast_succ]
  --> ⊢ (∑ i ∈ roots n (seq v), (∑ y ∈ {1, -1}, ∑ i_1, f (i, y) i_1 ^ 4) / 2) / (↑n + 1) = …
  congr! 2 with E
  --> E : ℝ;  a✝ : E ∈ roots n (seq v)  ⊢ (∑ y ∈ {1, -1}, ∑ i, f (E, y) i ^ 4) / 2 = ipr n (seq v) E
  rw [sum_pair (by norm_num), s, s, ipr]
  --> ⊢ (((E, 1).2 / √(pw 2 (n + 1) (seq v) (E, 1).1)) ^ 4 * pw 4 (n + 1) (seq v) (E, 1).1 + ((E, -1).2 / √(pw 2 (n + 1) (seq v) (E, -1).1)) ^ 4 * pw 4 (n + 1) (seq v) (E, -1).1) / 2 = pw 4 (n + 1) (seq v) E / pw 2 (n + 1) (seq v) E ^ 2
  simp only [div_pow, pow_mul √_ 2 2, sq_sqrt (pos E).le]
  --> ⊢ (1 ^ 4 / pw 2 (n + 1) (seq v) E ^ 2 * pw 4 (n + 1) (seq v) E + (-1) ^ 4 / pw 2 (n + 1) (seq v) E ^ 2 * pw 4 (n + 1) (seq v) E) / 2 = …
  ring

end IPR

end
end

section -- IPR.Area


/-! Sums over the solutions of an equation: the area formula, and measurability. -/

noncomputable section
namespace IPR
open MeasureTheory Set
open scoped ENNReal

def fibre (V : ℝ → ℝ) (h : ℝ → ℝ≥0∞) (s : Set ℝ) (t : ℝ) : ℝ≥0∞ :=
  ∑' E, s.indicator (fun E => if V E = t then h E else 0) E

variable {V V' : ℝ → ℝ} {h : ℝ → ℝ≥0∞} {s : Set ℝ}

lemma area_inj (hs : MeasurableSet s) (hV : ∀ E ∈ s, HasDerivAt V (V' E) E) (hi : InjOn V s)
    (hh : Measurable h) :
    Measurable (fibre V h s) ∧ ∫⁻ t, fibre V h s t = ∫⁻ E in s, .ofReal |V' E| * h E := by
  have h1 (E) (hE : E ∈ s) : fibre V h s (V E) = h E := by
    rw [fibre, tsum_eq_single E fun x hx => indicator_apply_eq_zero.2 fun m => if_neg (hi.ne m hE hx)]
    --> ⊢ s.indicator (fun E_1 => if V E_1 = V E then h E_1 else 0) E = h E
    simp [hE]
  have h2 (t) (ht : t ∉ V '' s) : fibre V h s t = 0 :=
    ENNReal.tsum_eq_zero.2 fun x => indicator_apply_eq_zero.2 fun m => if_neg fun e => ht ⟨x, m, e⟩
  have emb := (HasDerivAt.continuousOn hV).measurableEmbedding hs hi
  --> emb : MeasurableEmbedding (s.domRestrict V)
  constructor
  --> ⊢ Measurable (fibre V h s)
  · convert emb.measurable_extend (hh.comp measurable_subtype_coe) measurable_zero
    --> ⊢ fibre V h s = Function.extend (s.domRestrict V) (h ∘ Subtype.val) 0
    ext t
    --> t : ℝ  ⊢ fibre V h s t = Function.extend (s.domRestrict V) (h ∘ Subtype.val) 0 t
    by_cases ht : t ∈ V '' s
    --> ht : t ∈ V '' s
    · obtain ⟨E, hE, rfl⟩ := ht
      --> E : ℝ;  hE : E ∈ s  ⊢ fibre V h s (V E) = Function.extend (s.domRestrict V) (h ∘ Subtype.val) 0 (V E)
      exact (h1 E hE).trans (emb.injective.extend_apply (h ∘ Subtype.val) 0 ⟨E, hE⟩).symm
    --> ht : t ∉ V '' s
    · rw [h2 t ht, Function.extend_apply' _ _ _ fun ⟨x, hx⟩ => ht ⟨x.1, x.2, hx⟩]
      --> ⊢ 0 = 0 t
      rfl
  --> ⊢ ∫⁻ (t : ℝ), fibre V h s t = ∫⁻ (E : ℝ) in s, ENNReal.ofReal |V' E| * h E
  · rw [← setLIntegral_eq_of_support_subset (Function.support_subset_iff'.2 h2),
      lintegral_image_eq_lintegral_abs_deriv_mul hs (fun E hE => (hV E hE).hasDerivWithinAt) hi]
    --> ⊢ ∫⁻ (x : ℝ) in s, ENNReal.ofReal |V' x| * fibre V h s (V x) = ∫⁻ (E : ℝ) in s, ENNReal.ofReal |V' E| * h E
    exact setLIntegral_congr_fun hs fun E hE => by rw [h1 E hE]

theorem area (hs : IsOpen s) (hV : ∀ E ∈ s, HasDerivAt V (V' E) E) (hp : ∀ E ∈ s, 0 < V' E)
    (hh : Measurable h) : ∫⁻ t, fibre V h s t = ∫⁻ E in s, .ofReal |V' E| * h E := by
  obtain ⟨q, hq⟩ := exists_surjective_nat (ℚ × ℚ)
  --> q : ℕ → ℚ × ℚ;  hq : Function.Surjective q
  let u (k : ℕ) : Set ℝ := Ioo ((q k).1 : ℝ) (q k).2 ∩ {_x | Ioo ((q k).1 : ℝ) (q k).2 ⊆ s}
  have sub (k : ℕ) : u k ⊆ s := fun x hx => hx.2 hx.1
  have inj (k : ℕ) : InjOn V (u k) := fun x hx y hy =>
    (strictMonoOn_of_hasDerivWithinAt_pos (convex_Ioo _ _) ((HasDerivAt.continuousOn hV).mono hx.2)
      (fun E hE => (hV E (hx.2 (interior_subset hE))).hasDerivWithinAt)
      fun E hE => hp E (hx.2 (interior_subset hE))).injOn hx.1 hy.1
  have un : s = ⋃ k, disjointed u k := by
    rw [iUnion_disjointed]
    --> ⊢ s = ⋃ i, u i
    refine subset_antisymm (fun x hx => ?_) (iUnion_subset sub)
    --> x : ℝ;  hx : x ∈ s  ⊢ x ∈ ⋃ i, u i
    obtain ⟨t, ht, h1, h2⟩ := Real.isTopologicalBasis_Ioo_rat.exists_subset_of_mem_open hx hs
    --> t : Set ℝ;  ht : t ∈ ⋃ a, ⋃ b, ⋃ (_ : a < b), {Ioo ↑a ↑b};  h1 : x ∈ t;  h2 : t ⊆ s
    simp only [mem_iUnion] at ht ⊢
    --> ht : ∃ i i_1, ∃ (_ : i < i_1), t ∈ {Ioo ↑i ↑i_1}  ⊢ ∃ i, x ∈ u i
    obtain ⟨a, b, -, rfl⟩ := ht
    --> a b : ℚ;  h1 : x ∈ Ioo ↑a ↑b;  h2 : Ioo ↑a ↑b ⊆ s
    obtain ⟨k, hk⟩ := hq (a, b)
    --> k : ℕ;  hk : q k = (a, b)
    exact ⟨k, by simp only [u, hk]; /-> ⊢ x ∈ Ioo ↑a ↑b ∩ {_x | Ioo ↑a ↑b ⊆ s} -/ exact ⟨h1, h2⟩⟩
  have ms : ∀ k, MeasurableSet (disjointed u k) := .disjointed fun _ => measurableSet_Ioo.inter (.const _)
  have key (k : ℕ) := area_inj (ms k) (fun E hE => hV E (sub k (disjointed_subset u k hE)))
    ((inj k).mono (disjointed_subset u k)) hh
  --> key : ∀ (k : ℕ), Measurable (fibre V h (disjointed u k)) ∧ ∫⁻ (t : ℝ), fibre V h (disjointed u k) t = ∫⁻ (E : ℝ) in disjointed u k, ENNReal.ofReal |V' E| * h E
  rw [un, lintegral_iUnion ms (disjoint_disjointed u), ← tsum_congr fun k => (key k).2,
    ← lintegral_tsum fun k => (key k).1.aemeasurable]
  --> ⊢ ∫⁻ (t : ℝ), fibre V h (⋃ k, disjointed u k) t = ∫⁻ (a : ℝ), ∑' (i : ℕ), fibre V h (disjointed u i) a ∂volume
  simp only [fibre, indicator_iUnion_of_pairwise_disjoint _ (disjoint_disjointed u)]
  --> ⊢ ∫⁻ (t : ℝ), ∑' (E : ℝ) (d : ℕ), (disjointed u d).indicator (fun E => if V E = t then h E else 0) E = ∫⁻ (a : ℝ), ∑' (i : ℕ) (E : ℝ), (disjointed u i).indicator (fun E => if V E = a then h E else 0) E ∂volume
  exact lintegral_congr fun t => ENNReal.tsum_comm

lemma measurable_sum_roots {n : ℕ} {R : (Fin n → ℝ) → Finset ℝ} {p f : (Fin n → ℝ) → ℝ → ℝ}
    (hR : ∀ v E, E ∈ R v ↔ p v E = 0) (hp : Continuous fun x : _ × _ => p x.1 x.2)
    (hf : Continuous fun x : _ × _ => f x.1 x.2) (h0 : ∀ v E, 0 ≤ f v E) :
    Measurable fun v => ∑ E ∈ R v, f v E := by
  refine measurable_of_Ioi fun c => ?_
  --> c : ℝ  ⊢ MeasurableSet ((fun v => ∑ E ∈ R v, f v E) ⁻¹' Ioi c)
  let S (k : ℕ) : Set ((Fin n → ℝ) × (Fin k → ℝ)) :=
    {x | ∀ i j, i ≠ j → x.2 i ≠ x.2 j} ∩ {x | c < ∑ i, f x.1 (x.2 i)} ∩ {x | ∀ i, p x.1 (x.2 i) = 0}
  have ms (k : ℕ) : MeasurableSet (Prod.fst '' S k) := by
    have : IsLocallyClosed (S k) := by
      refine ⟨_, _, .inter ?_ (isOpen_lt continuous_const (by fun_prop)), ?_, rfl⟩ <;>
        simp only [ofPred_forall]
      --> ⊢ IsOpen (⋂ i, ⋂ i_1, ⋂ (_ : i ≠ i_1), {x | x.2 i ≠ x.2 i_1})
      · iterate 3 refine isOpen_iInter_of_finite fun _ => ?_
        --> x✝² x✝¹ : Fin k;  x✝ : x✝² ≠ x✝¹  ⊢ IsOpen {x | x.2 x✝² ≠ x.2 x✝¹}
        exact isOpen_ne_fun (by fun_prop) (by fun_prop)
      --> ⊢ IsClosed (⋂ i, {x | p x.1 (x.2 i) = 0})
      · exact isClosed_iInter fun i => isClosed_eq (by fun_prop) continuous_const
    have := this.locallyCompactSpace
    --> this : LocallyCompactSpace ↑(S k)
    obtain ⟨K, hK, e⟩ := (isSigmaCompact_iff_sigmaCompactSpace (s := S k)).2 inferInstance |>.image continuous_fst
    --> K : ℕ → Set (Fin n → ℝ);  hK : ∀ (n_1 : ℕ), IsCompact (K n_1);  e : ⋃ n, K n = Prod.fst '' S k
    exact e ▸ .iUnion fun i => (hK i).measurableSet
  convert MeasurableSet.iUnion ms
  --> ⊢ (fun v => ∑ E ∈ R v, f v E) ⁻¹' Ioi c = ⋃ b, Prod.fst '' S b
  ext v
  --> v : Fin n → ℝ  ⊢ v ∈ (fun v => ∑ E ∈ R v, f v E) ⁻¹' Ioi c ↔ v ∈ ⋃ b, Prod.fst '' S b
  rw [mem_iUnion]
  --> ⊢ v ∈ (fun v => ∑ E ∈ R v, f v E) ⁻¹' Ioi c ↔ ∃ i, v ∈ Prod.fst '' S i
  constructor
  --> ⊢ v ∈ (fun v => ∑ E ∈ R v, f v E) ⁻¹' Ioi c → ∃ i, v ∈ Prod.fst '' S i
  · intro hv
    --> hv : v ∈ (fun v => ∑ E ∈ R v, f v E) ⁻¹' Ioi c
    have e := (R v).equivFin.symm
    --> e : Fin (R v).card ≃ ↥(R v)
    refine ⟨_, (v, fun i => e i), ⟨⟨by simp, ?_⟩, fun i => (hR _ _).1 (e i).2⟩, rfl⟩
    --> ⊢ (v, fun i => ↑(e i)) ∈ {x | c < ∑ i, f x.1 (x.2 i)}
    exact hv.trans_eq ((e.sum_comp fun E => f v E).trans (Finset.sum_coe_sort _ _)).symm
  --> ⊢ (∃ i, v ∈ Prod.fst '' S i) → v ∈ (fun v => ∑ E ∈ R v, f v E) ⁻¹' Ioi c
  · rintro ⟨k, ⟨v, e⟩, ⟨⟨h1, h2⟩, h3⟩, rfl⟩
    --> k : ℕ;  e : Fin k → ℝ;  h3 : (v, e) ∈ {x | ∀ (i : Fin k), p x.1 (x.2 i) = 0}
    --> h1 : (v, e) ∈ {x | ∀ (i j : Fin k), i ≠ j → x.2 i ≠ x.2 j}
    --> h2 : (v, e) ∈ {x | c < ∑ i, f x.1 (x.2 i)}  ⊢ (v, e).1 ∈ (fun v => ∑ E ∈ R v, f v E) ⁻¹' Ioi c
    change c < ∑ i, f v (e i) at h2
    refine h2.trans_le (c := ∑ E ∈ R v, f v E) ?_
    --> ⊢ ∑ i, f v (e i) ≤ ∑ E ∈ R v, f v E
    rw [← Finset.sum_image fun i _ j _ => not_imp_not.1 (h1 i j)]
    --> ⊢ ∑ x ∈ Finset.image (v, e).2 Finset.univ, f v x ≤ ∑ E ∈ R v, f v E
    exact Finset.sum_le_sum_of_subset_of_nonneg (Finset.image_subset_iff.2 fun i _ => (hR _ _).2 (h3 i))
      fun _ _ _ => h0 _ _

end IPR

end
end

section -- IPR.Finite




/-! The mean ratio of a finite chain, as an integral over the energy. -/

noncomputable section
namespace IPR
open MeasureTheory Real ProbabilityTheory
open scoped ENNReal

lemma state_eq {v : ℕ → ℝ} {E : ℝ} (h : ∀ i, ps v E (i + 1) ≠ 0) (n : ℕ) :
    sx n E (fun i => v i) = ps v E n / ps v E (n + 1) ∧
      1 + sy n E (fun i => v i) = pw 2 (n + 1) v E / ps v E (n + 1) ^ 2 ∧
      sq4 n E (fun i => v i) = pw 4 (n + 1) v E / ps v E (n + 1) ^ 4 := by
  induction n with
  --> ⊢ (sx 0 E fun i => v ↑i) = ps v E 0 / ps v E (0 + 1) ∧ (1 + sy 0 E fun i => v ↑i) = pw 2 (0 + 1) v E / ps v E (0 + 1) ^ 2 ∧ (sq4 0 E fun i => v ↑i) = pw 4 (0 + 1) v E / ps v E (0 + 1) ^ 4
  | zero => simp [sx, sy, sq4, pw, ps]
  | succ n ih =>
    --> ih : (sx n E fun i => v ↑i) = ps v E n / ps v E (n + 1) ∧ (1 + sy n E fun i => v ↑i) = pw 2 (n + 1) v E / ps v E (n + 1) ^ 2 ∧ (sq4 n E fun i => v ↑i) = pw 4 (n + 1) v E / ps v E (n + 1) ^ 4
    --> ⊢ (sx (n + 1) E fun i => v ↑i) = ps v E (n + 1) / ps v E (n + 1 + 1) ∧ (1 + sy (n + 1) E fun i => v ↑i) = pw 2 (n + 1 + 1) v E / ps v E (n + 1 + 1) ^ 2 ∧ (sq4 (n + 1) E fun i => v ↑i) = pw 4 (n + 1 + 1) v E / ps v E (n + 1 + 1) ^ 4
    have := h n
    --> this : ps v E (n + 1) ≠ 0
    have := h (n + 1)
    --> this : ps v E (n + 1 + 1) ≠ 0
    have e : sx (n + 1) E (fun i => v i) = ps v E (n + 1) / ps v E (n + 1 + 1) := by
      rw [← inv_div, ps]
      --> ⊢ (sx (n + 1) E fun i => v ↑i) = (((E - v n) * ps v E (n + 1) - ps v E n) / ps v E (n + 1))⁻¹
      simp only [sx, Fin.init_def, Fin.val_castSucc, Fin.val_last, ih.1, inv_inj]
      --> ⊢ E - ps v E n / ps v E (n + 1) - v n = ((E - v n) * ps v E (n + 1) - ps v E n) / ps v E (n + 1)
      field_simp
      --> ⊢ E * ps v E (n + 1) - ps v E n - ps v E (n + 1) * v n = ps v E (n + 1) * (E - v n) - ps v E n
      ring
    simp only [sy, sq4, Fin.init_def, Fin.val_castSucc, ih, e, pw_succ (n := n + 1), true_and]
    --> ⊢ 1 + pw 2 (n + 1) v E / ps v E (n + 1) ^ 2 * (ps v E (n + 1) / ps v E (n + 1 + 1)) ^ 2 = (pw 2 (n + 1) v E + ps v E (n + 1 + 1) ^ 2) / ps v E (n + 1 + 1) ^ 2 ∧ 1 + pw 4 (n + 1) v E / ps v E (n + 1) ^ 4 * (ps v E (n + 1) / ps v E (n + 1 + 1)) ^ 4 = (pw 4 (n + 1) v E + ps v E (n + 1 + 1) ^ 4) / ps v E (n + 1 + 1) ^ 4
    constructor <;> field_simp <;> ring

variable {n : ℕ} {φ : ℝ → ℝ≥0∞}

def rootSum (φ : ℝ → ℝ≥0∞) (v : Fin (n + 1) → ℝ) : ℝ≥0∞ :=
  ∑ E ∈ roots n (seq v), φ E * .ofReal (ipr n (seq v) E)

/-- The energy replaces the last potential as a variable of integration. -/
lemma spectral_average (v : Fin n → ℝ) (hφ : Measurable φ) :
    ∫⁻ t, .ofReal (gs t) * rootSum φ (Fin.snoc v t) =
      ∫⁻ E, φ E * .ofReal (sq4 n E v * (gs (sx n E v - E) / (1 + sy n E v))) := by
  let V (E : ℝ) := E - ps (seq v) E n / ps (seq v) E (n + 1)
  let U := {E | ps (seq v) E (n + 1) ≠ 0}
  have hU : IsOpen U := isOpen_ne_fun (by fun_prop) continuous_const
  have hV (E) (hE : ps (seq v) E (n + 1) ≠ 0) :
      HasDerivAt V (pw 2 (n + 1) (seq v) E / ps (seq v) E (n + 1) ^ 2) E := by
    obtain ⟨a, b, ha, hb, h⟩ := wronskian (seq v) E n
    --> a b : ℝ;  ha : HasDerivAt (fun x => ps (seq v) x n) a E
    --> hb : HasDerivAt (fun x => ps (seq v) x (n + 1)) b E
    --> h : pw 2 n (seq v) E = b * ps (seq v) E n - ps (seq v) E (n + 1) * a
    refine ((hasDerivAt_id' E).sub (ha.div hb hE)).congr_deriv ?_
    --> ⊢ 1 - (a * ps (seq v) E (n + 1) - ps (seq v) E n * b) / ps (seq v) E (n + 1) ^ 2 = pw 2 (n + 1) (seq v) E / ps (seq v) E (n + 1) ^ 2
    rw [pw_succ, h]
    --> ⊢ … = (b * ps (seq v) E n - ps (seq v) E (n + 1) * a + ps (seq v) E (n + 1) ^ 2) / ps (seq v) E (n + 1) ^ 2
    field_simp
    --> ⊢ ps (seq v) E (n + 1) ^ 2 - … = ps (seq v) E n * b - a * ps (seq v) E (n + 1) + ps (seq v) E (n + 1) ^ 2
    ring
  have m1 (n : ℕ) : Measurable (ps (seq v) · n) := Continuous.measurable (by fun_prop)
  have m2 : Measurable (ipr n (seq v)) := Continuous.measurable (by fun_prop)
  have key := area (h := fun E => .ofReal (gs (V E)) * (φ E * .ofReal (ipr n (seq v) E))) hU hV
    (fun E hE => div_pos (pw_pos _ _ _) (sq_pos_iff.2 hE)) (by fun_prop)
  --> key : ∫⁻ (t : ℝ), fibre V (fun E => ENNReal.ofReal (gs (V E)) * (φ E * ENNReal.ofReal (ipr n (seq v) E))) U t = ∫⁻ (E : ℝ) in U, ENNReal.ofReal |pw 2 (n + 1) (seq v) E / ps (seq v) E (n + 1) ^ 2| * (ENNReal.ofReal (gs (V E)) * (φ E * ENNReal.ofReal (ipr n (seq v) E)))
  refine (lintegral_congr fun t => ?_).trans (key.trans ?_)
  --> t : ℝ
  --> ⊢ … = fibre V (fun E => ENNReal.ofReal (gs (V E)) * (φ E * ENNReal.ofReal (ipr n (seq v) E))) U t
  · have e (i) (hi : i < n) : seq (Fin.snoc v t) i = seq v i := by simp [seq, hi, hi.le, Fin.snoc]
    have mem (E : ℝ) : E ∈ roots n (seq (Fin.snoc v t)) ↔ E ∈ U ∧ V E = t := by
      rw [mem_roots, ps, ps_congr n fun i _ => e i (by omega), ps_congr (n + 1) fun i _ => e i (by omega),
        show seq (Fin.snoc v t) n = t by simp [seq, Fin.snoc]]
      --> ⊢ (E - t) * ps (seq v) E (n + 1) - ps (seq v) E n = 0 ↔ E ∈ U ∧ V E = t
      obtain ⟨a, b, -, -, h⟩ := wronskian (seq v) E n
      --> a b : ℝ;  h : pw 2 n (seq v) E = b * ps (seq v) E n - ps (seq v) E (n + 1) * a
      have := (pw_pos n (seq v) E).ne'
      --> this : pw 2 (n + 1) (seq v) E ≠ 0
      rw [pw_succ, h] at this
      --> this : b * ps (seq v) E n - ps (seq v) E (n + 1) * a + ps (seq v) E (n + 1) ^ 2 ≠ 0
      change _ ↔ ps (seq v) E (n + 1) ≠ 0 ∧ E - ps (seq v) E n / ps (seq v) E (n + 1) = t
      --> ⊢ … ↔ ps (seq v) E (n + 1) ≠ 0 ∧ E - ps (seq v) E n / ps (seq v) E (n + 1) = t
      clear * - this
      grind
    rw [rootSum, Finset.mul_sum, sum_eq_tsum_indicator]
    --> ⊢ ∑' (x : ℝ), (↑(roots n (seq (Fin.snoc v t)))).indicator (fun i => ENNReal.ofReal (gs t) * (φ i * ENNReal.ofReal (ipr n (seq (Fin.snoc v t)) i))) x = …
    refine tsum_congr fun E => ?_
    --> E : ℝ  ⊢ … … E = U.indicator (fun E => if V E = t then … E else 0) E
    simp +contextual only [Set.indicator_apply, Finset.mem_coe, mem, ite_and, ipr_congr e]
  --> ⊢ ∫⁻ (E : ℝ) in U, ENNReal.ofReal |pw 2 (n + 1) (seq v) E / ps (seq v) E (n + 1) ^ 2| * (ENNReal.ofReal (gs (V E)) * (φ E * ENNReal.ofReal (ipr n (seq v) E))) = …
  · rw [← lintegral_indicator hU.measurableSet]
    --> ⊢ ∫⁻ (a : ℝ), U.indicator (fun E => …) a ∂ℙ = …
    refine lintegral_congr_ae ?_
    --> ⊢ (U.indicator fun E => …) =ᵐ[ℙ] fun E => …
    filter_upwards [ae_all_iff.2 fun i => (finite_roots i (seq v)).countable.ae_notMem volume] with E hE
    --> E : ℝ;  hE : ∀ (i : ℕ), ¬ps (seq v) E (i + 2) = 0  ⊢ U.indicator (fun E => …) E = …
    have h : ∀ i, ps (seq v) E (i + 1) ≠ 0 := fun i => Nat.casesOn i one_ne_zero hE
    obtain ⟨h1, h2, h3⟩ := state_eq h n
    --> h1 : (sx n E fun i => seq v ↑i) = ps (seq v) E n / ps (seq v) E (n + 1)
    --> h2 : (1 + sy n E fun i => seq v ↑i) = pw 2 (n + 1) (seq v) E / ps (seq v) E (n + 1) ^ 2
    --> h3 : (sq4 n E fun i => seq v ↑i) = pw 4 (n + 1) (seq v) E / ps (seq v) E (n + 1) ^ 4
    simp only [seq_val] at h1 h2 h3
    --> h1 : (sx n E fun i => v i) = ps (seq v) E n / ps (seq v) E (n + 1)
    --> h2 : (1 + sy n E fun i => v i) = pw 2 (n + 1) (seq v) E / ps (seq v) E (n + 1) ^ 2
    --> h3 : (sq4 n E fun i => v i) = pw 4 (n + 1) (seq v) E / ps (seq v) E (n + 1) ^ 4
    have := h n
    --> this : ps (seq v) E (n + 1) ≠ 0
    have := pw_pos n (seq v) E
    --> this : 0 < pw 2 (n + 1) (seq v) E
    rw [Set.indicator_of_mem (s := U) (h n), h1, h2, h3, ← mul_assoc, mul_left_comm, mul_assoc,
      ← ENNReal.ofReal_mul (gs_nonneg _), ← ENNReal.ofReal_mul (abs_nonneg _), abs_of_pos (by positivity),
      gs_congr (sub_sq_comm _ _), ipr]
    --> ⊢ φ E * ENNReal.ofReal (… * (gs (ps (seq v) E n / ps (seq v) E (n + 1) - E) * (pw 4 (n + 1) (seq v) E / pw 2 (n + 1) (seq v) E ^ 2))) = φ E * ENNReal.ofReal (pw 4 (n + 1) (seq v) E / ps (seq v) E (n + 1) ^ 4 * (gs (ps (seq v) E n / ps (seq v) E (n + 1) - E) / (pw 2 (n + 1) (seq v) E / ps (seq v) E (n + 1) ^ 2)))
    congr 2
    --> ⊢ pw 2 (n + 1) (seq v) E / ps (seq v) E (n + 1) ^ 2 * (gs (ps (seq v) E n / ps (seq v) E (n + 1) - E) * (pw 4 (n + 1) (seq v) E / pw 2 (n + 1) (seq v) E ^ 2)) = pw 4 (n + 1) (seq v) E / ps (seq v) E (n + 1) ^ 4 * (gs (ps (seq v) E n / ps (seq v) E (n + 1) - E) / (pw 2 (n + 1) (seq v) E / ps (seq v) E (n + 1) ^ 2))
    generalize gs _ = g
    --> g : ℝ  ⊢ … * (g * …) = … * (g / …)
    field_simp

lemma lintegral_SS (n : ℕ) (hφ : Measurable φ) :
    ∫⁻ E, φ E * .ofReal (SS n E) = ∫⁻ v, (∫⁻ t, .ofReal (gs t) * rootSum φ (Fin.snoc v t)) ∂Pr n := by
  simp only [spectral_average _ hφ, ofReal_SS]
  --> ⊢ ∫⁻ (E : ℝ), φ E * ∫⁻ (v : Fin n → ℝ), ENNReal.ofReal (sq4 n E v * (gs (sx n E v - E) / (1 + sy n E v))) ∂Pr n = ∫⁻ (v : Fin n → ℝ), ∫⁻ (E : ℝ), φ E * ENNReal.ofReal (sq4 n E v * (gs (sx n E v - E) / (1 + sy n E v))) ∂Pr n
  rw [lintegral_lintegral_swap (by fun_prop)]
  --> ⊢ … = ∫⁻ (y : ℝ), ∫⁻ (x : Fin n → ℝ), φ y * ENNReal.ofReal (sq4 n y x * (gs (sx n y x - y) / (1 + sy n y x))) ∂Pr n
  exact lintegral_congr fun E => (lintegral_const_mul _ (by fun_prop)).symm

lemma SS_nonneg (n : ℕ) (E : ℝ) : 0 ≤ SS n E := Finset.sum_nonneg fun _ _ => II_nonneg _ _ _

@[fun_prop] lemma measurable_SS (n : ℕ) : Measurable (SS n) := by unfold SS; /-> ⊢ Measurable fun E => ∑ k ∈ Finset.range (n + 1), II E k (n - k) -/ fun_prop

theorem meanRatio_eq (n : ℕ) : Problem.meanRatio (n + 1) = (∫ E, SS n E) / (n + 1) := by
  have hm : Measurable fun v : Fin (n + 1) → ℝ => ∑ E ∈ roots n (seq v), ipr n (seq v) E :=
    measurable_sum_roots (fun _ _ => mem_roots) (by fun_prop) (by fun_prop) fun _ _ => ipr_nonneg
  have h := lintegral_SS (φ := fun _ => 1) n measurable_const
  --> h : ∫⁻ (E : ℝ), 1 * ENNReal.ofReal (SS n E) = ∫⁻ (v : Fin n → ℝ), ∫⁻ (t : ℝ), ENNReal.ofReal (gs t) * rootSum (fun x => 1) (Fin.snoc v t) ∂Pr n
  simp only [rootSum, one_mul, ← ENNReal.ofReal_sum_of_nonneg fun _ _ => ipr_nonneg] at h
  --> h : ∫⁻ (E : ℝ), ENNReal.ofReal (SS n E) = ∫⁻ (v : Fin n → ℝ), ∫⁻ (t : ℝ), ENNReal.ofReal (gs t) * ENNReal.ofReal (∑ i ∈ roots n (seq (Fin.snoc v t)), ipr n (seq (Fin.snoc v t)) i) ∂Pr n
  simp only [Problem.meanRatio, averageRatio_eq, integral_div]
  --> ⊢ (∫ (a : Fin (n + 1) → ℝ), ∑ E ∈ roots n (seq a), ipr n (seq a) E ∂Measure.pi fun x => gaussianReal 0 2) / (↑n + 1) = (∫ (E : ℝ), SS n E) / (↑n + 1)
  rw [integral_eq_lintegral_of_nonneg_ae (.of_forall (SS_nonneg n)) (by fun_prop), h,
    integral_eq_lintegral_of_nonneg_ae (.of_forall fun _ => Finset.sum_nonneg fun _ _ => ipr_nonneg)
      hm.aestronglyMeasurable, ← Pr, lintegral_snoc hm.ennreal_ofReal]

/-- `F` has Gaussian tails beyond `[-2, 2]`. -/
structure Tails (F : ℝ → ℝ) (c : ℝ) : Prop where
  nonneg : ∀ E, 0 ≤ F E
  int : ∀ t, Integrable fun E => exp (t * E) * F E
  le : ∀ t, ∫ E, exp (t * E) * F E ≤ c * (exp (2 * |t|) * exp (t ^ 2))

lemma lintegral_exp_SS (n : ℕ) (t : ℝ) :
    ∫⁻ E, .ofReal (exp (t * E) * SS n E) ≤ .ofReal ((n + 1) * (exp (2 * |t|) * exp (t ^ 2))) := by
  have i1 := (integrable_exp_mul_gaussianReal (μ := 0) (v := 2) t).const_mul (exp (2 * |t|))
  --> i1 : Integrable (fun x => rexp (2 * |t|) * rexp (t * x)) (gaussianReal 0 2)
  have i2 (i : Fin (n + 1)) (_ : i ∈ Finset.univ) :=
    integrable_comp_eval (i := i) (μ := fun _ => gaussianReal 0 2) i1
  --> i2 : ∀ i ∈ Finset.univ, Integrable (fun x => rexp (2 * |t|) * rexp (t * x i)) (Measure.pi fun x => gaussianReal 0 2)
  have e : (n + 1) * (exp (2 * |t|) * exp (t ^ 2)) = ∫ v, ∑ i, exp (2 * |t|) * exp (t * v i) ∂Pr (n + 1) := by
    rw [Pr, integral_finsetSum _ i2]
    --> ⊢ … = ∑ i, ∫ (a : Fin (n + 1) → ℝ), rexp (2 * |t|) * rexp (t * a i) ∂Measure.pi fun x => gaussianReal 0 2
    simp only [integral_comp_eval (μ := fun _ : Fin (n + 1) => gaussianReal 0 2) i1.1]
    --> ⊢ (↑n + 1) * (rexp (2 * |t|) * rexp (t ^ 2)) = ∑ x, ∫ (x : ℝ), rexp (2 * |t|) * rexp (t * x) ∂gaussianReal 0 2
    rw [integral_const_mul, show ∫ x, exp (t * x) ∂gaussianReal 0 2 = _ from congrFun mgf_id_gaussianReal t]
    --> ⊢ (↑n + 1) * (rexp (2 * |t|) * rexp (t ^ 2)) = ∑ x, rexp (2 * |t|) * rexp (0 * t + ↑2 * t ^ 2 / 2)
    simp
  rw [e, ofReal_integral_eq_lintegral_ofReal (μ := Pr _) (integrable_finsetSum _ i2)
    (.of_forall fun _ => by positivity), lintegral_snoc (by fun_prop)]
  --> ⊢ … ≤ ∫⁻ (v : Fin n → ℝ), ∫⁻ (t_1 : ℝ), ENNReal.ofReal (gs t_1) * ENNReal.ofReal (∑ i, rexp (2 * |t|) * rexp (t * Fin.snoc v t_1 i)) ∂Pr n
  simp only [ENNReal.ofReal_mul' (SS_nonneg _ _)]
  --> ⊢ ∫⁻ (E : ℝ), ENNReal.ofReal (rexp (t * E)) * ENNReal.ofReal (SS n E) ≤ …
  rw [lintegral_SS n (by fun_prop)]
  --> ⊢ ∫⁻ (v : Fin n → ℝ), ∫⁻ (t_1 : ℝ), ENNReal.ofReal (gs t_1) * rootSum (fun E => ENNReal.ofReal (rexp (t * E))) (Fin.snoc v t_1) ∂Pr n ≤ …
  gcongr with v s
  --> v : Fin n → ℝ;  s : ℝ
  --> ⊢ rootSum … (Fin.snoc v s) ≤ ENNReal.ofReal (∑ i, rexp (2 * |t|) * rexp (t * Fin.snoc v s i))
  have := sum_exp_roots n (seq (Fin.snoc v s)) t
  --> this : ∑ E ∈ roots n (seq (Fin.snoc v s)), rexp (t * E) ≤ ∑ i ∈ Finset.range (n + 1), rexp (2 * |t|) * rexp (t * seq (Fin.snoc v s) i)
  simp only [Finset.sum_range, seq_val] at this
  --> this : ∑ E ∈ roots n (seq (Fin.snoc v s)), rexp (t * E) ≤ ∑ x, rexp (2 * |t|) * rexp (t * Fin.snoc v s x)
  grw [← this, ENNReal.ofReal_sum_of_nonneg fun _ _ => exp_nonneg _]
  --> ⊢ … ≤ ∑ i ∈ roots n (seq (Fin.snoc v s)), ENNReal.ofReal (rexp (t * i))
  exact Finset.sum_le_sum fun E _ => mul_le_of_le_one_right' (ENNReal.ofReal_le_one.2 ipr_le_one)

lemma tails_of_le {F : ℝ → ℝ} (hF : Measurable F) (h0 : ∀ E, 0 ≤ F E) (h : ∀ E, F E ≤ SS n E) :
    Tails F (n + 1) := by
  have key (t : ℝ) := le_trans (a := ∫⁻ E, .ofReal (exp (t * E) * F E)) (by gcongr; /-> t E : ℝ  ⊢ F E ≤ SS n E -/ apply h)
    (lintegral_exp_SS n t)
  --> key : ∀ (t : ℝ), ∫⁻ (E : ℝ), ENNReal.ofReal (rexp (t * E) * F E) ≤ ENNReal.ofReal ((↑n + 1) * (rexp (2 * |t|) * rexp (t ^ 2)))
  have nn (t : ℝ) : 0 ≤ᵐ[volume] fun E => exp (t * E) * F E :=
    .of_forall fun E => mul_nonneg (exp_nonneg _) (h0 E)
  refine ⟨h0, fun t => ⟨by fun_prop, (hasFiniteIntegral_iff_ofReal (nn t)).2
    ((key t).trans_lt ENNReal.ofReal_lt_top)⟩, fun t => ?_⟩
  --> t : ℝ  ⊢ ∫ (E : ℝ), rexp (t * E) * F E ≤ (↑n + 1) * (rexp (2 * |t|) * rexp (t ^ 2))
  rw [integral_eq_lintegral_of_nonneg_ae (nn t) (by fun_prop)]
  --> ⊢ (∫⁻ (a : ℝ), ENNReal.ofReal (rexp (t * a) * F a)).toReal ≤ (↑n + 1) * (rexp (2 * |t|) * rexp (t ^ 2))
  exact ENNReal.toReal_le_of_le_ofReal (by positivity) (key t)

lemma tails_SS (n : ℕ) : Tails (SS n) (n + 1) := tails_of_le (by fun_prop) (SS_nonneg n) fun _ => le_rfl

lemma tails_II (n : ℕ) : Tails (II · n n) (2 * n + 1) := by
  have := tails_of_le (n := n + n) (measurable_II n n) (II_nonneg · n n) fun E =>
    le_trans (by simp) (Finset.single_le_sum (a := n) (fun k _ => II_nonneg E k (n + n - k)) (by simp))
  --> this : Tails (fun E => II E n n) (↑(n + n) + 1)
  simpa [two_mul] using this

end IPR

end
end

section -- IPR.Trap


/-! `II · n n` is a mixture of Gaussians of variance `2 / (2 n + 1)`, so the trapezoid rule is very accurate. -/

noncomputable section
namespace IPR
open MeasureTheory Real
open scoped ENNReal

def Trap (h ε : ℝ) (F : ℝ → ℝ) : Prop :=
  ∃ S, HasSum (fun j : ℤ => h * F (j * h)) S ∧ |S - ∫ E, F E| ≤ ε * ∫ E, F E

lemma theta_close {f : ℤ → ℂ} {q : ℝ} (h0 : 0 ≤ q) (h1 : q ≤ 0.1) (f0 : f 0 = 1)
    (h : ∀ k, ‖f k‖ ≤ q ^ k.natAbs) : ‖∑' k, f k - 1‖ ≤ 3 * q := by
  have g := (hasSum_geometric_of_lt_one h0 (by linarith)).mul_right q
  --> g : HasSum (fun i => q ^ i * q) ((1 - q)⁻¹ * q)
  have p (k : ℕ) : ‖f (k + 1)‖ ≤ q ^ k * q := h _
  have m (k : ℕ) : ‖f (-(k + 1))‖ ≤ q ^ k * q := h _
  rw [tsum_of_add_one_of_neg_add_one (g.summable.of_norm_bounded p) (g.summable.of_norm_bounded m), f0,
    add_right_comm, add_sub_cancel_right]
  --> ⊢ ‖∑' (n : ℕ), f (↑n + 1) + ∑' (n : ℕ), f (-(↑n + 1))‖ ≤ 3 * q
  grw [norm_add_le, tsum_of_norm_bounded g p, tsum_of_norm_bounded g m,
    show (1 - q)⁻¹ ≤ 0.9⁻¹ by gcongr; /-> ⊢ 0.9 ≤ 1 - q -/ linarith]
  --> ⊢ 0.9⁻¹ * q + 0.9⁻¹ * q ≤ 3 * q
  norm_num
  --> ⊢ 10 / 9 * q + 10 / 9 * q ≤ 3 * q
  linarith

lemma trap_gauss {a h : ℝ} (ha : 0 < a) (hh : 0 < h) (hq : exp (-(π ^ 2 * a / h ^ 2)) ≤ 0.1) (m : ℝ) :
    Trap h (3 * exp (-(π ^ 2 * a / h ^ 2))) fun E => exp (-((E - m) ^ 2) / a) := by
  set S := ∑' j : ℤ, exp (-((j * h - m) ^ 2) / a)
  have pos : 0 < π * a / h ^ 2 := by positivity
  have P := Complex.tsum_exp_neg_quadratic (a := (π * a / h ^ 2 : ℝ)) pos (Complex.I * (m / h : ℝ))
  --> P : ∑' (n : ℤ), Complex.exp (-↑π * ↑(π * a / h ^ 2) * ↑n ^ 2 + 2 * ↑π * (Complex.I * ↑(m / h)) * ↑n) = 1 / ↑(π * a / h ^ 2) ^ (1 / 2) * ∑' (n : ℤ), Complex.exp (-↑π / ↑(π * a / h ^ 2) * (↑n + Complex.I * (Complex.I * ↑(m / h))) ^ 2)
  have key : |h / √(π * a) * S - 1| ≤ 3 * exp (-(π ^ 2 * a / h ^ 2)) := by
    have : _ = ((h / √(π * a) * S : ℝ) : ℂ) := P.trans <| by
      --> ⊢ 1 / ↑(π * a / h ^ 2) ^ (1 / 2) * ∑' (n : ℤ), Complex.exp (-↑π / ↑(π * a / h ^ 2) * (↑n + Complex.I * (Complex.I * ↑(m / h))) ^ 2) = ↑(h / √(π * a) * S)
      rw [Complex.ofReal_mul _ S, Complex.ofReal_tsum]
      --> ⊢ … = ↑(h / √(π * a)) * ∑' (a_1 : ℤ), ↑(rexp (-(↑a_1 * h - m) ^ 2 / a))
      congr 1
      --> ⊢ 1 / ↑(π * a / h ^ 2) ^ (1 / 2) = ↑(h / √(π * a))
      · rw [show (1 / 2 : ℂ) = (1 / 2 : ℝ) by simp, ← Complex.ofReal_cpow pos.le, ← sqrt_eq_rpow,
          sqrt_div' _ (sq_nonneg _), sqrt_sq hh.le]
        --> ⊢ 1 / ↑(√(π * a) / h) = ↑(h / √(π * a))
        simp
      --> ⊢ ∑' (n : ℤ), Complex.exp (-↑π / ↑(π * a / h ^ 2) * (↑n + Complex.I * (Complex.I * ↑(m / h))) ^ 2) = ∑' (a_1 : ℤ), ↑(rexp (-(↑a_1 * h - m) ^ 2 / a))
      · congr 1 with j
        --> j : ℤ
        --> ⊢ Complex.exp (-↑π / ↑(π * a / h ^ 2) * (↑j + Complex.I * (Complex.I * ↑(m / h))) ^ 2) = ↑(rexp (-(↑j * h - m) ^ 2 / a))
        have := Complex.ofReal_ne_zero.2 hh.ne'
        --> this : ↑h ≠ 0
        have := Complex.ofReal_ne_zero.2 pi_ne_zero
        --> this : ↑π ≠ 0
        rw [← mul_assoc, Complex.I_mul_I]
        --> ⊢ Complex.exp (-↑π / ↑(π * a / h ^ 2) * (↑j + -1 * ↑(m / h)) ^ 2) = ↑(rexp (-(↑j * h - m) ^ 2 / a))
        push_cast
        --> ⊢ Complex.exp (-↑π / (↑π * ↑a / ↑h ^ 2) * (↑j + -1 * (↑m / ↑h)) ^ 2) = Complex.exp (-(↑j * ↑h - ↑m) ^ 2 / ↑a)
        congr 1
        --> ⊢ -↑π / (↑π * ↑a / ↑h ^ 2) * (↑j + -1 * (↑m / ↑h)) ^ 2 = -(↑j * ↑h - ↑m) ^ 2 / ↑a
        field_simp
        --> ⊢ -((↑h * ↑j + -↑m) ^ 2 / ↑a) = -((↑h * ↑j - ↑m) ^ 2 / ↑a)
        ring
    --> this : ∑' (n : ℤ), Complex.exp (-↑π * ↑(π * a / h ^ 2) * ↑n ^ 2 + 2 * ↑π * (Complex.I * ↑(m / h)) * ↑n) = ↑(h / √(π * a) * S)
    rw [← norm_eq_abs, ← Complex.norm_real, Complex.ofReal_sub, ← this]
    --> ⊢ ‖∑' (n : ℤ), Complex.exp (-↑π * ↑(π * a / h ^ 2) * ↑n ^ 2 + 2 * ↑π * (Complex.I * ↑(m / h)) * ↑n) - ↑1‖ ≤ 3 * rexp (-(π ^ 2 * a / h ^ 2))
    refine theta_close (exp_nonneg _) hq (by simp) fun k => ?_
    --> k : ℤ
    --> ⊢ ‖Complex.exp (-↑π * ↑(π * a / h ^ 2) * ↑k ^ 2 + 2 * ↑π * (Complex.I * ↑(m / h)) * ↑k)‖ ≤ rexp (-(π ^ 2 * a / h ^ 2)) ^ k.natAbs
    have : (k.natAbs : ℝ) ≤ k ^ 2 := by simpa using Int.cast_mono (R := ℝ) (Int.natAbs_le_self_sq k)
    rw [Complex.norm_exp, ← exp_nat_mul, exp_le_exp, show π ^ 2 * a / h ^ 2 = π * (π * a / h ^ 2) by ring]
    --> ⊢ ….re ≤ ↑k.natAbs * -(π * (π * a / h ^ 2))
    generalize π * a / h ^ 2 = b at pos
    --> b : ℝ;  pos : 0 < b
    --> ⊢ (-↑π * ↑b * ↑k ^ 2 + 2 * ↑π * (Complex.I * ↑(m / h)) * ↑k).re ≤ ↑k.natAbs * -(π * b)
    simpa [sq, mul_comm] using mul_le_mul_of_nonneg_right this (mul_pos pi_pos pos).le
  refine ⟨h * S, .mul_left _ (Summable.hasSum (by_contra fun hs => ?_)), ?_⟩
  --> hs : ¬Summable fun j => (fun E => rexp (-(E - m) ^ 2 / a)) (↑j * h)  ⊢ False
  · simp only [S, tsum_eq_zero_of_not_summable hs, abs_le] at key
    --> key : -(3 * rexp (-(π ^ 2 * a / h ^ 2))) ≤ h / √(π * a) * 0 - 1 ∧ h / √(π * a) * 0 - 1 ≤ 3 * rexp (-(π ^ 2 * a / h ^ 2))
    linarith [key.1]
  --> ⊢ |h * S - ∫ (E : ℝ), (fun E => rexp (-(E - m) ^ 2 / a)) E| ≤ 3 * rexp (-(π ^ 2 * a / h ^ 2)) * ∫ (E : ℝ), (fun E => rexp (-(E - m) ^ 2 / a)) E
  rw [integral_sub_right_eq_self fun E => exp (-(E ^ 2) / a), integral_exp_sq]
  --> ⊢ |h * S - √(π * a)| ≤ 3 * rexp (-(π ^ 2 * a / h ^ 2)) * √(π * a)
  exact abs_le_of_eq (abs_mul_le_of key (abs_of_nonneg (sqrt_nonneg (π * a))).le) (by field_simp) le_rfl

variable {h ε c R : ℝ} {F : ℝ → ℝ}

lemma Trap.const_mul (H : Trap h ε F) (hc : 0 ≤ c) : Trap h ε fun E => c * F E := by
  obtain ⟨S, h1, h2⟩ := H
  --> S : ℝ;  h1 : HasSum (fun j => h * F (↑j * h)) S;  h2 : |S - ∫ (E : ℝ), F E| ≤ ε * ∫ (E : ℝ), F E
  refine ⟨c * S, by simpa only [mul_left_comm h] using h1.mul_left c, ?_⟩
  --> ⊢ |c * S - ∫ (E : ℝ), (fun E => c * F E) E| ≤ ε * ∫ (E : ℝ), (fun E => c * F E) E
  grw [integral_const_mul, abs_mul_sub_le c h2, abs_of_nonneg hc, mul_left_comm]

lemma Trap.mixture {Ω : Type*} [MeasurableSpace Ω] {μ : Measure Ω} [SFinite μ] {G : ℝ → Ω → ℝ}
    (hh : 0 < h) (hm : Measurable (Function.uncurry G)) (h0 : ∀ E w, 0 ≤ G E w) (hF : Integrable F)
    (F0 : ∀ E, 0 ≤ F E) (he : ∀ E, .ofReal (F E) = ∫⁻ w, .ofReal (G E w) ∂μ)
    (H : ∀ w, Trap h ε (G · w)) : Trap h ε F := by
  have i1 (E : ℝ) : Integrable (G E) μ :=
    ⟨by fun_prop, (hasFiniteIntegral_iff_ofReal (.of_forall (h0 E))).2 (he E ▸ ENNReal.ofReal_lt_top)⟩
  obtain rfl : F = fun E => ∫ w, G E w ∂μ := funext fun E => by
    --> E : ℝ  ⊢ F E = ∫ (w : Ω), G E w ∂μ
    rw [integral_eq_lintegral_of_nonneg_ae (.of_forall (h0 E)) (i1 E).1, ← he, ENNReal.toReal_ofReal (F0 E)]
  --> ⊢ Trap h ε fun E => ∫ (w : Ω), G E w ∂μ
  have i2 : Integrable (Function.uncurry G) (volume.prod μ) :=
    (integrable_prod_iff hm.aestronglyMeasurable).2 ⟨.of_forall i1, by simpa [abs_of_nonneg (h0 _ _)]⟩
  have i3 : Integrable (fun w => ∫ E, G E w) μ := i2.integral_prod_right
  choose S h1 h2 using H
  --> S : Ω → ℝ;  h1 : ∀ (w : Ω), HasSum (fun j => h * (fun x => G x w) (↑j * h)) (S w)
  --> h2 : ∀ (w : Ω), |S w - ∫ (E : ℝ), (fun x => G x w) E| ≤ ε * ∫ (E : ℝ), (fun x => G x w) E
  have m : Measurable S :=
    measurable_of_tendsto_metrizable' .atTop (fun s : Finset ℤ => by fun_prop) (tendsto_pi_nhds.2 h1)
  have i4 : Integrable S μ :=
    ((integrable_of_abs_le (i3.const_mul ε) (by fun_prop) h2).add i3).congr (.of_forall (by simp))
  refine ⟨∫ w, S w ∂μ, ?_, ?_⟩
  --> ⊢ HasSum (fun j => h * (fun E => ∫ (w : Ω), G E w ∂μ) (↑j * h)) (∫ (w : Ω), S w ∂μ)
  · simp only [← integral_const_mul]
    --> ⊢ HasSum (fun j => ∫ (a : Ω), h * G (↑j * h) a ∂μ) (∫ (w : Ω), S w ∂μ)
    refine hasSum_integral_of_dominated_convergence _ (by fun_prop) (fun j => .of_forall fun w =>
      (norm_of_nonneg (mul_nonneg hh.le (h0 _ _))).le) (.of_forall fun w => (h1 w).summable) ?_ (.of_forall h1)
    --> ⊢ Integrable (fun a => ∑' (n : ℤ), h * G (↑n * h) a) μ
    simpa only [(h1 _).tsum_eq]
  --> ⊢ |∫ (w : Ω), S w ∂μ - ∫ (E : ℝ), (fun E => ∫ (w : Ω), G E w ∂μ) E| ≤ ε * ∫ (E : ℝ), (fun E => ∫ (w : Ω), G E w ∂μ) E
  · rw [integral_integral_swap i2, ← integral_sub i4 i3, ← integral_const_mul]
    --> ⊢ |∫ (a : Ω), S a - ∫ (E : ℝ), G E a ∂μ| ≤ ∫ (a : Ω), ε * ∫ (x : ℝ), G x a ∂μ
    exact abs_integral_le_of (i3.const_mul ε) h2

def aliasing (n : ℕ) (h : ℝ) : ℝ := exp (-(4 * π ^ 2 / ((2 * n + 1) * h ^ 2)))

lemma trap_II {n : ℕ} (hh : 0 < h) (hq : aliasing n h ≤ 0.1) (t : ℝ) :
    Trap h (3 * aliasing n h) fun E => exp (t * E) * II E n n := by
  let W (E : ℝ) (v : Fin n → ℝ) := exp (-(∑ i, v i) * E / 2 - n * E ^ 2 / 4)
  have sy0 := sy_nonneg n
  --> sy0 : ∀ (E : ℝ) (v : Fin n → ℝ), 0 ≤ sy n E v
  refine Trap.mixture (μ := (Pr n).prod (Pr n)) (G := fun E w => exp (t * E) * (W E w.1 * (W E w.2 *
    KK E (sx n 0 w.2) (sy n 0 w.2) (sx n 0 w.1) (sy n 0 w.1)))) hh (by fun_prop) (fun E w => ?_)
    ((tails_II n).int t) (fun E => mul_nonneg (exp_nonneg _) (II_nonneg _ _ _)) (fun E => ?_) ?_
  --> E : ℝ;  w : (Fin n → ℝ) × (Fin n → ℝ)
  --> ⊢ 0 ≤ rexp (t * E) * (W E w.1 * (W E w.2 * KK E (sx n 0 w.2) (sy n 0 w.2) (sx n 0 w.1) (sy n 0 w.1)))
  · iterate 3 refine mul_nonneg (exp_nonneg _) ?_
    --> ⊢ 0 ≤ KK E (sx n 0 w.2) (sy n 0 w.2) (sx n 0 w.1) (sy n 0 w.1)
    exact KK_nonneg (sy0 _ _) (sy0 _ _)
  --> E : ℝ
  --> ⊢ ENNReal.ofReal (rexp (t * E) * II E n n) = ∫⁻ (w : (Fin n → ℝ) × (Fin n → ℝ)), ENNReal.ofReal (rexp (t * E) * (W E w.1 * (W E w.2 * KK E (sx n 0 w.2) (sy n 0 w.2) (sx n 0 w.1) (sy n 0 w.1)))) ∂(Pr n).prod (Pr n)
  · rw [lintegral_prod _ (by fun_prop)]
    --> ⊢ … = ∫⁻ (x : Fin n → ℝ), ∫⁻ (y : Fin n → ℝ), ENNReal.ofReal (rexp (t * E) * (W E (x, y).1 * (W E (x, y).2 * KK E (sx n 0 (x, y).2) (sy n 0 (x, y).2) (sx n 0 (x, y).1) (sy n 0 (x, y).1)))) ∂Pr n ∂Pr n
    simp only [W, ENNReal.ofReal_mul (exp_nonneg _), lintegral_const_mul' _ _ ENNReal.ofReal_ne_top]
    --> ⊢ ENNReal.ofReal (rexp (t * E)) * ENNReal.ofReal (II E n n) = ENNReal.ofReal (rexp (t * E)) * ∫⁻ (a : Fin n → ℝ), ENNReal.ofReal (rexp ((-∑ i, a i) * E / 2 - ↑n * E ^ 2 / 4)) * ∫⁻ (a_1 : Fin n → ℝ), ENNReal.ofReal (rexp ((-∑ i, a_1 i) * E / 2 - ↑n * E ^ 2 / 4)) * ENNReal.ofReal (KK E (sx n 0 a_1) (sy n 0 a_1) (sx n 0 a) (sy n 0 a)) ∂Pr n ∂Pr n
    rw [II, ofReal_integral_eq_lintegral_ofReal (integrable_of_bdd (by fun_prop) fun _ => abs_Hn_le (sy0 _ _))
      (.of_forall fun _ => Hn_nonneg (sy0 _ _)), lintegral_shift E (by fun_prop)]
    --> ⊢ ENNReal.ofReal (rexp (t * E)) * ∫⁻ (v : Fin n → ℝ), ENNReal.ofReal (rexp ((-∑ i, v i) * E / 2 - ↑n * E ^ 2 / 4)) * ENNReal.ofReal (Hn E n (sx n E fun i => v i + E) (sy n E fun i => v i + E)) ∂Pr n = …
    congr 2 with v
    --> v : Fin n → ℝ
    --> ⊢ … = ENNReal.ofReal (rexp ((-∑ i, v i) * E / 2 - ↑n * E ^ 2 / 4)) * ∫⁻ (a : Fin n → ℝ), … * ENNReal.ofReal (KK E (sx n 0 a) (sy n 0 a) (sx n 0 v) (sy n 0 v)) ∂Pr n
    rw [Hn_eq (sy0 _ _), ofReal_integral_eq_lintegral_ofReal
      (integrable_of_bdd (by fun_prop) fun _ => abs_KK_le (sy0 _ _) (sy0 _ _))
      (.of_forall fun _ => KK_nonneg (sy0 _ _) (sy0 _ _)), lintegral_shift E (by fun_prop)]
    --> ⊢ … * ∫⁻ (v_1 : Fin n → ℝ), ENNReal.ofReal (rexp ((-∑ i, v_1 i) * E / 2 - ↑n * E ^ 2 / 4)) * ENNReal.ofReal (KK E (sx n E fun i => v_1 i + E) (sy n E fun i => v_1 i + E) (sx n E fun i => v i + E) (sy n E fun i => v i + E)) ∂Pr n = …
    simp only [sx_shift, sy_shift]
  --> ⊢ ∀ (w : (Fin n → ℝ) × (Fin n → ℝ)), Trap h (3 * aliasing n h) fun x => rexp (t * x) * (W x w.1 * (W x w.2 * KK x (sx n 0 w.2) (sy n 0 w.2) (sx n 0 w.1) (sy n 0 w.1)))
  rintro ⟨v, v'⟩
  --> v v' : Fin n → ℝ
  --> ⊢ Trap h (3 * aliasing n h) fun x => rexp (t * x) * (W x (v, v').1 * (W x (v, v').2 * KK x (sx n 0 (v, v').2) (sy n 0 (v, v').2) (sx n 0 (v, v').1) (sy n 0 (v, v').1)))
  have e : aliasing n h = exp (-(π ^ 2 * (4 / (2 * n + 1)) / h ^ 2)) := by
    unfold aliasing
    --> ⊢ rexp (-(4 * π ^ 2 / ((2 * ↑n + 1) * h ^ 2))) = rexp (-(π ^ 2 * (4 / (2 * ↑n + 1)) / h ^ 2))
    congr 2
    --> ⊢ 4 * π ^ 2 / ((2 * ↑n + 1) * h ^ 2) = π ^ 2 * (4 / (2 * ↑n + 1)) / h ^ 2
    field_simp
  rw [e] at hq ⊢
  --> hq : rexp (-(π ^ 2 * (4 / (2 * ↑n + 1)) / h ^ 2)) ≤ 0.1
  --> ⊢ Trap h (3 * rexp (-(π ^ 2 * (4 / (2 * ↑n + 1)) / h ^ 2))) …
  let x := sx n 0 v + sx n 0 v'
  let m := (2 * t + x - ∑ i, v i - ∑ i, v' i) / (2 * n + 1)
  have := c0_pos
  --> this : 0 < c0
  have := sy0 0 v
  --> this : 0 ≤ sy n 0 v
  have := sy0 0 v'
  --> this : 0 ≤ sy n 0 v'
  convert ((trap_gauss (by positivity) hh hq m).const_mul (exp_nonneg (((2 * n + 1) * m ^ 2 - x ^ 2) / 4))).const_mul
    (c := c0 / (1 + sy n 0 v + sy n 0 v')) (by positivity) using 2 with E
  --> E : ℝ
  --> ⊢ rexp (t * E) * (W E (v, v').1 * (W E (v, v').2 * KK E (sx n 0 (v, v').2) (sy n 0 (v, v').2) (sx n 0 (v, v').1) (sy n 0 (v, v').1))) = c0 / (1 + sy n 0 v + sy n 0 v') * (rexp (((2 * ↑n + 1) * m ^ 2 - x ^ 2) / 4) * rexp (-(E - m) ^ 2 / (4 / (2 * ↑n + 1))))
  simp only [W, KK, elem, gs, mul_div_right_comm c0, mul_left_comm _ (c0 / _), ← exp_add, m, x]
  congr 2
  --> ⊢ t * E + ((-∑ i, v i) * E / 2 - ↑n * E ^ 2 / 4 + ((-∑ i, v' i) * E / 2 - ↑n * E ^ 2 / 4 + -(sx n 0 v + sx n 0 v' - E) ^ 2 / 4)) = ((2 * ↑n + 1) * ((2 * t + (sx n 0 v + sx n 0 v') - ∑ i, v i - ∑ i, v' i) / (2 * ↑n + 1)) ^ 2 - (sx n 0 v + sx n 0 v') ^ 2) / 4 + -(E - (2 * t + (sx n 0 v + sx n 0 v') - ∑ i, v i - ∑ i, v' i) / (2 * ↑n + 1)) ^ 2 / (4 / (2 * ↑n + 1))
  field_simp
  --> ⊢ (t * E * 2 * 4 + (E * (-((∑ i, v i) * 4) - E * 2 * ↑n) + (E * (-(4 * ∑ i, v' i) - E * 2 * ↑n) + -(2 * (sx n 0 v + sx n 0 v' - E) ^ 2)))) * (2 * ↑n + 1) = 2 * ((t * 2 + (sx n 0 v + sx n 0 v') - ∑ i, v i - ∑ i, v' i) ^ 2 - (sx n 0 v + sx n 0 v') ^ 2 * (2 * ↑n + 1) + -(E * (2 * ↑n + 1) - (t * 2 + (sx n 0 v + sx n 0 v') - ∑ i, v i - ∑ i, v' i)) ^ 2)
  ring

/-- A majorant of the indicator function of `R ≤ |E|`. -/
def wt (R E : ℝ) : ℝ := exp (-((R - 2) / 2 * R)) * (exp ((R - 2) / 2 * E) + exp (-((R - 2) / 2) * E))

def tailErr (R : ℝ) : ℝ := 2 * exp (-((R - 2) ^ 2) / 4)

lemma wt_nonneg (R E : ℝ) : 0 ≤ wt R E := by unfold wt; /-> ⊢ 0 ≤ rexp (-((R - 2) / 2 * R)) * (rexp ((R - 2) / 2 * E) + rexp (-((R - 2) / 2) * E)) -/ positivity

lemma one_le_wt (hR : 2 ≤ R) {E : ℝ} (h : R ≤ |E|) : 1 ≤ wt R E := by
  rw [wt, mul_add, ← exp_add, ← exp_add]
  --> ⊢ 1 ≤ rexp (-((R - 2) / 2 * R) + (R - 2) / 2 * E) + rexp (-((R - 2) / 2 * R) + -((R - 2) / 2) * E)
  rcases le_abs.1 h with h | h <;> have := mul_le_mul_of_nonneg_left h (sub_nonneg.2 hR)
  --> h : R ≤ E;  this : (R - 2) * R ≤ (R - 2) * E
  · exact le_add_of_le_of_nonneg (one_le_exp (by linarith)) (exp_nonneg _)
  --> h : R ≤ -E;  this : (R - 2) * R ≤ (R - 2) * -E
  · exact le_add_of_nonneg_of_le (exp_nonneg _) (one_le_exp (by linarith))

lemma Tails.integrable (H : Tails F c) : Integrable F := by simpa using H.int 0

lemma Tails.wt (H : Tails F c) (hR : 2 ≤ R) :
    Integrable (fun E => wt R E * F E) ∧ ∫ E, wt R E * F E ≤ c * tailErr R := by
  simp only [IPR.wt, mul_assoc, add_mul]
  --> ⊢ Integrable (fun E => rexp (-((R - 2) / 2 * R)) * (rexp ((R - 2) / 2 * E) * F E + rexp (-((R - 2) / 2) * E) * F E)) volume ∧ ∫ (E : ℝ), rexp (-((R - 2) / 2 * R)) * (rexp ((R - 2) / 2 * E) * F E + rexp (-((R - 2) / 2) * E) * F E) ≤ c * tailErr R
  refine ⟨((H.int _).add (H.int _)).const_mul _, ?_⟩
  --> ⊢ ∫ (E : ℝ), rexp (-((R - 2) / 2 * R)) * (rexp ((R - 2) / 2 * E) * F E + rexp (-((R - 2) / 2) * E) * F E) ≤ c * tailErr R
  grw [integral_const_mul, integral_add (H.int _) (H.int _), H.le, H.le]
  --> ⊢ rexp (-((R - 2) / 2 * R)) * (c * (rexp (2 * |(R - 2) / 2|) * rexp (((R - 2) / 2) ^ 2)) + c * (rexp (2 * |(-((R - 2) / 2))|) * rexp ((-((R - 2) / 2)) ^ 2))) ≤ c * tailErr R
  rw [abs_neg, neg_sq, abs_of_nonneg (by linarith), tailErr,
    show -(R - 2) ^ 2 / 4 = -((R - 2) / 2 * R) + 2 * ((R - 2) / 2) + ((R - 2) / 2) ^ 2 by ring, exp_add, exp_add]
  --> ⊢ rexp (-((R - 2) / 2 * R)) * (c * (rexp (2 * ((R - 2) / 2)) * rexp (((R - 2) / 2) ^ 2)) + c * (rexp (2 * ((R - 2) / 2)) * rexp (((R - 2) / 2) ^ 2))) ≤ c * (2 * (rexp (-((R - 2) / 2 * R)) * rexp (2 * ((R - 2) / 2)) * rexp (((R - 2) / 2) ^ 2)))
  linarith

lemma Trap.even (H : Trap h ε F) (he : ∀ E, F (-E) = F E) : ∃ S,
    HasSum (fun j : ℕ => 2 * (h * F (j * h))) (S + h * F 0) ∧ |S - ∫ E, F E| ≤ ε * ∫ E, F E :=
  H.imp fun S => And.imp_left fun h1 => by simpa [he, two_mul] using h1.nat_add_neg

lemma Tails.trap (H : Tails F c) (hh : 0 < h) {J : ℕ} (hR : 2 ≤ J * h) (hε : ε ≤ 0.5) (he : ∀ E, F (-E) = F E)
    (hT : ∀ t, Trap h ε fun E => exp (t * E) * F E) :
    |h * (2 * ∑ j ∈ Finset.range J, F (j * h) - F 0) - ∫ E, F E| ≤ ε * (∫ E, F E) + 1.5 * (c * tailErr (J * h)) := by
  obtain ⟨S, s1, s2⟩ := Trap.even (h := h) (ε := ε) (by simpa using hT 0) he
  --> S : ℝ;  s1 : HasSum (fun j => 2 * (h * F (↑j * h))) (S + h * F 0)
  --> s2 : |S - ∫ (E : ℝ), F E| ≤ ε * ∫ (E : ℝ), F E
  have : Trap h ε fun E => IPR.wt (J * h) E * F E := by
    simp only [IPR.wt, mul_assoc (exp _), add_mul]
    --> ⊢ Trap h ε fun E => rexp (-((↑J * h - 2) / 2 * (↑J * h))) * (rexp ((↑J * h - 2) / 2 * E) * F E + rexp (-((↑J * h - 2) / 2) * E) * F E)
    obtain ⟨A, a1, a2⟩ := hT ((J * h - 2) / 2)
    --> A : ℝ;  a1 : HasSum (fun j => h * (fun E => rexp ((↑J * h - 2) / 2 * E) * F E) (↑j * h)) A
    --> a2 : |A - ∫ (E : ℝ), (fun E => rexp ((↑J * h - 2) / 2 * E) * F E) E| ≤ ε * ∫ (E : ℝ), (fun E => rexp ((↑J * h - 2) / 2 * E) * F E) E
    obtain ⟨B, b1, b2⟩ := hT (-((J * h - 2) / 2))
    --> B : ℝ;  b1 : HasSum (fun j => h * (fun E => rexp (-((↑J * h - 2) / 2) * E) * F E) (↑j * h)) B
    --> b2 : |B - ∫ (E : ℝ), (fun E => rexp (-((↑J * h - 2) / 2) * E) * F E) E| ≤ ε * ∫ (E : ℝ), (fun E => rexp (-((↑J * h - 2) / 2) * E) * F E) E
    refine .const_mul ⟨A + B, by simpa only [mul_add] using a1.add b1, ?_⟩ (exp_nonneg _)
    --> ⊢ |A + B - ∫ (E : ℝ), (fun E => rexp ((↑J * h - 2) / 2 * E) * F E + …) E| ≤ ε * ∫ (E : ℝ), (fun E => rexp ((↑J * h - 2) / 2 * E) * F E + rexp (-((↑J * h - 2) / 2) * E) * F E) E
    rw [integral_add (H.int _) (H.int _), mul_add]
    --> ⊢ |A + B - (∫ (a : ℝ), rexp ((↑J * h - 2) / 2 * a) * F a ∂volume + ∫ (a : ℝ), rexp (-((↑J * h - 2) / 2) * a) * F a ∂volume)| ≤ ε * ∫ (a : ℝ), rexp ((↑J * h - 2) / 2 * a) * F a ∂volume + ε * ∫ (a : ℝ), rexp (-((↑J * h - 2) / 2) * a) * F a ∂volume
    exact abs_add_sub_le a2 b2
  obtain ⟨T, t1, t2⟩ := this.even fun E => by simp [IPR.wt, he, add_comm]
  --> T : ℝ
  --> t1 : HasSum (fun j => 2 * (h * (IPR.wt (↑J * h) (↑j * h) * F (↑j * h)))) (T + h * (IPR.wt (↑J * h) 0 * F 0))
  --> t2 : |T - ∫ (E : ℝ), IPR.wt (↑J * h) E * F E| ≤ ε * ∫ (E : ℝ), IPR.wt (↑J * h) E * F E
  have nn (E : ℝ) := mul_nonneg (wt_nonneg (J * h) E) (H.nonneg E)
  --> nn : ∀ (E : ℝ), 0 ≤ IPR.wt (↑J * h) E * F E
  rw [← hasSum_nat_add_iff' J] at s1 t1
  --> s1 : HasSum (fun n => 2 * (h * F (↑(n + J) * h))) (S + h * F 0 - ∑ i ∈ Finset.range J, 2 * (h * F (↑i * h)))
  --> t1 : HasSum (fun n => 2 * (h * (IPR.wt (↑J * h) (↑(n + J) * h) * F (↑(n + J) * h)))) (T + h * (IPR.wt (↑J * h) 0 * F 0) - ∑ i ∈ Finset.range J, 2 * (h * (IPR.wt (↑J * h) (↑i * h) * F (↑i * h))))
  have l1 := s1.nonneg fun j => mul_nonneg two_pos.le (mul_nonneg hh.le (H.nonneg _))
  --> l1 : 0 ≤ S + h * F 0 - ∑ i ∈ Finset.range J, 2 * (h * F (↑i * h))
  have l2 := hasSum_le (fun j => by
    --> j : ℕ  ⊢ 2 * (h * F (↑(j + J) * h)) ≤ 2 * (h * (IPR.wt (↑J * h) (↑(j + J) * h) * F (↑(j + J) * h)))
    gcongr
    --> ⊢ F (↑(j + J) * h) ≤ IPR.wt (↑J * h) (↑(j + J) * h) * F (↑(j + J) * h)
    exact le_mul_of_one_le_left (H.nonneg _) (one_le_wt hR (le_trans (by gcongr; omega) (le_abs_self _)))) s1 t1
  --> l2 : S + h * F 0 - ∑ i ∈ Finset.range J, 2 * (h * F (↑i * h)) ≤ T + h * (IPR.wt (↑J * h) 0 * F 0) - ∑ i ∈ Finset.range J, 2 * (h * (IPR.wt (↑J * h) (↑i * h) * F (↑i * h)))
  have l3 := Finset.single_le_sum (s := .range J) (a := 0) (fun j _ => mul_nonneg two_pos.le
    (mul_nonneg hh.le (nn (j * h)))) (Finset.mem_range.2 (Nat.pos_of_ne_zero fun h0 => by norm_num [h0] at hR))
  --> l3 : 2 * (h * (IPR.wt (↑J * h) (↑0 * h) * F (↑0 * h))) ≤ ∑ x ∈ Finset.range J, 2 * (h * (IPR.wt (↑J * h) (↑x * h) * F (↑x * h)))
  rw [Nat.cast_zero, zero_mul] at l3
  --> l3 : 2 * (h * (IPR.wt (↑J * h) 0 * F 0)) ≤ ∑ x ∈ Finset.range J, 2 * (h * (IPR.wt (↑J * h) (↑x * h) * F (↑x * h)))
  have l4 : 0 ≤ ∫ E, IPR.wt (J * h) E * F E := integral_nonneg nn
  have l5 := mul_le_mul_of_nonneg_right hε l4
  --> l5 : ε * ∫ (E : ℝ), IPR.wt (↑J * h) E * F E ≤ 0.5 * ∫ (E : ℝ), IPR.wt (↑J * h) E * F E
  simp only [← Finset.mul_sum] at l1 l2 l3
  --> l1 : 0 ≤ S + h * F 0 - 2 * (h * ∑ i ∈ Finset.range J, F (↑i * h))
  --> l2 : S + h * F 0 - 2 * (h * ∑ i ∈ Finset.range J, F (↑i * h)) ≤ T + h * (IPR.wt (↑J * h) 0 * F 0) - 2 * (h * ∑ i ∈ Finset.range J, IPR.wt (↑J * h) (↑i * h) * F (↑i * h))
  --> l3 : 2 * (h * (IPR.wt (↑J * h) 0 * F 0)) ≤ 2 * (h * ∑ i ∈ Finset.range J, IPR.wt (↑J * h) (↑i * h) * F (↑i * h))
  rw [abs_le] at s2 t2 ⊢
  --> s2 : -(ε * ∫ (E : ℝ), F E) ≤ S - ∫ (E : ℝ), F E ∧ S - ∫ (E : ℝ), F E ≤ ε * ∫ (E : ℝ), F E
  --> t2 : -(ε * ∫ (E : ℝ), IPR.wt (↑J * h) E * F E) ≤ … ∧ T - ∫ (E : ℝ), IPR.wt (↑J * h) E * F E ≤ …
  --> ⊢ -((ε * ∫ (E : ℝ), F E) + 1.5 * (c * tailErr (↑J * h))) ≤ … ∧ h * (2 * ∑ j ∈ Finset.range J, F (↑j * h) - F 0) - ∫ (E : ℝ), F E ≤ …
  constructor <;> linarith only [s2.1, s2.2, t2.2, l1, l2, l3, l4, l5, (H.wt hR).2, mul_nonneg hh.le (nn 0)]

def mixErr (n : ℕ) : ℝ := 400 * (n + 11) * 0.9056 ^ n

lemma SS_sub_le (hC : Contr) (n m : ℕ) (E : ℝ) : |SS m E - (m + 1) * II E n n| ≤ (m + 1) * mixErr n + 4 * n := by
  let b (k : ℕ) : ℝ := if k ∈ Finset.range n then 2 else 0
  have h1 : ∑ k ∈ Finset.range (m + 1), b k ≤ 2 * n := by
    rw [Finset.sum_ite_mem]
    --> ⊢ ∑ i ∈ Finset.range (m + 1) ∩ Finset.range n, 2 ≤ 2 * ↑n
    exact (Finset.sum_le_sum_of_subset_of_nonneg Finset.inter_subset_right (by simp)).trans (by simp [mul_comm])
  have h2 (k) (_ : k ∈ Finset.range (m + 1)) : |II E k (m - k) - II E n n| ≤ mixErr n + b k + b (m - k) := by
    have h2 := abs_sub_le_of (abs_II_le E k (m - k)) (abs_II_le E n n)
    --> h2 : |II E k (m - k) - II E n n| ≤ 1 + 1
    have h3 : 0 ≤ mixErr n := by unfold mixErr; /-> ⊢ 0 ≤ 400 * (↑n + 11) * 0.9056 ^ n -/ positivity
    simp only [b, Finset.mem_range]
    --> ⊢ |II E k (m - k) - II E n n| ≤ (mixErr n + if k < n then 2 else 0) + if m - k < n then 2 else 0
    split_ifs
    --> h✝¹ : k < n;  h✝ : m - k < n  ⊢ |II E k (m - k) - II E n n| ≤ mixErr n + 2 + 2
    iterate 3 linarith only [h2, h3]
    --> h✝¹ : ¬k < n;  h✝ : ¬m - k < n  ⊢ |II E k (m - k) - II E n n| ≤ mixErr n + 0 + 0
    rw [add_zero, add_zero]
    --> ⊢ |II E k (m - k) - II E n n| ≤ mixErr n
    exact II_sub_le hC (by omega) (by omega)
  have h3 := abs_sum_sub_le h2
  --> h3 : |∑ i ∈ Finset.range (m + 1), II E i (m - i) - ∑ i ∈ Finset.range (m + 1), II E n n| ≤ ∑ i ∈ Finset.range (m + 1), (mixErr n + b i + b (m - i))
  simp only [Finset.sum_add_distrib, Finset.sum_flip, Finset.sum_const, Finset.card_range, nsmul_eq_mul,
    Nat.cast_succ] at h3
  --> h3 : |… - (↑m + 1) * II E n n| ≤ (↑m + 1) * mixErr n + ∑ x ∈ Finset.range (m + 1), b x + ∑ x ∈ Finset.range (m + 1), b x
  exact h3.trans (by linarith)

lemma meanRatio_sub_le (hC : Contr) (hR : 2 ≤ R) (n m : ℕ) : |Problem.meanRatio (m + 1) - ∫ E, II E n n| ≤
    2 * R * mixErr n + (2 * n + 2) * tailErr R + 8 * R * n * (1 / (m + 1)) := by
  obtain ⟨a1, a2⟩ := (tails_SS m).wt hR
  --> a1 : Integrable (fun E => wt R E * SS m E) volume
  --> a2 : ∫ (E : ℝ), wt R E * SS m E ≤ (↑m + 1) * tailErr R
  obtain ⟨b1, b2⟩ := (tails_II n).wt hR
  --> b1 : Integrable (fun E => wt R E * II E n n) volume
  --> b2 : ∫ (E : ℝ), wt R E * II E n n ≤ (2 * ↑n + 1) * tailErr R
  have m0 : (0 : ℝ) < m + 1 := by positivity
  have i1 := (integrableOn_const (C := (m + 1) * mixErr n + 4 * n) (μ := volume) (s := Set.Icc (-R) R)
    (by simp)).integrable_indicator measurableSet_Icc
  --> i1 : Integrable ((Set.Icc (-R) R).indicator fun x => (↑m + 1) * mixErr n + 4 * ↑n) volume
  have i2 := a1.add (b1.const_mul (m + 1))
  --> i2 : Integrable ((fun E => wt R E * SS m E) + fun x => (↑m + 1) * (wt R x * II x n n)) volume
  have key := abs_integral_le_of (f := fun E => SS m E - (m + 1) * II E n n) (i1.add i2) fun E => by
    --> E : ℝ
    --> ⊢ |SS m E - (↑m + 1) * II E n n| ≤ (((Set.Icc (-R) R).indicator fun x => (↑m + 1) * mixErr n + 4 * ↑n) + ((fun E => wt R E * SS m E) + fun x => (↑m + 1) * (wt R x * II x n n))) E
    have p1 := SS_nonneg m E
    --> p1 : 0 ≤ SS m E
    have p2 := mul_nonneg m0.le (II_nonneg E n n)
    --> p2 : 0 ≤ (↑m + 1) * II E n n
    simp only [Pi.add_apply, Set.indicator_apply, Set.mem_Icc, ← abs_le]
    --> ⊢ |SS m E - (↑m + 1) * II E n n| ≤ (if |E| ≤ R then (↑m + 1) * mixErr n + 4 * ↑n else 0) + (wt R E * SS m E + (↑m + 1) * (wt R E * II E n n))
    rw [mul_left_comm, ← mul_add]
    --> ⊢ |SS m E - (↑m + 1) * II E n n| ≤ … + wt R E * (SS m E + (↑m + 1) * II E n n)
    split_ifs with hE
    --> hE : |E| ≤ R
    --> ⊢ |SS m E - (↑m + 1) * II E n n| ≤ (↑m + 1) * mixErr n + 4 * ↑n + wt R E * (SS m E + (↑m + 1) * II E n n)
    · exact le_add_of_le_of_nonneg (SS_sub_le hC n m E) (mul_nonneg (wt_nonneg _ _) (add_nonneg p1 p2))
    --> hE : ¬|E| ≤ R  ⊢ |SS m E - (↑m + 1) * II E n n| ≤ 0 + wt R E * (SS m E + (↑m + 1) * II E n n)
    · grw [← one_le_wt hR (not_le.1 hE).le, abs_le]
      --> ⊢ -(0 + 1 * (SS m E + (↑m + 1) * II E n n)) ≤ SS m E - (↑m + 1) * II E n n ∧ SS m E - (↑m + 1) * II E n n ≤ 0 + 1 * (SS m E + (↑m + 1) * II E n n)
      constructor <;> linarith only [p1, p2]
  --> key : |∫ (x : ℝ), SS m x - (↑m + 1) * II x n n ∂volume| ≤ ∫ (x : ℝ), (((Set.Icc (-R) R).indicator fun x => (↑m + 1) * mixErr n + 4 * ↑n) + ((fun E => wt R E * SS m E) + fun x => (↑m + 1) * (wt R x * II x n n))) x ∂volume
  grw [integral_sub (tails_SS m).integrable ((tails_II n).integrable.const_mul _), integral_add' i1 i2,
    integral_add' a1 (b1.const_mul _), integral_const_mul, integral_const_mul, a2, b2,
    integral_indicator_const _ measurableSet_Icc, volume_real_Icc_of_le (by linarith), smul_eq_mul] at key
  --> key : |(∫ (a : ℝ), SS m a) - (↑m + 1) * ∫ (a : ℝ), II a n n| ≤ (R - -R) * ((↑m + 1) * mixErr n + 4 * ↑n) + ((↑m + 1) * tailErr R + (↑m + 1) * ((2 * ↑n + 1) * tailErr R))
  rw [meanRatio_eq]
  --> ⊢ |(∫ (E : ℝ), SS m E) / (↑m + 1) - ∫ (E : ℝ), II E n n| ≤ …
  refine abs_le_of_eq (abs_mul_le_of key (abs_of_pos (inv_pos.2 m0)).le) (by field_simp) (le_of_eq ?_)
  --> ⊢ ((R - -R) * ((↑m + 1) * mixErr n + 4 * ↑n) + ((↑m + 1) * tailErr R + (↑m + 1) * ((2 * ↑n + 1) * tailErr R))) * (↑m + 1)⁻¹ = …
  field_simp
  --> ⊢ R * (1 - -1) * ((↑m + 1) * mixErr n + 4 * ↑n) + (↑m + 1) * tailErr R * (1 + (↑n * 2 + 1)) = (↑m + 1) * 2 * (R * mixErr n + tailErr R * (↑n + 1)) + R * ↑n * 8
  ring

lemma value_sub_le (hC : Contr) (hR : 2 ≤ R) (n : ℕ) :
    |value - ∫ E, II E n n| ≤ 2 * R * mixErr n + (2 * n + 3) * tailErr R := by
  have h0 : 8 * R * n * 0 < tailErr R := by rw [mul_zero, tailErr]; /-> ⊢ 0 < 2 * rexp (-(R - 2) ^ 2 / 4) -/ positivity
  have ev : ∀ᶠ m in .atTop, |Problem.meanRatio m - ∫ E, II E n n| ≤ 2 * R * mixErr n + (2 * n + 3) * tailErr R := by
    rw [← Filter.map_add_atTop_eq_nat 1, Filter.eventually_map]
    --> ⊢ ∀ᶠ (a : ℕ) in Filter.atTop, |Problem.meanRatio (a + 1) - ∫ (E : ℝ), II E n n| ≤ …
    filter_upwards [(tendsto_one_div_add_atTop_nhds_zero_nat.const_mul _).eventually_lt_const h0] with m hm
    --> m : ℕ;  hm : 8 * R * ↑n * (1 / (↑m + 1)) < tailErr R
    --> ⊢ |Problem.meanRatio (m + 1) - ∫ (E : ℝ), II E n n| ≤ 2 * R * mixErr n + (2 * ↑n + 3) * tailErr R
    linarith [meanRatio_sub_le hC hR n m]
  simp only [abs_le, le_sub_iff_add_le, sub_le_iff_le_add, Filter.eventually_and] at ev ⊢
  --> ev : (∀ᶠ (x : ℕ) in Filter.atTop, -(2 * R * mixErr n + (2 * ↑n + 3) * tailErr R) + ∫ (E : ℝ), II E n n ≤ Problem.meanRatio x) ∧ ∀ᶠ (x : ℕ) in Filter.atTop, Problem.meanRatio x ≤ … + ∫ (E : ℝ), II E n n
  --> ⊢ -(2 * R * mixErr n + (2 * ↑n + 3) * tailErr R) + ∫ (E : ℝ), II E n n ≤ value ∧ value ≤ … + ∫ (E : ℝ), II E n n
  exact ⟨Filter.le_limsup_of_frequently_le ev.1.frequently ⟨_, ev.2⟩,
    Filter.limsup_le_of_le (Filter.isCoboundedUnder_le_of_eventually_le _ ev.1) ev.2⟩

/-- The value, from approximations to `II` on a grid of energies. -/
theorem value_close (hC : Contr) {n J : ℕ} {val err : ℕ → ℝ} {S e : ℝ} (hh : 0 < h) (hR : 2 ≤ J * h)
    (hq : aliasing n h ≤ 0.1) (H : ∀ j < J, |II (j * h) n n - val j| ≤ err j)
    (hS : S = h * (2 * ∑ j ∈ Finset.range J, val j - val 0))
    (he : e = h * (2 * ∑ j ∈ Finset.range J, err j - err 0) + aliasing n h + 5 * (n + 1) * tailErr (J * h) +
      2 * (J * h) * mixErr n) (h3 : S + e ≤ 0.3) : |value - S| ≤ e := by
  have h1 := value_sub_le hC hR n
  --> h1 : |value - ∫ (E : ℝ), II E n n| ≤ 2 * (↑J * h) * mixErr n + (2 * ↑n + 3) * tailErr (↑J * h)
  have h2 := (tails_II n).trap hh hR (by linarith) (fun _ => II_neg) (trap_II hh hq)
  --> h2 : |h * (2 * ∑ j ∈ Finset.range J, II (↑j * h) n n - II 0 n n) - ∫ (E : ℝ), II E n n| ≤ (3 * aliasing n h * ∫ (E : ℝ), II E n n) + 1.5 * ((2 * ↑n + 1) * tailErr (↑J * h))
  have h4 : |2 * ∑ j ∈ Finset.range J, II (j * h) n n - II 0 n n - (2 * ∑ j ∈ Finset.range J, val j - val 0)| ≤
      2 * ∑ j ∈ Finset.range J, err j - err 0 := by
    rcases J with _ | J
    --> hR : 2 ≤ ↑0 * h;  H : ∀ j < 0, |II (↑j * h) n n - val j| ≤ err j
    --> hS : S = h * (2 * ∑ j ∈ Finset.range 0, val j - val 0)
    --> he : e = h * (2 * ∑ j ∈ Finset.range 0, err j - err 0) + aliasing n h + 5 * (↑n + 1) * tailErr (↑0 * h) + 2 * (↑0 * h) * mixErr n
    --> h1 : |value - ∫ (E : ℝ), II E n n| ≤ 2 * (↑0 * h) * mixErr n + (2 * ↑n + 3) * tailErr (↑0 * h)
    --> h2 : |h * (2 * ∑ j ∈ Finset.range 0, II (↑j * h) n n - II 0 n n) - ∫ (E : ℝ), II E n n| ≤ … + 1.5 * ((2 * ↑n + 1) * tailErr (↑0 * h))
    --> ⊢ |2 * ∑ j ∈ Finset.range 0, II (↑j * h) n n - II 0 n n - (2 * ∑ j ∈ Finset.range 0, val j - val 0)| ≤ 2 * ∑ j ∈ Finset.range 0, err j - err 0
    · norm_num at hR
    --> hR : 2 ≤ ↑(J + 1) * h;  H : ∀ j < J + 1, |II (↑j * h) n n - val j| ≤ err j
    --> hS : S = h * (2 * ∑ j ∈ Finset.range (J + 1), val j - val 0)
    --> he : e = h * (2 * ∑ j ∈ Finset.range (J + 1), err j - err 0) + aliasing n h + 5 * (↑n + 1) * tailErr (↑(J + 1) * h) + 2 * (↑(J + 1) * h) * mixErr n
    --> h1 : |value - ∫ (E : ℝ), II E n n| ≤ 2 * (↑(J + 1) * h) * mixErr n + (2 * ↑n + 3) * tailErr (↑(J + 1) * h)
    --> h2 : |h * (2 * ∑ j ∈ Finset.range (J + 1), II (↑j * h) n n - II 0 n n) - ∫ (E : ℝ), II E n n| ≤ … + 1.5 * ((2 * ↑n + 1) * tailErr (↑(J + 1) * h))
    --> ⊢ |2 * ∑ j ∈ Finset.range (J + 1), II (↑j * h) n n - II 0 n n - (2 * ∑ j ∈ Finset.range (J + 1), val j - val 0)| ≤ 2 * ∑ j ∈ Finset.range (J + 1), err j - err 0
    have a := abs_sum_sub_le fun j (hj : j ∈ Finset.range J) => H (j + 1) (by simpa using hj)
    --> a : |∑ i ∈ Finset.range J, II (↑(i + 1) * h) n n - ∑ i ∈ Finset.range J, val (i + 1)| ≤ ∑ i ∈ Finset.range J, err (i + 1)
    have b := H 0 (by omega)
    --> b : |II (↑0 * h) n n - val 0| ≤ err 0
    simp only [Finset.sum_range_succ', Nat.cast_zero, zero_mul] at b ⊢
    --> b : |II 0 n n - val 0| ≤ err 0
    --> ⊢ |2 * (∑ k ∈ Finset.range J, II (↑(k + 1) * h) n n + II 0 n n) - II 0 n n - (2 * (∑ k ∈ Finset.range J, val (k + 1) + val 0) - val 0)| ≤ 2 * (∑ k ∈ Finset.range J, err (k + 1) + err 0) - err 0
    exact abs_le_of_eq (abs_add_le_of (abs_add_le_of a a) b) (by ring) (by linarith only)
  have h5 := abs_mul_sub_le h h4
  --> h5 : |h * (2 * ∑ j ∈ Finset.range J, II (↑j * h) n n - II 0 n n) - h * (2 * ∑ j ∈ Finset.range J, val j - val 0)| ≤ |h| * (2 * ∑ j ∈ Finset.range J, err j - err 0)
  rw [abs_of_pos hh, ← hS] at h5
  --> h5 : |… - S| ≤ h * …
  have p1 : 0 ≤ (2 * n + 3) * tailErr (J * h) := by unfold tailErr; /-> ⊢ 0 ≤ (2 * ↑n + 3) * (2 * rexp (-(↑J * h - 2) ^ 2 / 4)) -/ positivity
  have p2 : 0 ≤ tailErr (J * h) := by unfold tailErr; /-> ⊢ 0 ≤ 2 * rexp (-(↑J * h - 2) ^ 2 / 4) -/ positivity
  have p3 : 0 ≤ J * h * mixErr n := by unfold mixErr; /-> ⊢ 0 ≤ ↑J * h * (400 * (↑n + 11) * 0.9056 ^ n) -/ positivity
  generalize ∫ E, II E n n = T at h1 h2
  --> T : ℝ;  h1 : |value - T| ≤ 2 * (↑J * h) * mixErr n + (2 * ↑n + 3) * tailErr (↑J * h)
  --> h2 : |… - T| ≤ 3 * aliasing n h * T + …
  rw [abs_le] at h1 h2 h5 ⊢
  --> h5 : -(h * …) ≤ h * (2 * ∑ j ∈ Finset.range J, II (↑j * h) n n - II 0 n n) - S ∧ h * (2 * ∑ j ∈ Finset.range J, II (↑j * h) n n - II 0 n n) - S ≤ h * (2 * ∑ j ∈ Finset.range J, err j - err 0)
  --> h1 : -(2 * (↑J * h) * mixErr n + (2 * ↑n + 3) * tailErr (↑J * h)) ≤ value - T ∧ value - T ≤ …
  --> h2 : -(3 * aliasing n h * T + …) ≤ h * (2 * ∑ j ∈ Finset.range J, II (↑j * h) n n - II 0 n n) - T ∧ h * (2 * ∑ j ∈ Finset.range J, II (↑j * h) n n - II 0 n n) - T ≤ 3 * aliasing n h * T + 1.5 * ((2 * ↑n + 1) * tailErr (↑J * h))
  --> ⊢ -e ≤ value - S ∧ value - S ≤ e
  have hT : T ≤ 1 / 3 := le_of_not_gt fun hT => by
    --> hT : 1 / 3 < T  ⊢ False
    linarith only [h2.1, h5.2, he, h3, p1, p2, p3, hT, mul_le_mul_of_nonneg_right hq (sub_pos.2 hT).le]
  have p4 : aliasing n h * T ≤ aliasing n h * (1 / 3) := mul_le_mul_of_nonneg_left hT (exp_nonneg _)
  constructor <;> linarith only [h1.1, h1.2, h2.1, h2.2, h5.1, h5.2, he, p2, p4]

end IPR

end
end

section -- IPR.Link




/-! The numerical facts supply the hypotheses of the theory. -/

noncomputable section
namespace Numerics
open Finset

def grid : IPR.Grid := ⟨NO, op, om, cnt, iX, iW, ie⟩

def trial (e : ℕ) : IPR.Trial := ⟨NX, NB, NY + 1, xn, yn, tA e, tB e⟩

lemma eq_gsd {f : ℕ → ℝ} {x : ℝ} (h : ∀ m, f m = if m = 0 then IPR.gs x else
    -(x * f (m - 1) + if m = 1 then 0 else f (m - 2)) / (2 * m)) (m : ℕ) : f m = IPR.gsd m x := by
  induction m using Nat.strong_induction_on with | _ m ih
  --> ih : ∀ m_1 < m, f m_1 = IPR.gsd m_1 x
  rcases m with _ | m
  --> ih : ∀ m < 0, f m = IPR.gsd m x  ⊢ f 0 = IPR.gsd 0 x
  · rw [h, IPR.gsd_zero, if_pos rfl]
  --> ih : ∀ m_1 < m + 1, f m_1 = IPR.gsd m_1 x  ⊢ f (m + 1) = IPR.gsd (m + 1) x
  · rw [h, IPR.gsd_succ, ih _ (by omega), ih _ (by omega)]
    --> ⊢ (if m + 1 = 0 then IPR.gs x else -(x * IPR.gsd (m + 1 - 1) x + if m + 1 = 1 then 0 else IPR.gsd (m + 1 - 2) x) / (2 * ↑(m + 1))) = -(x * IPR.gsd m x + if m = 0 then 0 else IPR.gsd (m - 1) x) / (2 * (↑m + 1))
    simp

lemma gX_eq (e j m : ℕ) : gX e j m = IPR.gsd m (xn j - en e) := eq_gsd (gX.eq_1 e j) m

lemma gP_eq (e i t m : ℕ) : gP e i t m = IPR.gsd m (sg t * op i - en e) := eq_gsd (gP.eq_1 e i t) m

lemma of_passes {d : Chance.Draw} (h : Passes d) : ∀ e < NE,
    (∀ q < 2, |grid.chkA (trial e) (en e) NY NH wA (slack e) q (IPR.coin NH d)| ≤ tauA e) ∧
      ∀ m < NB, |grid.fastB (trial e) (en e) m (IPR.testY NY yn (IPR.coin NH d · 0))| ≤ tauB e m := by
  have e (c : Prop) [Decidable c] (y a : ℝ) (s : Finset ℕ) (f g : ℕ → ℝ) :
      (if c then y * ∑ l ∈ s, (if c then f l else 0) / g l + (if c then a else 0) else 0) =
        if c then y * ∑ l ∈ s, f l / g l + a else 0 := by
    split_ifs <;> rfl
  have := h.1
  --> this : bad d = 0
  simp only [bad, gX_eq, gP_eq, e, sum_eq_zero_iff, Nat.add_eq_zero_iff, mem_range,
    (zero_ne_one (α := ℕ)).ite_eq_left_iff] at this
  exact this

lemma grid_ok (F : Facts) (E : ℝ) : grid.Ok E (eo (|E| + 1)) := by
  obtain ⟨-, -, hx, ⟨o1, o2, o3, o4, o5, o6⟩, hi, -⟩ := F
  --> hx : ∀ n < NG, ∀ j < n, |gx n j| ≤ 1;  o1 : pe 0 = 1;  o2 : ps 0 = 0;  o3 : ps NP = NO
  --> o4 : ∀ a < NP, pe a < pe (a + 1) ∧ pe (a + 1) ≤ 2 * pe a ∧ pn a < NG ∧ ps (a + 1) = ps a + pn a ∧ ∀ j < pn a, pan (ps a + j) = a
  --> o5 : ∀ i < NO, 1 < op i;  o6 : ∑ i ∈ range NO, |om i| / op i ^ 2 ≤ 1
  --> hi : ∀ i < NO, ∀ s < 2, 0 < iP i s ∧ iN i s < NG ∧ op i * Real.exp (il i s) + sg s ≤ 3 * sig i s ∧ 2 * il i s ≤ Real.pi ∧ 1 / 9 ≤ Real.cos (2 * il i s) ∧ 0 ≤ (Real.cos (2 * il i s) - 1 / 9) * sig i s ^ 2 + Real.cos (2 * il i s) + sg s ∧ ∀ c < cnt i s, |iX i s c| ≤ 1 ∧ |iX i s c| < |iA i s c|
  have rule {n : ℕ} (hn : n < NG) : IPR.Rule n (gx n) (gw n) (ge n) := IPR.rule_of_moments (hx n hn) ND
  refine ⟨?_, o5, o6, fun i h s hs => ?_, fun i h s hs => (hi i h s hs).2.2.2.2.2.2⟩
  --> ⊢ IPR.Outer grid.NO grid.p grid.om (|E| + 1) (eo (|E| + 1))
  · change IPR.Outer NO op om _ _
    --> ⊢ IPR.Outer NO op om (|E| + 1) (eo (|E| + 1))
    rw [← o3]
    --> ⊢ IPR.Outer (ps NP) op om (|E| + 1) (eo (|E| + 1))
    refine IPR.outer_of_panels (pc := pc) (pl := pl) (ge := ge) (pn := pn) (gx := gx) (gw := gw) (fun _ => rfl)
      (fun _ => rfl) o1 o2 (fun a ha => ?_) _
    --> a : ℕ;  ha : a < NP
    --> ⊢ pe a < pe (a + 1) ∧ pe (a + 1) ≤ 2 * pe a ∧ IPR.Rule (pn a) (gx (pn a)) (gw (pn a)) (ge (pn a)) ∧ ps (a + 1) = ps a + pn a ∧ ∀ j < pn a, op (ps a + j) = pc a + pl a * gx (pn a) j ∧ om (ps a + j) = pl a * gw (pn a) j
    obtain ⟨h1, h2, h3, h4, h5⟩ := o4 a ha
    --> h1 : pe a < pe (a + 1);  h2 : pe (a + 1) ≤ 2 * pe a;  h3 : pn a < NG;  h4 : ps (a + 1) = ps a + pn a
    --> h5 : ∀ j < pn a, pan (ps a + j) = a
    exact ⟨h1, h2, rule h3, h4, fun j hj => by simp only [op, om, h5 j hj, Nat.add_sub_cancel_left, and_self]⟩
  --> i : ℕ;  h : i < grid.NO;  s : ℕ;  hs : s < 2
  --> ⊢ IPR.InnerOK (grid.p i) (IPR.sg s) (grid.cnt i s) (grid.X i s) (grid.w i s) (grid.ie i s)
  · obtain ⟨h1, h2, h3, h4, h5, h6, -⟩ := hi i h s hs
    --> h1 : 0 < iP i s;  h2 : iN i s < NG;  h3 : op i * Real.exp (il i s) + sg s ≤ 3 * sig i s
    --> h4 : 2 * il i s ≤ Real.pi;  h5 : 1 / 9 ≤ Real.cos (2 * il i s)
    --> h6 : 0 ≤ (Real.cos (2 * il i s) - 1 / 9) * sig i s ^ 2 + Real.cos (2 * il i s) + sg s
    exact IPR.inner_of_rule (rule h2) (o5 i h) h1 rfl h3 h4 h5 h6 (fun _ h => if_pos h) fun _ h => if_pos h

theorem bracket (F : Facts) (h : total + bound ≤ 0.3) : |value - total| ≤ bound := by
  have ok := grid_ok F
  --> ok : ∀ (E : ℝ), grid.Ok E (eo (|E| + 1))
  obtain ⟨⟨s1, s2, s3⟩, hy, -, -, -, ⟨h1, h2, h3, h4, h5, h6, h7, -⟩, hP, -⟩ := F
  --> s1 : 0 < NM;  s2 : ∀ i < NV, 0 < vs i
  --> s3 : ∀ c < NM, 0 < vlo 0 (vx c) (vx (c + 1)) ∧ 0 < vlo 1 (vx c) (vx (c + 1)) ∧ vup 0 (vx c) (vx (c + 1)) * vup 1 (vx c) (vx (c + 1)) ≤ 0.9056 ^ 2 * (vlo 0 (vx c) (vx (c + 1)) * vlo 1 (vx c) (vx (c + 1)))
  --> hy : (∀ l < NY + 1, 0 ≤ yn l) ∧ (∀ l < NY, ∀ j < l, yn l < yn j) ∧ ce 0 = 0 ∧ (∀ c < NC + 1, 0 ≤ ce c) ∧ (∀ c < NC, (∀ l < NY, 0 < mx c l) ∧ pm c ^ 2 ≤ er * (1 + 2 * ce c) ∧ ∑ l ∈ range NY, |kap l| / (ce c + zn l) * (pm c / mx c l) ≤ leb) ∧ 1 ≤ er * (1 + 2 * ce NC) ∧ ∑ l ∈ range NY, |kap l| / (ce NC + zn l) ≤ leb
  --> h1 : 0 < hE;  h2 : 2 ≤ ↑NE * hE;  h3 : 2 ≤ NB;  h4 : NB + 4 ≤ 2 * NH;  h5 : ∀ j < NX, |xn j| ≤ 1
  --> h6 : ∀ m < NH, 0 < wA m;  h7 : aliasing ≤ 0.1;  hP : 1 / 10 ^ 9 < Chance.law.real {d | Passes d}
  have hC := IPR.contr_of_cells (vc := vc) s1 s2 s3
  --> hC : IPR.Contr
  have hI : IPR.Interp NY yn leb er := IPR.interp_of_cells (mx := mx) (fun _ _ => rfl) hy
  refine IPR.value_close hC (n := steps) (val := val) (err := err) h1 h2 h7 (fun e he => ?_) rfl rfl h
  --> e : ℕ;  he : e < NE  ⊢ |IPR.II (↑e * hE) steps steps - val e| ≤ err e
  have tk : (trial e).Ok := ⟨fun j hj => h5 j (mem_range.1 hj), fun k hk => hy.1 k (mem_range.1 hk)⟩
  have hA (m : ℕ) (hm : m < 2 * NH) : (trial e).CondA (en e) m (eA e m) :=
    (ok (en e)).condA tk hI fun _ => IPR.Grid.resA_small hP h6 (fun _ h => (of_passes h e he).1) hm
  have hB : (trial e).CondB (en e) (eB e) := (ok (en e)).condB (ε := epsB e) tk hI h3 fun m hm _ =>
    IPR.Grid.resB_small (NH := NH) hP (by omega) fun _ h => (of_passes h e he).2 m hm
  exact tk.II_close hC h4 hA hB rfl rfl

end Numerics

end
end

section -- IPR.Lower


theorem main : Facts → Lower (0.28683807397142086085) := fun F =>
  have ⟨_, _, _, _, _, ⟨_, _, _, _, _, _, _, hL, hU⟩, _⟩ := F
  hL.trans (sub_le_comm.1 (abs_sub_le_iff.1 (Numerics.bracket F (hU.trans (by norm_num)))).2)

end
```

## Numerical facts for the upper bound

These assertions were checked in ball arithmetic. The proof assumes them, as the proposition `Facts` about exact real numbers, with their definitions in the namespace `Numerics`. A body of `...` stands for an array in the certificate.

```python
# Left out here: 478 repetitive lines, which define gv, gs, env, cm, sg, NV, NM, vc, vs, vx, vg, vup and more.
```

The certificate's arrays, by value or by size: NY = 186; NG = 34; ND = 135; NE = 648; hE = 0.026000000536441803; NS = 636; NX = 36; NB = 36; NH = 20; NM = 10000; NC = 20000; NV = 14; vc: 14; vs: 14; yn: 187; ce: 20001; er = 4.0413452279213566e-26; leb = 3.302059847613237; gxd: 34 × 34 × 3; gwd: 34 × 34 × 3; wA: 20; NP = 6; NO = 167; pe = [1.0, 2.0, 4.0, 8.0, 16.0, 24.0, 34.0]; pn = [25, 26, 27, 31, 30, 28]; ps = [0, 25, 51, 78, 109, 139, 167]; pan: 167; NI = 96; iP: 167 × 2; iN: 167 × 2; xn: 36; NT = 18; RA = 147; digA: 18 × 147 × 36 × 187; digEA: 18 × 147 × 648; unitA: 147; skipA: 36 × 187; RB = 123; digB: 18 × 123 × 36 × 187; digEB: 18 × 123 × 648; unitB: 123; skipB: 36 × 187; slack: 648; tauA: 648; tauB: 648 × 36.

The calls to `show` printed:

```text
[3.233768858446899514968223e-21 +/- 3.34e-46]
[7.384858449678848333237207e-21 +/- 1.82e-46]
[1.281154668782693374910988e-20 +/- 3.16e-45]
[3.355647850953338251708000e-19 +/- 1.34e-22]
[3.589949590912865067681153e-19 +/- 1.34e-22]
[0.2868380739714208612231993 +/- 4.80e-26]
```

Some assertions are random. `Passes d` says that those hold for a draw `d` of independent uniform numbers, whose law is `Chance.law`. Of them, `Facts` says only that they hold with probability above 10⁻⁹.

## Proof for the upper bound

What is the same as in the lower bound's proof, or nearly so, is left out.

```lean
-- Left out here: 499 repetitive declarations (gv, c0, gs, …, bracket).
section


theorem main : Facts → Upper (0.2868380739714208616) := fun F =>
  have ⟨_, _, _, _, _, ⟨_, _, _, _, _, _, _, _, hU⟩, _⟩ := F
  (sub_le_iff_le_add'.1 (abs_sub_le_iff.1 (Numerics.bracket F (hU.trans (by norm_num)))).1).trans hU

end
```
